# Ground-state energy of a bipartite spin glass in a field: bounds proved in Lean

## Problem

One layer has n spins σ(i) = ±1 and another has 2n spins τ(j) = ±1. Every pair of spins from different layers has an independent coupling J(i,j) that is +1 or −1 with equal probability. The number is the limit superior, as n goes to infinity, of the expected maximum over the spins of Σ J(i,j) σ(i) τ(j) / √n + (Σ σ(i) + Σ τ(j)) / 4, divided by n.

## Result

The exact value is between 2.689386877477234731793 and 2.689386877477234732791. The gap is 3.7e-19 of its size.

## The claim in Lean 4

```lean
import Mathlib

namespace Problem

noncomputable section

open scoped BigOperators

def sign (b : Bool) : ℝ := if b then 1 else -1

abbrev Couplings (n : ℕ) := Fin n → Fin (2 * n) → Bool

def gain {n : ℕ} (J : Couplings n) (σ : Fin n → Bool) (τ : Fin (2 * n) → Bool) : ℝ :=
  (∑ i, ∑ j, sign (J i j) * sign (σ i) * sign (τ j)) / Real.sqrt n +
    ((∑ i, sign (σ i)) + ∑ j, sign (τ j)) / 4

def meanBest (n : ℕ) : ℝ := 𝔼 J : Couplings n, ⨆ σ, ⨆ τ, gain J σ τ

end

end Problem

noncomputable def value : ℝ :=
  Filter.limsup (fun n : ℕ => Problem.meanBest n / (n : ℝ)) Filter.atTop

def Lower (b : ℝ) : Prop := b ≤ value

def Upper (b : ℝ) : Prop := value ≤ b
```

## Numerical facts for the lower bound

These assertions were checked in ball arithmetic. The proof assumes them, as the proposition `Facts` about exact real numbers, with their definitions in the namespace `Numerics`. A body of `...` stands for an array in the certificate.

```python
# A primal-dual certificate for the two-species Parisi problem.
# Slabs 0..slabs() each have a time t in [-1, 1] and a position z in [-1, 1].  Species 0 is sigma, and 1 is tau.
bits = 128

def slabs() -> Nat: ...
def marks(i: Nat) -> Nat: ...
def grids() -> Nat: ...

# Series p is the sum over i <= nt(p) and k < length(p, i) of coef(start(p, i) + k) T_i(t) T_idx(p, k)(z).
# A series in one variable has just the row i = 0.
def nt(p: Nat) -> Nat: ...
def nz(p: Nat) -> Nat: ...
def stride(p: Nat) -> Nat: ...
def parity(p: Nat) -> Nat: ...
def start(p: Nat, i: Nat) -> Nat: ...
def length(p: Nat, i: Nat) -> Nat: ...
def margin(p: Nat) -> Real: ...
def count() -> Nat: ...
def piece(i: Nat, k: Nat) -> Real: ...

@table(count())
def coef(k: Nat) -> Real:
    return piece(0, k) + piece(1, k) + piece(2, k)

def idx(p: Nat, k: Nat) -> Nat:
    return min(parity(p) + stride(p) * k, nz(p))

# The series of a slab and a species: 0 one minus the overlap, 1 gamma, 2 omega, 3 alpha, 4 psi, 5 mu, 6 the drift,
# 7 chi, 8 ell, 9 F.  Series 10 to 18 are approximate square roots, which show that something is positive.
def pid(j: Nat, b: Nat, w: Nat) -> Nat:
    return (2 * j + b) * 19 + w

def tot(b: Nat) -> Real:
    return 2 - real(b)

# The Chebyshev grid for polynomials of degree at most g.
def size(g: Nat) -> Nat:
    return g // 8 * 8 + 8

@table(grids(), 32 * grids())
def cosines(q: Nat, m: Nat) -> Real:
    return cos(m / (2 * real(q * 8 + 8)) * pi) if m < 4 * (q * 8 + 8) else 0

def cs(g: Nat, m: Nat) -> Real:
    return cosines(g // 8, m % (4 * size(g)))

def sn(g: Nat, m: Nat) -> Real:
    return cs(g, m + 3 * size(g))

def node(g: Nat, l: Nat) -> Real:
    return cs(g, 2 * l + 1)

def basis0(g: Nat, l: Nat, k: Nat) -> Real:
    return cs(g, k * (2 * l + 1))

def basis1(g: Nat, l: Nat, k: Nat) -> Real:
    return k * sn(g, k * (2 * l + 1)) / sn(g, 2 * l + 1)

def basis2(g: Nat, l: Nat, k: Nat) -> Real:
    return (node(g, l) * basis1(g, l, k) - real(k) ** 2 * basis0(g, l, k)) / sn(g, 2 * l + 1) ** 2

def basis(d: Nat, g: Nat, l: Nat, k: Nat) -> Real:
    return basis0(g, l, k) if d == 0 else basis1(g, l, k) if d == 1 else basis2(g, l, k)

def weight(g: Nat, l: Nat) -> Real:
    return sum((real(1) if k == 0 else 2) / size(g) * basis0(g, l, k) * (2 / (1 - real(k) ** 2)) if k % 2 == 0 else 0
               for k in range(size(g)))

# A series in one variable, at a node and at (-1)^e.
def val(p: Nat, d: Nat, g: Nat, l: Nat) -> Real:
    return sum(coef(start(p, 0) + k) * basis(d, g, l, idx(p, k)) for k in range(length(p, 0)))

def tip(p: Nat, e: Nat) -> Real:
    return sum(coef(start(p, 0) + k) * ((-1) ** e) ** idx(p, k) for k in range(length(p, 0)))

# A series in two variables, at the time (-1)^e and a node.
def side(p: Nat, e: Nat, h: Nat, l: Nat) -> Real:
    @table(nz(p) + 1)
    def Z(k: Nat) -> Real:
        return basis0(h, l, k)
    return sum(sum(coef(start(p, i) + k) * Z(idx(p, k)) for k in range(length(p, i))) * ((-1) ** e) ** i
               for i in range(nt(p) + 1))

# Lower bounds of polynomials in t.
def clock(j: Nat, b: Nat) -> Real:
    x = pid(j, 1 - b, 0)
    om = pid(j, b, 2)
    s = pid(j, b, 10)
    g = max(nz(x), max(2 * nz(om), 2 * nz(s)))
    return margin(s) - sqrt(2 * sum(
        (tot(b) * val(x, 1, g, k) - val(om, 0, g, k) ** 2 - val(s, 0, g, k) ** 2 - margin(s)) ** 2 for k in range(size(g))))

def elastic(j: Nat, b: Nat) -> Real:
    x = pid(j, 1 - b, 0)
    y = pid(j, b, 0)
    s = pid(j, b, 11)
    g = max(nz(x) + nz(y), 2 * nz(s))
    return margin(s) - sqrt(2 * sum(
        (4 * val(x, 1, g, k) * val(y, 0, g, k) - val(y, 1, g, k) * val(x, 0, g, k) - val(s, 0, g, k) ** 2 - margin(s)) ** 2
        for k in range(size(g))))

def falling(j: Nat) -> Real:
    ga = pid(j, 0, 1)
    s = pid(j, 0, 12)
    g = max(nz(ga), 2 * nz(s))
    return margin(s) - sqrt(2 * sum((-val(ga, 1, g, k) - val(s, 0, g, k) ** 2 - margin(s)) ** 2 for k in range(size(g))))

def width(j: Nat, b: Nat) -> Real:
    ell = pid(j, b, 8)
    s = pid(j, b, 14)
    g = max(nz(ell), 2 * nz(s))
    return margin(s) - sqrt(2 * sum((val(ell, 0, g, k) - val(s, 0, g, k) ** 2 - margin(s)) ** 2 for k in range(size(g))))

def steep(j: Nat, b: Nat, e: Nat) -> Real:
    ell = pid(j, b, 8)
    F = pid(j, b, 9)
    s = pid(j, b, 15 + e)
    g = max(nt(F), max(nz(ell), 2 * nz(s)))
    @table(nt(F) + 1)
    def edge(i: Nat) -> Real:
        return sum(coef(start(F, i) + k) * (real(idx(F, k)) ** 2 * ((-1) ** e) ** idx(F, k) / (-1) ** e)
                   for k in range(length(F, i)))
    return margin(s) - sqrt(2 * sum(
        ((-1) ** e * sum(edge(i) * basis0(g, k, i) for i in range(nt(F) + 1)) - val(ell, 0, g, k)
         - val(s, 0, g, k) ** 2 - margin(s)) ** 2 for k in range(size(g))))

# A lower bound of 1 - mu^2.
def bounded(j: Nat, b: Nat) -> Real:
    mu = pid(j, b, 5)
    chi = pid(j, b, 7)
    g = max(2 * nt(mu), 2 * nt(chi))
    h = max(2 * nz(mu), 2 * nz(chi))
    @table(size(g), g // 2 + 1)
    def T(k: Nat, i: Nat) -> Real:
        return basis0(g, k, i)
    @table(size(h), h // 2 + 1)
    def Z(l: Nat, k: Nat) -> Real:
        return basis0(h, l, k)
    @table(size(h), nt(mu) + 1)
    def Mu(l: Nat, i: Nat) -> Real:
        return sum(coef(start(mu, i) + k) * Z(l, idx(mu, k)) for k in range(length(mu, i)))
    @table(size(h), nt(chi) + 1)
    def Chi(l: Nat, i: Nat) -> Real:
        return sum(coef(start(chi, i) + k) * Z(l, idx(chi, k)) for k in range(length(chi, i)))
    return margin(chi) - sqrt(4 * sum(
        (1 - sum(Mu(l, i) * T(k, i) for i in range(nt(mu) + 1)) ** 2
         - sum(Chi(l, i) * T(k, i) for i in range(nt(chi) + 1)) ** 2 - margin(chi)) ** 2
        for k in range(size(g)) for l in range(size(h))))

n = slabs()
beta = real(10) ** 21

assert n != 0 and marks(0) < n and marks(1) <= n and marks(2) <= n
assert all(0 < clock(j, b) for j in range(n + 1) for b in range(2))
assert all(0 <= falling(j) for j in range(n + 1))
assert all(tip(pid(j + 1, 0, 1), 1) <= tip(pid(j, 0, 1), 0) for j in range(n))
assert (tip(pid(0, 0, 1), 1) == beta and beta <= tip(pid(0, 0, 1), 0) and 0.3 <= tip(pid(marks(0), 0, 1), 0)
        and tip(pid(marks(0) + 1, 0, 1), 1) <= 0 and 0 <= tip(pid(n, 0, 1), 0))
assert 0.982 < tip(pid(marks(2), 0, 0), 0) and tip(pid(marks(2), 1, 0), 0) <= 0.96875
assert all(nz(pid(0, b, 0)) <= 1 and tip(pid(0, b, 0), 1) == 0 and tip(pid(n, b, 0), 0) == 1 and 1 <= tip(pid(n, b, 8), 0)
           for b in range(2))
assert all(0.6 <= tip(pid(marks(0), b, 0), 0) and tip(pid(marks(0), b, 0), 0) <= 0.65 for b in range(2))
assert all(0.825 < tip(pid(marks(1), b, 0), 0) and tip(pid(marks(1), b, 0), 0) <= 0.9375 for b in range(2))
assert all(tip(pid(j + 1 + 1, b, 8), 1) == tip(pid(j + 1, b, 8), 0) for j in range(n - 1) for b in range(2))
assert all(tip(pid(j + 1, b, 0), 1) == tip(pid(j, b, 0), 0) and 0 <= elastic(j + 1, b) and 0 < width(j + 1, b)
           and 0 < steep(j + 1, b, 0) and 0 < steep(j + 1, b, 1) and 1 / real(10) ** 39 <= bounded(j + 1, b)
           for j in range(n) for b in range(2))

# What slab j + 1 adds to the lower bound, or -1 if its overlap is too small.
@table(n, 2)
def gain(j: Nat, b: Nat) -> Real:
    y = pid(j + 1, b, 0)
    om = pid(j + 1, b, 2)
    al = pid(j + 1, b, 3)
    psi = pid(j + 1, b, 4)
    mu = pid(j + 1, b, 5)
    dr = pid(j + 1, b, 6)
    s = pid(j + 1, b, 13)
    g = max(max(nz(y), 2 * nz(s)), 2 * nt(psi) + nt(mu) + max(max(nt(mu), nt(dr)), max(2 * nz(al), nz(om) + nz(al))))
    h = 2 + 2 * nz(psi) + nz(mu) + max(nz(mu), nz(dr))
    @table(2, size(g), max(nt(psi), max(nt(mu), nt(dr))) + 1)
    def T(a: Nat, k: Nat, i: Nat) -> Real:
        return basis(a, g, k, i)
    @table(3, size(h), max(nz(psi), max(nz(mu), nz(dr))) + 1)
    def Z(d: Nat, l: Nat, k: Nat) -> Real:
        return basis(d, h, l, k)
    @table(3, size(h), nt(psi) + 1)
    def Psi(d: Nat, l: Nat, i: Nat) -> Real:
        return sum(coef(start(psi, i) + k) * Z(d, l, idx(psi, k)) for k in range(length(psi, i)))
    @table(3, size(h), nt(mu) + 1)
    def Mu(d: Nat, l: Nat, i: Nat) -> Real:
        return sum(coef(start(mu, i) + k) * Z(d, l, idx(mu, k)) for k in range(length(mu, i)))
    @table(2, size(h), nt(dr) + 1)
    def Dr(d: Nat, l: Nat, i: Nat) -> Real:
        return sum(coef(start(dr, i) + k) * Z(d, l, idx(dr, k)) for k in range(length(dr, i)))
    def P(a: Nat, d: Nat, k: Nat, l: Nat) -> Real:
        return sum(Psi(d, l, i) * T(a, k, i) for i in range(nt(psi) + 1))
    def M(a: Nat, d: Nat, k: Nat, l: Nat) -> Real:
        return sum(Mu(d, l, i) * T(a, k, i) for i in range(nt(mu) + 1))
    def B(d: Nat, k: Nat, l: Nat) -> Real:
        return sum(Dr(d, l, i) * T(0, k, i) for i in range(nt(dr) + 1))
    @table(size(g), size(h))
    def P0(k: Nat, l: Nat) -> Real:
        return P(0, 0, k, l)
    @table(size(g), size(h))
    def M1(k: Nat, l: Nat) -> Real:
        return M(0, 1, k, l)
    @table(size(g), size(h))
    def B0(k: Nat, l: Nat) -> Real:
        return B(0, k, l)
    @table(size(g), size(h))
    def rho(k: Nat, l: Nat) -> Real:
        return (1 - node(h, l) ** 2) * P0(k, l) ** 2
    @table(size(g))
    def A(k: Nat) -> Real:
        return val(al, 0, g, k)
    @table(size(g))
    def O(k: Nat) -> Real:
        return val(om, 0, g, k) * A(k)
    @table(size(h))
    def W(l: Nat) -> Real:
        return weight(h, l)
    def res1(k: Nat, l: Nat) -> Real:
        z = node(h, l)
        w = 1 - z ** 2
        p = P0(k, l)
        q = P(0, 1, k, l)
        return (2 * w * p * P(1, 0, k, l) + A(k) ** 2 * (w * (q ** 2 + p * P(0, 2, k, l)) - p * (4 * z * q + p))
                - B(1, k, l) * rho(k, l) - B0(k, l) * (2 * p * (w * q - z * p)))
    def res2(k: Nat, l: Nat) -> Real:
        return rho(k, l) * (M(1, 0, k, l) - A(k) ** 2 / 2 * M(0, 2, k, l) - B0(k, l) * M1(k, l))
    slack = show(margin(s)) - show(sqrt(2 * sum(
        (val(y, 0, g, k) - sum(rho(k, l) * (1 - M(0, 0, k, l) ** 2) * W(l) for l in range(size(h)))
         - val(s, 0, g, k) ** 2 - margin(s)) ** 2 for k in range(size(g)))))
    total = (sum(sum(O(k) * rho(k, l) * M1(k, l) * W(l) for l in range(size(h))) * weight(g, k) for k in range(size(g)))
             - show(2 * sqrt(64 / size(g) / size(h) * sum(res1(k, l) ** 2 for k in range(size(g)) for l in range(size(h)))))
             - show(20 * sqrt(64 / size(g) / size(h) * sum(res2(k, l) ** 2 for k in range(size(g)) for l in range(size(h))))))
    return total if 0 <= slack else -1

# What the lower bound loses between slabs j + 1 and j + 2.
@table(n - 1, 2)
def loss(j: Nat, b: Nat) -> Real:
    psi = pid(j + 1, b, 4)
    mu = pid(j + 1, b, 5)
    psi2 = pid(j + 1 + 1, b, 4)
    mu2 = pid(j + 1 + 1, b, 5)
    h = 2 + max(2 * nz(psi2), 2 * nz(psi) + max(nz(mu), nz(mu2)))
    @table(size(h))
    def rho(l: Nat) -> Real:
        return (1 - node(h, l) ** 2) * side(psi, 0, h, l) ** 2
    return (show(2 * sqrt(8 / size(h) * sum((rho(l) - (1 - node(h, l) ** 2) * side(psi2, 1, h, l) ** 2) ** 2 for l in range(size(h)))))
            + show(20 * sqrt(8 / size(h) * sum((rho(l) * (side(mu, 0, h, l) - side(mu2, 1, h, l))) ** 2 for l in range(size(h))))))

# The total probability, and the magnetisation, at the end.
def probability(b: Nat) -> Real:
    h = 2 + 2 * nz(pid(n, b, 4))
    return sum((1 - node(h, l) ** 2) * side(pid(n, b, 4), 0, h, l) ** 2 * weight(h, l) for l in range(size(h)))

def magnet(b: Nat) -> Real:
    h = 2 + 2 * nz(pid(n, b, 4)) + nz(pid(n, b, 5))
    return sum((1 - node(h, l) ** 2) * side(pid(n, b, 4), 0, h, l) ** 2 * side(pid(n, b, 5), 0, h, l) * weight(h, l)
               for l in range(size(h)))

assert all(-1 < gain(j, b) for j in range(n) for b in range(2))
assert all(probability(b) <= 1 for b in range(2))

# An upper bound of the residual of F in the Parisi equation, times ell^2.
def residual(j: Nat, b: Nat) -> Real:
    x = pid(j, 1 - b, 0)
    ga = pid(j, 0, 1)
    ell = pid(j, b, 8)
    F = pid(j, b, 9)
    g = max(nz(x) + nz(ga) + max(2 * nt(F), 2 * nz(ell)), 2 * nz(ell) + nt(F))
    h = 2 * nz(F) + 1
    @table(2, size(g), nt(F) + 1)
    def T(a: Nat, k: Nat, i: Nat) -> Real:
        return basis(a, g, k, i)
    @table(3, size(h), nz(F) + 1)
    def Z(d: Nat, l: Nat, k: Nat) -> Real:
        return basis(d, h, l, k)
    @table(3, size(h), nt(F) + 1)
    def Rows(d: Nat, l: Nat, i: Nat) -> Real:
        return sum(coef(start(F, i) + k) * Z(d, l, idx(F, k)) for k in range(length(F, i)))
    def P(a: Nat, d: Nat, k: Nat, l: Nat) -> Real:
        return sum(Rows(d, l, i) * T(a, k, i) for i in range(nt(F) + 1))
    def squares(k: Nat) -> Real:
        v = tot(b) * val(x, 1, g, k) / 2
        c = val(ga, 0, g, k)
        w = val(ell, 0, g, k)
        w1 = val(ell, 1, g, k)
        def res(l: Nat) -> Real:
            q = P(0, 1, k, l)
            return v * (P(0, 2, k, l) + c * (q ** 2 - w ** 2)) + w * (w1 * node(h, l) * q - w * P(1, 0, k, l))
        return sum(res(l) ** 2 for l in range(size(h)))
    return sqrt(4 * sum(squares(k) for k in range(size(g))))

def penalty(j: Nat, b: Nat) -> Real:
    x = pid(j, 1 - b, 0)
    y = pid(j, b, 0)
    ga = pid(j, 0, 1)
    g = nz(ga) + nz(y) + nz(x)
    return sum(val(ga, 0, g, k) * (val(y, 0, g, k) * val(x, 1, g, k)) * weight(g, k) for k in range(size(g)))

# What slab j + 1, and the step from it to the next, add to the upper bound.
@table(n, 2)
def cost(j: Nat, b: Nat) -> Real:
    return tot(b) / 2 * penalty(j + 1, b) + show(2 * (residual(j + 1, b) / width(j + 1, b) ** 2))

@table(n - 1, 2)
def drop(j: Nat, b: Nat) -> Real:
    F = pid(j + 1, b, 9)
    F2 = pid(j + 1 + 1, b, 9)
    h = max(nz(F), nz(F2))
    return show(sqrt(2 * sum((side(F, 0, h, l) - side(F2, 1, h, l)) ** 2 for l in range(size(h)))))

# A lower bound of F - (-1)^e x at the start.
def above(b: Nat, e: Nat) -> Real:
    F = pid(1, b, 9)
    s = pid(1, b, 17 + e)
    h = max(max(nz(F), 1), 2 * nz(s))
    w = (-1) ** e * tip(pid(1, b, 8), 1)
    return show(margin(s) - sqrt(2 * sum(
        (side(F, 1, h, l) - w * node(h, l) - val(s, 0, h, l) ** 2 - margin(s)) ** 2 for l in range(size(h)))))

def final(b: Nat) -> Real:
    F = pid(n, b, 9)
    theta = pi / 2 - arcsin(1 / 4 / tip(pid(n, b, 8), 0))
    return sum(coef(start(F, i) + k) * cos(idx(F, k) * theta) for i in range(nt(F) + 1) for k in range(length(F, i)))

@table(2)
def lower(b: Nat) -> Real:
    return sum(gain(j, b) for j in range(n)) - sum(loss(j, b) for j in range(n - 1)) + magnet(b) / 4

@table(2)
def upper(b: Nat) -> Real:
    return (show(beta * (tip(pid(0, 0, 0), 0) * tip(pid(0, 1, 0), 0))) + 1 / beta + -min(above(b, 0), above(b, 1))
            + sum(drop(j, b) for j in range(n - 1)) + sum(cost(j, b) for j in range(n)) + final(b))

assert all(show(upper(b) - lower(b)) <= 0.000001 for b in range(2))
assert 2.689386877477234731793 <= show(lower(0) + 2 * lower(1) - 7 / beta)
assert show(25 * (upper(0) + 2 * upper(1)) - 24 * (lower(0) + 2 * lower(1)) + 7 / beta) <= 2.689386877477234732791
```

The certificate's arrays, by value or by size: slabs = 25; marks = [14, 17, 19]; grids = 208; nt: 988; nz: 988; stride: 988; parity: 988; start: 988 × 72; length: 988 × 72; margin: 988; count = 572960; piece: 3 × 572960.

The calls to `show` printed:

```text
[3.397743318800421000756366e-29 +/- 3.03e-48]
[3.352267973443653577260237e-28 +/- 2.11e-54]
[3.942548271337877011854427e-29 +/- 1.39e-46]
[1.672410622954071753047003e-27 +/- 3.95e-52]
[2.955851978531838392708086e-27 +/- 4.77e-46]
[1.026696270210270076780007e-26 +/- 2.60e-44]
[3.912695640109924137892731e-27 +/- 7.39e-46]
[2.206275541002544472971974e-26 +/- 4.84e-44]
[2.542047541860151071252399e-34 +/- 1.96e-57]
[1.618668313338518095352943e-32 +/- 2.96e-57]
[1.661801379536466573511321e-31 +/- 3.31e-54]
[5.652474115282098387852393e-33 +/- 6.49e-54]
[3.988189804793493580769522e-31 +/- 4.73e-56]
[5.749184164480022491190150e-31 +/- 1.11e-54]
[2.845703492386560950964683e-30 +/- 9.20e-51]
[7.078589836780557136980784e-28 +/- 1.17e-44]
[8.342803805717932818084916e-27 +/- 2.80e-52]
[5.748620865464928812181700e-26 +/- 1.69e-42]
[1.000937093845676976709391e-29 +/- 3.21e-51]
[1.255214035495384789487200e-25 +/- 2.79e-42]
…
[6.856552722141582564638025e-26 +/- 1.70e-34]
[1.406672806935021080369158e-26 +/- 1.35e-34]
[6.297367692256413384618295e-26 +/- 1.40e-34]
[7.483989445387689416766378e-27 +/- 1.43e-34]
[4.575156099263468939868406e-27 +/- 1.16e-34]
[3.528234491259761369440363e-26 +/- 1.42e-34]
[4.324200818738677872271592e-27 +/- 7.68e-35]
[1.509300854131308641090654e-26 +/- 1.39e-34]
[5.105887760312455554934511e-26 +/- 1.70e-34]
[5.562636781127472859437493e-26 +/- 1.41e-34]
[-2.303433584997079046057799e-24 +/- 5.21e-41]
[-2.303433584997079046055978e-24 +/- 5.46e-41]
[9.854320783312173489931883e-22 +/- 6.76e-48]
[-5.865493028863669703806209e-25 +/- 2.42e-47]
[-5.865493028863669703806209e-25 +/- 2.84e-47]
[9.854320783312173489931883e-22 +/- 6.76e-48]
[1.117105866668456081630838e-20 +/- 1.30e-28]
[1.407492970393574364386078e-20 +/- 4.75e-29]
[2.689386877477234731793614 +/- 2.85e-26]
[2.689386877477234732790637 +/- 2.53e-26]
```

## Proof for the lower bound

Comments that start with `-->` or `/->` are Lean's own output: what is new in the first goal and its hypotheses before the next tactic, apart from very long entries. In them, … is a subterm that hasn't changed since that goal or hypothesis was last shown.

```lean
section -- B.Basic

/-! The standard Gaussian measure, and some calculus.  Mathlib has all of this, but its proofs go through analytic
functions, contour integrals and Haar measure, which would double the time that the kernels take. -/
noncomputable section
namespace SG
open Real MeasureTheory Filter Topology

theorem has_log {x : ℝ} (h : 0 < x) : HasDerivAt log x⁻¹ x :=
  .of_local_left_inverse (continuousAt_log h.ne') ((hasDerivAt_exp _).congr_deriv (exp_log h)) h.ne'
    ((lt_mem_nhds h).mono fun _ => exp_log)

theorem has_sqrt {x : ℝ} (h : 0 < x) : HasDerivAt sqrt (2 * √x)⁻¹ x :=
  .of_local_left_inverse continuous_sqrt.continuousAt ((hasDerivAt_pow 2 _).congr_deriv (by simp)) (by positivity)
    ((le_mem_nhds h).mono fun _ => sq_sqrt)

theorem int_deriv {f g : ℝ → ℝ} {a b : ℝ} (l : a ≤ b) (h : ∀ x, HasDerivAt f (g x) x) (c : Continuous g) :
    ∫ x in a..b, g x = f b - f a :=
  intervalIntegral.integral_eq_sub_of_hasDeriv_right_of_le_real l (fun x _ => (h x).continuousAt.continuousWithinAt)
    (fun x _ => (h x).hasDerivWithinAt) c.integrableOn_Icc

instance neg_volume : (volume : Measure ℝ).IsNegInvariant :=
  ⟨.trans (congrArg (Measure.map · _) (by simp)) ((map_volume_mul_left (a := -1) (by simp)).trans (by simp))⟩

theorem lint_affine {g : ℝ → ENNReal} (h : Measurable g) {c : ℝ} (p : 0 < c) (d : ℝ) :
    ∫⁻ z, .ofReal c * g (c * z - d) = ∫⁻ z, g z := by
  conv_rhs => rw [← lintegral_sub_right_eq_self g d, ← smul_map_volume_mul_left p.ne', lintegral_smul_measure,
    lintegral_map (by fun_prop) (by fun_prop), abs_of_pos p]
  --> ⊢ ∫⁻ (z : ℝ), ENNReal.ofReal c * g (c * z - d) = ENNReal.ofReal c • ∫⁻ (a : ℝ), g (c * a - d)
  exact lintegral_const_mul _ (by fun_prop)

def bell (z : ℝ) : ℝ := exp (-z ^ 2 / 2)

@[fun_prop] theorem cont_bell : Continuous bell := by unfold bell; /-> ⊢ Continuous fun z => rexp (-z ^ 2 / 2) -/ fun_prop
theorem bell_pos (z) : 0 < bell z := exp_pos _
theorem bell_neg (z) : bell (-z) = bell z := by simp [bell]
theorem has_bell (z) : HasDerivAt bell (-z * bell z) z :=
  ((hasDerivAt_pow 2 z).fun_neg.div_const 2).exp.congr_deriv (by rw [bell]; /-> ⊢ rexp (-z ^ 2 / 2) * (-(↑2 * z ^ (2 - 1)) / 2) = -z * rexp (-z ^ 2 / 2) -/ ring)

/-- From a rational upper bound of the Mills ratio. -/
theorem bell_bound {n : ℝ} (h : 0 ≤ n) : ∫ z in -n..n, bell z ≤ 2.527 := by
  have d (z : ℝ) (p : 0 ≤ z) := have i := hasDerivAt_id' z
    have q := (i.add_const 2.85).fun_mul i
    (((q.add_const 3.6).fun_div (((q.add_const 4.6).fun_mul i).add_const 2.85) (by positivity)).fun_mul (has_bell z)).fun_neg
  --> d : ∀ (z : ℝ), 0 ≤ z → HasDerivAt (fun i => -(((i + 2.85) * i + 3.6) / (((i + 2.85) * i + 4.6) * i + 2.85) * bell i)) (-(((1 * z + (z + 2.85) * 1) * (((z + 2.85) * z + 4.6) * z + 2.85) - ((z + 2.85) * z + 3.6) * ((1 * z + (z + 2.85) * 1) * z + ((z + 2.85) * z + 4.6) * 1)) / (((z + 2.85) * z + 4.6) * z + 2.85) ^ 2 * bell z + ((z + 2.85) * z + 3.6) / (((z + 2.85) * z + 4.6) * z + 2.85) * (-z * bell z))) z
  have := intervalIntegral.integral_le_sub_of_hasDeriv_right_of_le h (fun z p => (d z p.1).continuousAt.continuousWithinAt)
    (fun z p => (d z p.1.le).hasDerivWithinAt) cont_bell.integrableOn_Icc fun z ⟨p, _⟩ => by
      --> z : ℝ;  x✝ : z ∈ Set.Ioo 0 n;  p : 0 < z;  right✝ : z < n
      --> ⊢ bell z ≤ -(((1 * z + (z + 2.85) * 1) * (((z + 2.85) * z + 4.6) * z + 2.85) - ((z + 2.85) * z + 3.6) * ((1 * z + (z + 2.85) * 1) * z + ((z + 2.85) * z + 4.6) * 1)) / (((z + 2.85) * z + 4.6) * z + 2.85) ^ 2 * bell z + ((z + 2.85) * z + 3.6) / (((z + 2.85) * z + 4.6) * z + 2.85) * (-z * bell z))
      have := bell_pos z
      --> this : 0 < bell z
      have : 0 ≤ bell z * (1.6 * (z - 0.35625) ^ 2 + 0.1119375) / (((z + 2.85) * z + 4.6) * z + 2.85) ^ 2 := by positivity
      exact sub_nonneg.1 (this.trans_eq (by field))
  --> this : ∫ (y : ℝ) in 0..n, bell y ≤ -(((n + 2.85) * n + 3.6) / (((n + 2.85) * n + 4.6) * n + 2.85) * bell n) - -(((0 + 2.85) * 0 + 3.6) / (((0 + 2.85) * 0 + 4.6) * 0 + 2.85) * bell 0)
  have e := intervalIntegral.integral_comp_neg (a := 0) (b := n) bell
  --> e : ∫ (x : ℝ) in 0..n, bell (-x) = ∫ (x : ℝ) in -n..-0, bell x
  simp only [bell_neg, neg_zero] at e
  --> e : ∫ (x : ℝ) in 0..n, bell x = ∫ (x : ℝ) in -n..0, bell x
  rw [← intervalIntegral.integral_add_adjacent_intervals (cont_bell.intervalIntegrable _ 0) (cont_bell.intervalIntegrable ..), ← e]
  --> ⊢ (∫ (x : ℝ) in 0..n, bell x) + ∫ (x : ℝ) in 0..n, bell x ≤ 2.527
  grw [this, ← bell_pos n]
  --> ⊢ -(((n + 2.85) * n + 3.6) / (((n + 2.85) * n + 4.6) * n + 2.85) * 0) - -(((0 + 2.85) * 0 + 3.6) / (((0 + 2.85) * 0 + 4.6) * 0 + 2.85) * bell 0) + (-(((n + 2.85) * n + 3.6) / (((n + 2.85) * n + 4.6) * n + 2.85) * 0) - -(((0 + 2.85) * 0 + 3.6) / (((0 + 2.85) * 0 + 4.6) * 0 + 2.85) * bell 0)) ≤ 2.527
  norm_num [bell]

theorem int_bell : Integrable bell :=
  integrable_of_intervalIntegral_norm_bounded 2.527 (fun _ => cont_bell.integrableOn_Ioc) tendsto_neg_atTop_atBot tendsto_id
    ((eventually_ge_atTop 0).mono fun n h => by simpa only [norm_of_nonneg (bell_pos _).le, id] using bell_bound h)

theorem int_limit {f : ℝ → ℝ} (h : Integrable f) : Tendsto (fun n => ∫ z in -n..n, f z) atTop (𝓝 (∫ z, f z)) :=
  intervalIntegral_tendsto_integral h tendsto_neg_atTop_atBot tendsto_id

def gaussZ : ℝ := ∫ z, bell z

theorem gaussZ_pos : 0 < gaussZ :=
  have : NeZero (volume : Measure ℝ) := ⟨fun h => by simpa [h] using @volume_Icc 0 1⟩
  integral_exp_pos int_bell

theorem gaussZ_le : gaussZ ≤ 2.527 := le_of_tendsto (int_limit int_bell) ((eventually_ge_atTop 0).mono @bell_bound)

def dens (z : ℝ) : ℝ := gaussZ⁻¹ * exp (-z ^ 2 / 2)

@[fun_prop] theorem cont_dens : Continuous dens := by unfold dens; /-> ⊢ Continuous fun z => gaussZ⁻¹ * rexp (-z ^ 2 / 2) -/ fun_prop
theorem dens_pos (z) : 0 < dens z := mul_pos (inv_pos.2 gaussZ_pos) (exp_pos _)
theorem int_dens : Integrable dens := int_bell.const_mul _
theorem dens_one : ∫ z, dens z = 1 := (integral_const_mul ..).trans (inv_mul_cancel₀ gaussZ_pos.ne')
theorem dens_one' : ∫⁻ z, .ofReal (dens z) = 1 := by
  rw [← ofReal_integral_eq_lintegral_ofReal int_dens (.of_forall fun z => (dens_pos z).le), dens_one, ENNReal.ofReal_one]
theorem dens_exp (c z) : dens z * exp (c * z) = dens (z - c) * exp (c ^ 2 / 2) := by
  simp only [dens, mul_assoc, ← exp_add]; /-> ⊢ gaussZ⁻¹ * rexp (-z ^ 2 / 2 + c * z) = gaussZ⁻¹ * rexp (-(z - c) ^ 2 / 2 + c ^ 2 / 2) -/ ring_nf

def std : Measure ℝ := volume.withDensity fun z => .ofReal (dens z)

instance std_prob : IsProbabilityMeasure std := ⟨by simp [std, dens_one']⟩

theorem int_std (g : ℝ → ℝ) : ∫ z, g z ∂std = ∫ z, dens z * g z := by
  rw [std, integral_withDensity_eq_integral_toReal_smul (by fun_prop) (by simp)]
  --> ⊢ ∫ (x : ℝ), (ENNReal.ofReal (dens x)).toReal • g x ∂volume = ∫ (z : ℝ), dens z * g z
  simp [(dens_pos _).le]

theorem int_std_iff {g : ℝ → ℝ} : Integrable g std ↔ Integrable fun z => dens z * g z := by
  rw [std, integrable_withDensity_iff_integrable_smul' (by fun_prop) (by simp)]
  --> ⊢ Integrable (fun x => (ENNReal.ofReal (dens x)).toReal • g x) volume ↔ …
  simp [(dens_pos _).le]

theorem mean_exp (c : ℝ) : ∫ z, exp (c * z) ∂std = exp (c ^ 2 / 2) := by
  simp only [int_std, dens_exp, integral_mul_const, integral_sub_right_eq_self, dens_one, one_mul]

theorem int_exp_abs (C : ℝ) : Integrable (fun z => exp (C * |z|)) std := by
  have (c : ℝ) := Integrable.of_integral_ne_zero ((mean_exp c).trans_ne (exp_ne_zero _))
  --> this : ∀ (c : ℝ), Integrable (fun a => rexp (c * a)) std
  refine ((this C).add (this (-C))).mono' (Continuous.aestronglyMeasurable (by fun_prop)) (.of_forall fun z => ?_)
  --> z : ℝ  ⊢ ‖rexp (C * |z|)‖ ≤ ((fun a => rexp (C * a)) + fun a => rexp (-C * a)) z
  rcases abs_choice z with e | e <;> simp [e, exp_nonneg]

theorem law_add {s t : ℝ} (hs : 0 ≤ s) (ht : 0 ≤ t) :
    (std.prod std).map (fun p => √s * p.1 + √t * p.2) = std.map (√(s + t) * ·) := by
  refine Measure.ext_of_lintegral _ fun f hf => ?_
  --> f : ℝ → ENNReal;  hf : Measurable f  ⊢ ∫⁻ (a : ℝ), f a ∂… = ∫⁻ (a : ℝ), f a ∂…
  rw [lintegral_map hf (by fun_prop), lintegral_map hf (by fun_prop), lintegral_prod _ (by fun_prop)]
  --> ⊢ ∫⁻ (x : ℝ), ∫⁻ (y : ℝ), f (√s * (x, y).1 + √t * (x, y).2) ∂std ∂std = ∫⁻ (a : ℝ), f (√(s + t) * a) ∂std
  rcases ht.eq_or_lt with rfl | p
  --> ht : 0 ≤ 0
  --> ⊢ ∫⁻ (x : ℝ), ∫⁻ (y : ℝ), f (√s * (x, y).1 + √0 * (x, y).2) ∂std ∂std = ∫⁻ (a : ℝ), f (√(s + 0) * a) ∂std
  · simp
  --> p : 0 < t
  have e : √(s + t) ^ 2 = √s ^ 2 + √t ^ 2 := by simp [hs, ht, add_nonneg]
  have b0 := sqrt_pos.2 p
  --> b0 : 0 < √t
  have c0 : 0 < √(s + t) / √t := by positivity
  generalize √(s + t) = c, √s = a, √t = b at e b0 c0
  --> c a b : ℝ;  e : c ^ 2 = a ^ 2 + b ^ 2;  b0 : 0 < b;  c0 : 0 < c / b
  --> ⊢ ∫⁻ (x : ℝ), ∫⁻ (y : ℝ), f (a * (x, y).1 + b * (x, y).2) ∂std ∂std = ∫⁻ (a : ℝ), f (c * a) ∂std
  have k {g} (h : Measurable g) : ∫⁻ z, g z ∂std = ∫⁻ z, .ofReal (dens z) * g z :=
    lintegral_withDensity_eq_lintegral_mul _ (by fun_prop) h
  rw [k (by fun_prop), k (by fun_prop)]
  --> ⊢ ∫⁻ (z : ℝ), ENNReal.ofReal (dens z) * ∫⁻ (y : ℝ), f (a * (z, y).1 + b * (z, y).2) ∂std = ∫⁻ (z : ℝ), ENNReal.ofReal (dens z) * f (c * z)
  refine .trans (lintegral_congr fun x => ?_) ((lintegral_lintegral_swap (μ := volume) (ν := volume) (f := fun x w =>
    .ofReal (dens w) * f (c * w) * (.ofReal (c / b) * .ofReal (dens (c / b * x - a / b * w)))) (by fun_prop)).trans
    (lintegral_congr fun w => ?_))
  --> x : ℝ
  --> ⊢ ENNReal.ofReal (dens x) * ∫⁻ (y : ℝ), f (a * (x, y).1 + b * (x, y).2) ∂std = ∫⁻ (y : ℝ), ENNReal.ofReal (dens y) * f (c * y) * (ENNReal.ofReal (c / b) * ENNReal.ofReal (dens (c / b * x - a / b * y)))
  · rw [k (by fun_prop), ← lint_affine (by fun_prop) c0 (a / b * x), ← lintegral_const_mul _ (by fun_prop)]
    --> ⊢ ∫⁻ (a_1 : ℝ), ENNReal.ofReal (dens x) * (ENNReal.ofReal (c / b) * (ENNReal.ofReal (dens (c / b * a_1 - a / b * x)) * f (a * (x, c / b * a_1 - a / b * x).1 + b * (x, c / b * a_1 - a / b * x).2))) = …
    refine lintegral_congr fun w => ?_
    --> w : ℝ
    --> ⊢ ENNReal.ofReal (dens x) * (ENNReal.ofReal (c / b) * (ENNReal.ofReal (dens (c / b * w - a / b * x)) * f (a * (x, c / b * w - a / b * x).1 + b * (x, c / b * w - a / b * x).2))) = ENNReal.ofReal (dens w) * f (c * w) * (ENNReal.ofReal (c / b) * ENNReal.ofReal (dens (c / b * x - a / b * w)))
    have : dens x * dens (c / b * w - a / b * x) = dens w * dens (c / b * x - a / b * w) := by
      simp only [dens, mul_mul_mul_comm _ (exp _), ← exp_add]
      --> ⊢ gaussZ⁻¹ * gaussZ⁻¹ * rexp (-x ^ 2 / 2 + -(c / b * w - a / b * x) ^ 2 / 2) = gaussZ⁻¹ * gaussZ⁻¹ * rexp (-w ^ 2 / 2 + -(c / b * x - a / b * w) ^ 2 / 2)
      congr 2; field_simp; /-> ⊢ -(x ^ 2 * b ^ 2) + -(c * w - x * a) ^ 2 = -(b ^ 2 * w ^ 2) + -(x * c - w * a) ^ 2 -/ linear_combination (x ^ 2 - w ^ 2) * e
    replace this := congrArg (ENNReal.ofReal · * (.ofReal (c / b) * f (c * w))) this
    --> this : ENNReal.ofReal (dens x * dens (c / b * w - a / b * x)) * (ENNReal.ofReal (c / b) * f (c * w)) = ENNReal.ofReal (dens w * dens (c / b * x - a / b * w)) * (ENNReal.ofReal (c / b) * f (c * w))
    simp only [ENNReal.ofReal_mul (dens_pos _).le] at this
    --> this : ENNReal.ofReal (dens x) * ENNReal.ofReal (dens (c / b * w - a / b * x)) * … = ENNReal.ofReal (dens w) * ENNReal.ofReal (dens (c / b * x - a / b * w)) * …
    rw [show a * x + b * (c / b * w - a / b * x) = c * w by field]
    --> ⊢ ENNReal.ofReal (dens x) * (ENNReal.ofReal (c / b) * (… * f (c * w))) = …
    exact .trans (by ring) (this.trans (by ring))
  --> w : ℝ
  --> ⊢ ∫⁻ (x : ℝ), ENNReal.ofReal (dens w) * f (c * w) * (ENNReal.ofReal (c / b) * ENNReal.ofReal (dens (c / b * x - a / b * w))) = ENNReal.ofReal (dens w) * f (c * w)
  · rw [lintegral_const_mul _ (by fun_prop), lint_affine (g := fun z => .ofReal (dens z)) (by fun_prop) c0, dens_one', mul_one]

end SG

end
end

section -- B.Cheb

/-! Bounds and integrals of polynomials from their values on a Chebyshev grid. -/
noncomputable section
namespace SG
open Real Finset Polynomial

abbrev II : Set ℝ := Set.Icc (-1) 1

theorem one_mem_II : 1 ∈ II := by simp
theorem neg_mem_II : -1 ∈ II := by simp

/-- The `d`-th derivative of the `k`-th Chebyshev polynomial. -/
def Tb (d k : ℕ) (z : ℝ) : ℝ := (derivative^[d] (Chebyshev.T ℝ k)).eval z

theorem has_Tb (d k z) : HasDerivAt (Tb d k) (Tb (d + 1) k z) z := by
  rw [Tb, Function.iterate_succ_apply']; exact Polynomial.hasDerivAt ..

@[fun_prop] theorem cont_Tb (d k) : Continuous (Tb d k) := Polynomial.continuous _

theorem Tb_cos (k θ) : Tb 0 k (cos θ) = cos (k * θ) := by simp [Tb]

theorem Tb_sin (k θ) : Tb 1 k (cos θ) * sin θ = k * sin (k * θ) := by
  simp [Tb, Chebyshev.T_derivative_eq_U, mul_assoc]

theorem Tb_ode (k z) : (1 - z ^ 2) * Tb 2 k z = z * Tb 1 k z - k ^ 2 * Tb 0 k z := by
  simpa [Tb] using congrArg (eval z) (Chebyshev.one_sub_X_sq_mul_derivative_derivative_T_eq_poly_in_T (R := ℝ) k)

theorem Tb_end (k e : ℕ) : Tb 0 k ((-1) ^ e) = ((-1) ^ e) ^ k := by
  rw [← pow_mul, ← cos_nat_mul_pi, ← cos_nat_mul_pi, Tb_cos]; push_cast; /-> ⊢ cos (↑k * (↑e * π)) = cos (↑e * ↑k * π) -/ ring_nf

theorem Tb_end' (k e : ℕ) : (-1) ^ e * Tb 1 k ((-1) ^ e) = k ^ 2 * ((-1) ^ e) ^ k := by
  have := Tb_ode k ((-1) ^ e)
  --> this : (1 - ((-1) ^ e) ^ 2) * Tb 2 k ((-1) ^ e) = (-1) ^ e * Tb 1 k ((-1) ^ e) - ↑k ^ 2 * Tb 0 k ((-1) ^ e)
  rw [pow_right_comm, neg_one_sq, one_pow, Tb_end] at this
  --> this : (1 - 1) * Tb 2 k ((-1) ^ e) = (-1) ^ e * Tb 1 k ((-1) ^ e) - ↑k ^ 2 * ((-1) ^ e) ^ k
  linarith

theorem int_Tb (k : ℕ) : ∫ z in -1..1, Tb 0 k z = if k % 2 = 0 then 2 / (1 - (k : ℝ) ^ 2) else 0 := by
  rcases eq_or_ne k 1 with rfl | h
  --> ⊢ ∫ (z : ℝ) in -1..1, Tb 0 1 z = if 1 % 2 = 0 then 2 / (1 - ↑1 ^ 2) else 0
  · simpa using int_deriv (g := Tb 0 1) one_mem_II.1 (fun z => ((hasDerivAt_pow 2 z).div_const 2).congr_deriv (by simp [Tb])) (cont_Tb ..)
  --> h : k ≠ 1
  have n : 1 - (k : ℝ) ^ 2 ≠ 0 := by rw [sub_ne_zero, ne_comm]; norm_cast; /-> ⊢ ¬k ^ 2 = 1 -/ simpa
  have := int_deriv (g := fun z => (1 - k ^ 2) * Tb 0 k z) one_mem_II.1
    (fun z => ((((hasDerivAt_pow 2 z).const_sub 1).fun_mul (has_Tb 1 k z)).fun_add
      ((hasDerivAt_id' z).fun_mul (has_Tb 0 k z))).congr_deriv (by linear_combination Tb_ode k z)) (by fun_prop)
  --> this : ∫ (x : ℝ) in -1..1, (1 - ↑k ^ 2) * Tb 0 k x = (1 - 1 ^ 2) * Tb 1 k 1 + 1 * Tb 0 k 1 - ((1 - (-1) ^ 2) * Tb 1 k (-1) + -1 * Tb 0 k (-1))
  have a := Tb_end k 0
  --> a : Tb 0 k ((-1) ^ 0) = ((-1) ^ 0) ^ k
  have b := Tb_end k 1
  --> b : Tb 0 k ((-1) ^ 1) = ((-1) ^ 1) ^ k
  simp only [pow_zero, pow_one, one_pow] at a b
  --> a : Tb 0 k 1 = 1;  b : Tb 0 k (-1) = (-1) ^ k
  rw [intervalIntegral.integral_const_mul, a, b, neg_one_pow_eq_pow_mod_two k] at this
  --> this : (1 - ↑k ^ 2) * ∫ (x : ℝ) in -1..1, Tb 0 k x = (1 - 1 ^ 2) * Tb 1 k 1 + 1 * 1 - ((1 - (-1) ^ 2) * Tb 1 k (-1) + -1 * (-1) ^ (k % 2))
  refine mul_left_cancel₀ n (this.trans ?_)
  --> ⊢ (1 - 1 ^ 2) * Tb 1 k 1 + 1 * 1 - ((1 - (-1) ^ 2) * Tb 1 k (-1) + -1 * (-1) ^ (k % 2)) = (1 - ↑k ^ 2) * …
  rcases k.mod_two_eq_zero_or_one with e | e <;> norm_num [e, mul_div_cancel₀ _ n]

structure Deg (n : ℕ) (f : ℝ → ℝ) : Prop where
  out : ∃ p : ℝ[X], p.natDegree ≤ n ∧ f = p.eval

namespace Deg
variable {m n : ℕ} {f g : ℝ → ℝ}

theorem mono (h : Deg m f) (l : m ≤ n) : Deg n f := ⟨h.1.imp fun _ k => ⟨k.1.trans l, k.2⟩⟩
theorem const (c : ℝ) : Deg 0 fun _ => c := ⟨C c, by simp⟩
theorem id : Deg 1 fun x => x := ⟨X, by simp⟩
theorem tb (d k) : Deg k (Tb d k) := ⟨_, (natDegree_iterate_derivative ..).trans (by simp), rfl⟩
theorem add (h : Deg m f) (k : Deg n g) : Deg (max m n) fun x => f x + g x := by
  obtain ⟨⟨p, h, rfl⟩, ⟨q, k, rfl⟩⟩ := h, k
  --> p : ℝ[X];  h : p.natDegree ≤ m;  q : ℝ[X];  k : q.natDegree ≤ n
  --> ⊢ Deg (max m n) fun x => (fun x => eval x p) x + (fun x => eval x q) x
  exact ⟨p + q, natDegree_add_le_of_le h k, by simp⟩
theorem sub (h : Deg m f) (k : Deg n g) : Deg (max m n) fun x => f x - g x := by
  obtain ⟨⟨p, h, rfl⟩, ⟨q, k, rfl⟩⟩ := h, k
  --> p : ℝ[X];  h : p.natDegree ≤ m;  q : ℝ[X];  k : q.natDegree ≤ n
  --> ⊢ Deg (max m n) fun x => (fun x => eval x p) x - (fun x => eval x q) x
  exact ⟨p - q, natDegree_sub_le_of_le h k, by simp⟩
theorem mul (h : Deg m f) (k : Deg n g) : Deg (m + n) fun x => f x * g x := by
  obtain ⟨⟨p, h, rfl⟩, ⟨q, k, rfl⟩⟩ := h, k
  --> p : ℝ[X];  h : p.natDegree ≤ m;  q : ℝ[X];  k : q.natDegree ≤ n
  --> ⊢ Deg (m + n) fun x => (fun x => eval x p) x * (fun x => eval x q) x
  exact ⟨p * q, natDegree_mul_le_of_le h k, by simp⟩
theorem sqr (h : Deg m f) : Deg (2 * m) fun x => f x ^ 2 := by simpa only [sq, two_mul] using h.mul h
theorem div_const (h : Deg m f) (c : ℝ) : Deg m fun x => f x / c := h.mul (.const c⁻¹)
theorem neg (h : Deg m f) : Deg m fun x => -f x := by simpa [div_neg] using h.div_const (-1)
theorem sum {s : Finset ℕ} {f : ℕ → ℝ → ℝ} (h : ∀ i ∈ s, Deg n (f i)) : Deg n fun x => ∑ i ∈ s, f i x := by
  rw [← Finset.sum_fn]
  --> ⊢ Deg n (∑ c ∈ s, f c)
  exact sum_induction _ _ (fun _ _ a b => (a.add b).mono (by simp)) ((const 0).mono (by simp)) h
theorem cont (h : Deg n f) : Continuous f := by obtain ⟨p, -, rfl⟩ := h; /-> p : ℝ[X]  ⊢ Continuous fun x => eval x p -/ fun_prop

end Deg

/-- A polynomial of degree less than `N`. -/
structure Fits (N : ℕ) (f : ℝ → ℝ) : Prop where
  pos : 0 < N
  deg : Deg (N - 1) f

theorem Deg.fits {n N f} (h : Deg n f) (l : n < N) : Fits N f := ⟨by omega, h.mono (by omega)⟩

def node (N l : ℕ) : ℝ := cos ((2 * l + 1) / (2 * N) * π)
def dual (N l k : ℕ) : ℝ := (if k = 0 then 1 else 2) / N * Tb 0 k (node N l)
def lagr (N l : ℕ) (z : ℝ) : ℝ := ∑ k ∈ range N, dual N l k * Tb 0 k z
def fejer (N l : ℕ) : ℝ := ∑ k ∈ range N, dual N l k * if k % 2 = 0 then 2 / (1 - (k : ℝ) ^ 2) else 0

theorem fejer_le (N l : ℕ) : fejer N l ≤ 4 / N := by
  let a (k : ℕ) : ℝ := if k = 0 then 4 else 2 / if k % 2 = 0 then (k - 1 : ℝ) else k
  refine (sum_le_sum (g := fun k => a k / N - a (k + 1) / N) fun k _ => ?_).trans ?_
  --> k : ℕ;  x✝ : k ∈ range N
  --> ⊢ (dual N l k * if k % 2 = 0 then 2 / (1 - ↑k ^ 2) else 0) ≤ a k / ↑N - a (k + 1) / ↑N
  · obtain rfl | k0 := k.eq_zero_or_pos
    --> x✝ : 0 ∈ range N
    --> ⊢ (dual N l 0 * if 0 % 2 = 0 then 2 / (1 - ↑0 ^ 2) else 0) ≤ a 0 / ↑N - a (0 + 1) / ↑N
    · norm_num [a, dual, Tb]; /-> ⊢ (↑N)⁻¹ * 2 ≤ 4 / ↑N - 2 / ↑N -/ exact le_of_eq (by ring)
    --> k0 : k > 0
    rcases k.mod_two_eq_zero_or_one with e | e <;> simp [a, e, dual, k0.ne', Nat.add_mod]
    --> e : k % 2 = 0
    --> ⊢ 2 / ↑N * Tb 0 k (node N l) * (2 / (1 - ↑k ^ 2)) ≤ 2 / (↑k - 1) / ↑N - 2 / (↑k + 1) / ↑N
    have : 0 < (k - 1 : ℝ) := by rw [sub_pos]; norm_cast; /-> ⊢ 1 < k -/ omega
    rw [show 1 - (k : ℝ) ^ 2 = -((k - 1) * (k + 1)) by ring, div_neg, mul_neg]
    --> ⊢ -(2 / ↑N * Tb 0 k (node N l) * (2 / ((↑k - 1) * (↑k + 1)))) ≤ 2 / (↑k - 1) / ↑N - 2 / (↑k + 1) / ↑N
    grw [node, Tb_cos, ← neg_one_le_cos]
    --> ⊢ -(2 / ↑N * -1 * (2 / ((↑k - 1) * (↑k + 1)))) ≤ 2 / (↑k - 1) / ↑N - 2 / (↑k + 1) / ↑N
    exact le_of_eq (by field)
  --> ⊢ ∑ i ∈ range N, (a i / ↑N - a (i + 1) / ↑N) ≤ 4 / ↑N
  · rw [sum_range_sub']
    --> ⊢ a 0 / ↑N - a N / ↑N ≤ 4 / ↑N
    exact sub_le_self _ (by cases N <;> simp [a]; /-> ⊢ 0 ≤ (2 / if (n✝ + 1) % 2 = 0 then ↑n✝ else ↑n✝ + 1) / (↑n✝ + 1) -/ positivity)

theorem sum_T {N : ℕ} (j : ℤ) (h : j.natAbs < (2 * N : ℤ).natAbs) :
    ∑ l ∈ range N, (Chebyshev.T ℝ j).eval (node N l) = if j = 0 then (N : ℝ) else 0 := by
  split
  --> h✝ : j = 0  ⊢ ∑ l ∈ range N, eval (node N l) (Chebyshev.T ℝ j) = ↑N
  · simp [*]
  --> h✝ : ¬j = 0  ⊢ ∑ l ∈ range N, eval (node N l) (Chebyshev.T ℝ j) = 0
  · simpa [Chebyshev.sumZeroes, show N ≠ 0 by omega, node] using
      Chebyshev.sumZeroes_T_of_not_dvd fun d => ‹¬j = 0› (Int.eq_zero_of_dvd_of_natAbs_lt_natAbs d h)

theorem ortho {N i k : ℕ} (hi : i < N) (hk : k < N) :
    ∑ l ∈ range N, Tb 0 i (node N l) * dual N l k = if k = i then 1 else 0 := by
  have n : N ≠ 0 := by omega
  have e (l) : Tb 0 i (node N l) * dual N l k = (if k = 0 then 1 else 2) / N / 2 *
      (2 * Chebyshev.T ℝ k * Chebyshev.T ℝ i).eval (node N l) := by simp [dual, Tb]; /-> ⊢ eval (node N l) (Chebyshev.T ℝ ↑i) * ((if k = 0 then 1 else 2) / ↑N * eval (node N l) (Chebyshev.T ℝ ↑k)) = (if k = 0 then 1 else 2) / ↑N / 2 * (2 * eval (node N l) (Chebyshev.T ℝ ↑k) * eval (node N l) (Chebyshev.T ℝ ↑i)) -/ ring
  simp only [e, Chebyshev.T_mul_T, ← mul_sum, eval_add, sum_add_distrib]
  --> ⊢ (if k = 0 then 1 else 2) / ↑N / 2 * (∑ x ∈ range N, eval (node N x) (Chebyshev.T ℝ (↑k + ↑i)) + ∑ x ∈ range N, eval (node N x) (Chebyshev.T ℝ (↑k - ↑i))) = if k = i then 1 else 0
  rw [sum_T _ (by omega), sum_T _ (by omega)]
  --> ⊢ (if k = 0 then 1 else 2) / ↑N / 2 * ((if ↑k + ↑i = 0 then ↑N else 0) + if ↑k - ↑i = 0 then ↑N else 0) = if k = i then 1 else 0
  split_ifs <;> first | omega | field

namespace Fits
variable {N : ℕ} {f : ℝ → ℝ} (h : Fits N f) {z : ℝ}
include h

theorem interp (z) : f z = ∑ l ∈ range N, f (node N l) * lagr N l z := by
  obtain ⟨n, p, d, rfl⟩ := h
  --> n : 0 < N;  p : ℝ[X];  d : p.natDegree ≤ N - 1
  --> ⊢ (fun x => eval x p) z = ∑ l ∈ range N, (fun x => eval x p) (node N l) * lagr N l z
  have m : p ∈ degreeLT ℝ N := mem_degreeLT.2 (degree_le_natDegree.trans_lt (by norm_cast; /-> ⊢ p.natDegree < N -/ omega))
  rw [← Sequence.span_degreeLT (Chebyshev.chebyshevTsequence ℝ) (by simp), ← coe_range,
    Submodule.mem_span_image_finset_iff_exists_fun'] at m
  --> m : ∃ c, ∑ i ∈ range N, c i • ↑(Chebyshev.chebyshevTsequence ℝ) i = p
  obtain ⟨c, rfl⟩ := m
  --> c : ℕ → ℝ;  d : (∑ i ∈ range N, c i • ↑(Chebyshev.chebyshevTsequence ℝ) i).natDegree ≤ N - 1
  --> ⊢ (fun x => eval x (∑ i ∈ range N, c i • ↑(Chebyshev.chebyshevTsequence ℝ) i)) z = ∑ l ∈ range N, (fun x => eval x (∑ i ∈ range N, c i • ↑(Chebyshev.chebyshevTsequence ℝ) i)) (node N l) * lagr N l z
  simp only [eval_finsetSum, eval_smul, smul_eq_mul, sum_mul, mul_assoc]
  --> ⊢ ∑ x ∈ range N, c x * eval z (↑(Chebyshev.chebyshevTsequence ℝ) x) = ∑ x ∈ range N, ∑ x_1 ∈ range N, c x_1 * (eval (node N x) (↑(Chebyshev.chebyshevTsequence ℝ) x_1) * lagr N x z)
  rw [sum_comm]
  --> ⊢ … = ∑ y ∈ range N, ∑ x ∈ range N, c y * (eval (node N x) (↑(Chebyshev.chebyshevTsequence ℝ) y) * lagr N x z)
  refine sum_congr rfl fun i hi => ?_
  --> i : ℕ;  hi : i ∈ range N
  --> ⊢ c i * eval z (↑(Chebyshev.chebyshevTsequence ℝ) i) = ∑ x ∈ range N, c i * (eval (node N x) (↑(Chebyshev.chebyshevTsequence ℝ) i) * lagr N x z)
  rw [← mul_sum]
  --> ⊢ … = c i * ∑ i_1 ∈ range N, eval (node N i_1) … * lagr N i_1 z
  refine congrArg _ (?_ : Tb 0 i z = ∑ l ∈ range N, Tb 0 i _ * _)
  --> ⊢ Tb 0 i z = ∑ l ∈ range N, Tb 0 i (node N l) * lagr N l z
  simp only [lagr, mul_sum, ← mul_assoc]
  --> ⊢ Tb 0 i z = ∑ l ∈ range N, ∑ x ∈ range N, Tb 0 i (node N l) * dual N l x * Tb 0 x z
  rw [sum_comm, sum_congr rfl fun k hk => by rw [← sum_mul, ortho (mem_range.1 hi) (mem_range.1 hk)]]
  --> ⊢ Tb 0 i z = ∑ k ∈ range N, (if k = i then 1 else 0) * Tb 0 k z
  simp [mem_range.1 hi]

theorem sq_le (hz : z ∈ II) : f z ^ 2 ≤ 2 * ∑ l ∈ range N, f (node N l) ^ 2 := by
  grw [h.interp z, sum_mul_sq_le_sq_mul_sq, mul_comm]
  --> ⊢ (∑ i ∈ range N, lagr N i z ^ 2) * ∑ i ∈ range N, f (node N i) ^ 2 ≤ 2 * ∑ l ∈ range N, f (node N l) ^ 2
  gcongr
  --> ⊢ ∑ i ∈ range N, lagr N i z ^ 2 ≤ 2
  have := interp (f := fun x => ∑ k ∈ range N, (if k = 0 then 1 else 2) / N * Tb 0 k x * Tb 0 k z)
    ⟨h.1, .sum fun k hk => (((Deg.const _).mul (.tb 0 k)).mul (.const _)).mono (by simp at hk; omega)⟩ z
  --> this : ∑ k ∈ range N, (if k = 0 then 1 else 2) / ↑N * Tb 0 k z * Tb 0 k z = ∑ l ∈ range N, (∑ k ∈ range N, (if k = 0 then 1 else 2) / ↑N * Tb 0 k (node N l) * Tb 0 k z) * lagr N l z
  simp only [sq]
  --> ⊢ ∑ x ∈ range N, lagr N x z * lagr N x z ≤ 2
  refine this.ge.trans ((sum_le_card_nsmul _ _ (2 / N : ℝ) fun k _ => ?_).trans (by simp [mul_div_cancel₀, h.1.ne']))
  --> k : ℕ;  x✝ : k ∈ range N  ⊢ (if k = 0 then 1 else 2) / ↑N * Tb 0 k z * Tb 0 k z ≤ 2 / ↑N
  grw [mul_assoc, ← sq, ← cos_arccos hz.1 hz.2, Tb_cos, cos_sq_le_one, mul_one]
  --> ⊢ (if k = 0 then 1 else 2) / ↑N ≤ 2 / ↑N
  gcongr; /-> ⊢ (if k = 0 then 1 else 2) ≤ 2 -/ split <;> simp

theorem abs_le (hz : z ∈ II) : |f z| ≤ √(2 * ∑ l ∈ range N, f (node N l) ^ 2) := abs_le_sqrt (h.sq_le hz)

theorem quad : ∫ z in -1..1, f z = ∑ l ∈ range N, f (node N l) * fejer N l := by
  rw [intervalIntegral.integral_congr fun z _ => h.interp z]
  --> ⊢ ∫ (x : ℝ) in -1..1, ∑ l ∈ range N, f (node N l) * lagr N l x = ∑ l ∈ range N, f (node N l) * fejer N l
  simp (disch := exact fun _ _ => Continuous.intervalIntegrable (by fun_prop) _ _) only
    [lagr, intervalIntegral.integral_finsetSum, intervalIntegral.integral_const_mul, int_Tb, fejer]

omit h in
theorem mean (h : Fits (2 * N) f) : ∑ l ∈ range N, f (node N l) = (∑ l ∈ range (2 * N), f (node (2 * N) l)) / 2 := by
  rw [sum_congr rfl fun l _ => h.interp _, sum_comm, sum_div]
  --> ⊢ ∑ y ∈ range (2 * N), ∑ x ∈ range N, f (node (2 * N) y) * lagr (2 * N) y (node N x) = ∑ i ∈ range (2 * N), f (node (2 * N) i) / 2
  refine sum_congr rfl fun l _ => ?_
  --> l : ℕ;  x✝ : l ∈ range (2 * N)
  --> ⊢ ∑ x ∈ range N, f (node (2 * N) l) * lagr (2 * N) l (node N x) = f (node (2 * N) l) / 2
  simp only [← mul_sum, lagr, Tb, Function.iterate_zero_apply]
  --> ⊢ f (node (2 * N) l) * ∑ i ∈ range N, ∑ k ∈ range (2 * N), dual (2 * N) l k * eval (node N i) (Chebyshev.T ℝ ↑k) = f (node (2 * N) l) / 2
  rw [sum_comm, sum_congr rfl fun k hk => by rw [← mul_sum, sum_T _ (by rw [mem_range] at hk; /-> k : ℕ;  hk : k < 2 * N  ⊢ (↑k).natAbs < (2 * ↑N).natAbs -/ omega)]]
  --> ⊢ (f (node (2 * N) l) * ∑ k ∈ range (2 * N), dual (2 * N) l k * if ↑k = 0 then ↑N else 0) = f (node (2 * N) l) / 2
  have : 0 < N := by simpa using h.1
  simp [this, dual, Tb]; /-> ⊢ f (node (2 * N) l) * ((↑N)⁻¹ * 2⁻¹ * ↑N) = f (node (2 * N) l) / 2 -/ field

theorem int_sq : ∫ z in -1..1, f z ^ 2 ≤ 4 / N * ∑ l ∈ range N, f (node N l) ^ 2 := by
  have k : Fits (2 * N) _ := h.2.sqr.fits (by simpa using h.1)
  --> k : Fits (2 * N) fun x => f x ^ 2
  grw [k.quad, k.mean, sum_le_sum fun l _ => mul_le_mul_of_nonneg_left (fejer_le _ l) (sq_nonneg _), ← sum_mul]
  --> ⊢ (∑ i ∈ range (2 * N), f (node (2 * N) i) ^ 2) * (4 / ↑(2 * N)) ≤ 4 / ↑N * ((∑ l ∈ range (2 * N), f (node (2 * N) l) ^ 2) / 2)
  exact le_of_eq (by push_cast; /-> ⊢ … * (4 / (2 * ↑N)) = … -/ ring)

end Fits

section
variable {f g : ℝ → ℝ} {a b : ℝ}

theorem int_add (hf : Continuous f) (hg : Continuous g) : ∫ z in a..b, f z + g z = (∫ z in a..b, f z) + ∫ z in a..b, g z :=
  intervalIntegral.integral_add (hf.intervalIntegrable ..) (hg.intervalIntegrable ..)
theorem int_sub (hf : Continuous f) (hg : Continuous g) : ∫ z in a..b, f z - g z = (∫ z in a..b, f z) - ∫ z in a..b, g z :=
  intervalIntegral.integral_sub (hf.intervalIntegrable ..) (hg.intervalIntegrable ..)
theorem int_mono (h : ∀ z ∈ II, f z ≤ g z) (hf : Continuous f := by fun_prop) (hg : Continuous g := by fun_prop) :
    ∫ z in -1..1, f z ≤ ∫ z in -1..1, g z :=
  intervalIntegral.integral_mono_on (by simp) (hf.intervalIntegrable ..) (hg.intervalIntegrable ..) h

/-- Expands integrals of continuous functions by linearity. -/
macro "intlin" loc:(Lean.Parser.Tactic.location)? : tactic =>
  `(tactic| simp (disch := fun_prop) only [int_add, int_sub, intervalIntegral.integral_const_mul,
    intervalIntegral.integral_const, smul_eq_mul] $[$loc]?)

theorem sq_int (hf : Continuous f) : (∫ z in -1..1, f z) ^ 2 ≤ 2 * ∫ z in -1..1, f z ^ 2 := by
  have (c : ℝ) := int_mono fun z _ => two_mul_le_add_sq c (f z)
  --> this : ∀ (c : ℝ), ∫ (z : ℝ) in -1..1, 2 * c * f z ≤ ∫ (z : ℝ) in -1..1, c ^ 2 + f z ^ 2
  intlin at this
  --> this : ∀ (c : ℝ), 2 * c * ∫ (x : ℝ) in -1..1, f x ≤ (1 - -1) * c ^ 2 + ∫ (z : ℝ) in -1..1, f z ^ 2
  linarith [this ((∫ z in -1..1, f z) / 2)]

theorem Fits.l1_sq {N} (h : Fits N f) : (∫ z in -1..1, |f z|) ^ 2 ≤ 8 / N * ∑ l ∈ range N, f (node N l) ^ 2 := by
  grw [sq_int h.2.cont.abs]
  --> ⊢ 2 * ∫ (z : ℝ) in -1..1, |f z| ^ 2 ≤ 8 / ↑N * ∑ l ∈ range N, f (node N l) ^ 2
  simp only [sq_abs]
  --> ⊢ 2 * ∫ (z : ℝ) in -1..1, f z ^ 2 ≤ 8 / ↑N * ∑ l ∈ range N, f (node N l) ^ 2
  grw [h.int_sq, ← mul_assoc, mul_div]
  --> ⊢ 2 * 4 / ↑N * ∑ l ∈ range N, f (node N l) ^ 2 ≤ 8 / ↑N * ∑ l ∈ range N, f (node N l) ^ 2
  norm_num

theorem Fits.l1 {N} (h : Fits N f) : ∫ z in -1..1, |f z| ≤ √(8 / N * ∑ l ∈ range N, f (node N l) ^ 2) :=
  le_sqrt_of_sq_le h.l1_sq

end

structure Fits2 (M N : ℕ) (f : ℝ → ℝ → ℝ) : Prop where
  t : ∀ z, Fits M fun t => f t z
  z : ∀ t, Fits N fun z => f t z

namespace Fits2
variable {M N : ℕ} {f : ℝ → ℝ → ℝ} (h : Fits2 M N f)
include h

theorem abs_le {t z} (ht : t ∈ II) (hz : z ∈ II) :
    |f t z| ≤ √(4 * ∑ k ∈ range M, ∑ l ∈ range N, f (node M k) (node N l) ^ 2) := abs_le_sqrt <| by
  --> ⊢ f t z ^ 2 ≤ 4 * ∑ k ∈ range M, ∑ l ∈ range N, f (node M k) (node N l) ^ 2
  grw [(h.t z).sq_le ht, sum_le_sum fun k _ => (h.z (node M k)).sq_le hz, ← mul_sum]; /-> ⊢ 2 * (2 * ∑ i ∈ range M, ∑ l ∈ range N, f (node M i) (node N l) ^ 2) ≤ … -/ linarith

theorem int : Fits M fun t => ∫ z in -1..1, f t z := by
  simp only [(h.z _).quad]
  --> ⊢ Fits M fun t => ∑ l ∈ range N, f t (node N l) * fejer N l
  exact ⟨(h.t 0).1, .sum fun l _ => (h.t _).2.mul (.const _)⟩

theorem quad : ∫ t in -1..1, ∫ z in -1..1, f t z =
    ∑ k ∈ range M, (∑ l ∈ range N, f (node M k) (node N l) * fejer N l) * fejer M k := by
  rw [h.int.quad]; /-> ⊢ ∑ l ∈ range M, (∫ (z : ℝ) in -1..1, f (node M l) z) * fejer M l = … -/ simp only [(h.z _).quad]

theorem l1 (c : Continuous f.uncurry) : ∫ t in -1..1, ∫ z in -1..1, |f t z| ≤
    √(64 / M / N * ∑ k ∈ range M, ∑ l ∈ range N, f (node M k) (node N l) ^ 2) := le_sqrt_of_sq_le <| by
  --> ⊢ (∫ (t : ℝ) (z : ℝ) in -1..1, |f t z|) ^ 2 ≤ 64 / ↑M / ↑N * ∑ k ∈ range M, ∑ l ∈ range N, f (node M k) (node N l) ^ 2
  have a (t) : (∫ z in -1..1, |f t z|) ^ 2 ≤ 2 * (4 / N * ∑ l ∈ range N, f t (node N l) ^ 2) := by
    grw [sq_int (h.z t).2.cont.abs, ← (h.z t).int_sq]; /-> ⊢ 2 * ∫ (z : ℝ) in -1..1, |f t z| ^ 2 ≤ 2 * ∫ (z : ℝ) in -1..1, f t z ^ 2 -/ simp
  grw [sq_int (by fun_prop), int_mono fun t _ => a t]
  --> ⊢ 2 * ∫ (z : ℝ) in -1..1, 2 * (4 / ↑N * ∑ l ∈ range N, f z (node N l) ^ 2) ≤ …
  intlin
  --> ⊢ 2 * (2 * (4 / ↑N * ∫ (x : ℝ) in -1..1, ∑ l ∈ range N, f x (node N l) ^ 2)) ≤ …
  grw [intervalIntegral.integral_finsetSum fun _ _ => Continuous.intervalIntegrable (by fun_prop) _ _,
    sum_le_sum fun l _ => (h.t (node N l)).int_sq, ← mul_sum, sum_comm]
  --> ⊢ 2 * (2 * (4 / ↑N * (4 / ↑M * ∑ y ∈ range M, ∑ x ∈ range N, f (node M y) (node N x) ^ 2))) ≤ …
  exact le_of_eq (by ring)

end Fits2

/-- A Chebyshev series in `t` and `z`, with degrees at most `nt` and `nz`. -/
structure Poly where
  (nt nz : ℕ)
  (len idx : ℕ → ℕ)
  c : ℕ → ℕ → ℝ

namespace Poly
variable (p : Poly)

def row (i d : ℕ) (z : ℝ) : ℝ := ∑ k ∈ range (p.len i), p.c i k * Tb d (min (p.idx k) p.nz) z
/-- The derivatives of the series in two variables. -/
def d (a d : ℕ) (t z : ℝ) : ℝ := ∑ i ∈ range (p.nt + 1), p.row i d z * Tb a i t
/-- The derivatives of the first row, as a series in one variable. -/
def e (d : ℕ) (t : ℝ) : ℝ := p.row 0 d t

theorem has_row (i d z) : HasDerivAt (p.row i d) (p.row i (d + 1) z) z := .fun_sum fun _ _ => (has_Tb ..).const_mul _
theorem has (d t) : HasDerivAt (p.e d) (p.e (d + 1) t) t := p.has_row ..
theorem has_t (a d t z) : HasDerivAt (p.d a d · z) (p.d (a + 1) d t z) t := .fun_sum fun _ _ => (has_Tb ..).const_mul _
theorem has_z (a d t z) : HasDerivAt (p.d a d t) (p.d a (d + 1) t z) z := .fun_sum fun _ _ => (p.has_row ..).mul_const _
theorem deg_row (i d) : Deg p.nz (p.row i d) := .sum fun _ _ => ((Deg.const _).mul (.tb ..)).mono (by simp)
theorem deg (d) : Deg p.nz (p.e d) := p.deg_row ..
theorem deg_t (a d z) : Deg p.nt (p.d a d · z) := .sum fun _ h => ((Deg.const _).mul (.tb ..)).mono (by simpa using h)
theorem deg_z (a d t) : Deg p.nz (p.d a d t) := .sum fun _ _ => (p.deg_row ..).mul (.const _)
@[fun_prop] theorem cont_e (d) : Continuous (p.e d) := (p.deg d).cont
@[fun_prop] theorem cont_d {X : Type*} [TopologicalSpace X] {t z : X → ℝ} (a d) (ht : Continuous t) (hz : Continuous z) :
    Continuous fun x => p.d a d (t x) (z x) := by unfold Poly.d row; /-> ⊢ Continuous fun x => ∑ i ∈ range (p.nt + 1), (∑ k ∈ range (p.len i), p.c i k * Tb d (min (p.idx k) p.nz) (z x)) * Tb a i (t x) -/ fun_prop

end Poly

/-- Finds the degree of a polynomial expression, and compares it with the size of the grid. -/
macro "fits" : tactic => `(tactic| (
  with_reducible (apply Deg.fits; focus repeat first
    | apply Deg.const | apply Deg.id | apply Poly.deg | apply Poly.deg_t | apply Poly.deg_z | apply Deg.add
    | apply Deg.sub | apply Deg.mul | apply Deg.sqr | apply Deg.div_const | apply Deg.neg | (apply Deg.sum; intro _ _))
  try simp only [← Nat.add_max_add_left, ← Nat.add_max_add_right, max_lt_iff]
  omega))

def prim (g : ℝ → ℝ) (t : ℝ) : ℝ := ∫ s in -1..t, g s

@[simp] theorem prim_start (g) : prim g (-1) = 0 := intervalIntegral.integral_same
theorem has_prim {g} (h : Continuous g) (t) : HasDerivAt (prim g) (g t) t := (h.integral_hasStrictDerivAt ..).hasDerivAt
@[fun_prop] theorem cont_prim {g} (h : Continuous g) : Continuous (prim g) :=
  continuous_iff_continuousAt.2 fun t => (has_prim h t).continuousAt

end SG

end
end

section -- B.Growth

/-! Functions of linear and exponential growth, and smooth functions with such derivatives. -/
noncomputable section
namespace SG
open Real

open Lean Meta Elab Tactic Mathlib.Meta.FunProp in
/-- `fun_prop (maxTransitionDepth := 4)`, without the cost of elaborating the option. -/
elab "fp" : tactic => do
  let goal ← getMainGoal
  goal.withContext do
    let env ← getEnv
    let ctx : Mathlib.Meta.FunProp.Context :=
      { config := { maxTransitionDepth := 4 }, constToUnfold := .ofArray defaultNamesToUnfold _ }
    let (r, s) ← (funProp (← goal.getType) ctx).run
      { morTheorems := morTheoremsExt.getState env, transitionTheorems := transitionTheoremsExt.getState env }
    match r with
    | some r => goal.assign r.proof
    | none => throwError "fp failed on {← goal.getType}\n{s.msgLog}"

variable {X Y Z : Type*} [NormedAddCommGroup X] [NormedAddCommGroup Y] [NormedAddCommGroup Z]

/-- Continuous, of at most linear growth. -/
@[fun_prop] structure LG (f : X → Y) : Prop where
  cont : Continuous f
  bd : ∃ C, 0 ≤ C ∧ ∀ x, ‖f x‖ ≤ C * (1 + ‖x‖)

/-- Continuous, of at most exponential growth. -/
@[fun_prop] structure EG (f : X → ℝ) : Prop where
  cont : Continuous f
  bd : ∃ C, 0 ≤ C ∧ ∀ x, |f x| ≤ exp (C * (1 + ‖x‖))

@[fun_prop] theorem LG.id : LG fun x : X => x := ⟨by fun_prop, 1, by simp⟩

@[fun_prop] theorem LG.const (c : Y) : LG fun _ : X => c :=
  ⟨by fun_prop, ‖c‖, by simp, fun x => le_mul_of_one_le_right (by simp) (by simp)⟩

theorem LG.bd' {g : X → Y} (hg : LG g) {C : ℝ} (hC : 0 ≤ C) :
    ∃ B, 0 ≤ B ∧ ∀ x, C * (1 + ‖g x‖) ≤ B * (1 + ‖x‖) := by
  obtain ⟨B, hB, h⟩ := hg.bd
  --> B : ℝ;  hB : 0 ≤ B;  h : ∀ (x : X), ‖g x‖ ≤ B * (1 + ‖x‖)
  refine ⟨C * (1 + B), by positivity, fun x => ?_⟩
  --> x : X  ⊢ C * (1 + ‖g x‖) ≤ C * (1 + B) * (1 + ‖x‖)
  rw [mul_assoc]
  --> ⊢ C * (1 + ‖g x‖) ≤ C * ((1 + B) * (1 + ‖x‖))
  exact mul_le_mul_of_nonneg_left (by linarith [h x, norm_nonneg x]) hC

@[fun_prop] theorem LG.comp {f : Y → Z} {g : X → Y} (hf : LG f) (hg : LG g) : LG fun x => f (g x) := by
  obtain ⟨C, hC, h⟩ := hf.bd
  --> C : ℝ;  hC : 0 ≤ C;  h : ∀ (x : Y), ‖f x‖ ≤ C * (1 + ‖x‖)
  obtain ⟨B, hB, k⟩ := hg.bd' hC
  --> B : ℝ;  hB : 0 ≤ B;  k : ∀ (x : X), C * (1 + ‖g x‖) ≤ B * (1 + ‖x‖)
  exact ⟨hf.1.comp hg.1, B, hB, fun x => (h _).trans (k x)⟩

@[fun_prop] theorem LG.apply {ι : Type*} [Fintype ι] (i : ι) : LG fun x : ι → ℝ => x i :=
  ⟨by fun_prop, 1, by simp, fun x => by linarith [norm_le_pi_norm x i]⟩

@[fun_prop] theorem LG.pi {ι : Type*} [Fintype ι] {f : X → ι → ℝ} (h : ∀ i, LG fun x => f x i) :
    LG fun x i => f x i := by
  choose C hC k using fun i => (h i).bd
  --> C : ι → ℝ;  hC : ∀ (i : ι), 0 ≤ C i;  k : ∀ (i : ι) (x : X), ‖f x i‖ ≤ C i * (1 + ‖x‖)
  have : 0 ≤ ∑ i, C i := Finset.sum_nonneg fun i _ => hC i
  refine ⟨continuous_pi fun i => (h i).1, _, this, fun x => ?_⟩
  --> x : X  ⊢ ‖fun i => f x i‖ ≤ (∑ i, C i) * (1 + ‖x‖)
  refine (pi_norm_le_iff_of_nonneg (by positivity)).2 fun i => (k i x).trans ?_
  --> i : ι  ⊢ C i * (1 + ‖x‖) ≤ (∑ i, C i) * (1 + ‖x‖)
  gcongr
  --> ⊢ C i ≤ ∑ i, C i
  exact Finset.single_le_sum (fun i _ => hC i) (by simp)

@[fun_prop] theorem LG.add {f g : X → Y} (hf : LG f) (hg : LG g) : LG fun x => f x + g x := by
  obtain ⟨C, hC, h⟩ := hf.bd
  --> C : ℝ;  hC : 0 ≤ C;  h : ∀ (x : X), ‖f x‖ ≤ C * (1 + ‖x‖)
  obtain ⟨B, hB, k⟩ := hg.bd
  --> B : ℝ;  hB : 0 ≤ B;  k : ∀ (x : X), ‖g x‖ ≤ B * (1 + ‖x‖)
  exact ⟨hf.1.add hg.1, C + B, by positivity, fun x => by linarith [h x, k x, norm_add_le (f x) (g x)]⟩

@[fun_prop] theorem LG.neg {f : X → Y} (hf : LG f) : LG fun x => -f x := ⟨hf.1.neg, by simpa using hf.2⟩

@[fun_prop] theorem LG.norm {f : X → Y} (hf : LG f) : LG fun x => ‖f x‖ := ⟨hf.1.norm, by simpa using hf.2⟩

@[fun_prop] theorem LG.abs {f : X → ℝ} (hf : LG f) : LG fun x => |f x| := hf.norm

@[fun_prop] theorem LG.sub {f g : X → Y} (hf : LG f) (hg : LG g) : LG fun x => f x - g x := by
  simpa only [sub_eq_add_neg] using hf.add hg.neg

@[fun_prop] theorem LG.smul_const [NormedSpace ℝ Y] {f : X → ℝ} (hf : LG f) (v : Y) :
    LG fun x => f x • v := by
  refine LG.comp (f := fun t : ℝ => t • v) ⟨by fun_prop, ‖v‖, by simp, fun t => ?_⟩ hf
  --> t : ℝ  ⊢ ‖t • v‖ ≤ ‖v‖ * (1 + ‖t‖)
  rw [norm_smul]; /-> ⊢ ‖t‖ * ‖v‖ ≤ ‖v‖ * (1 + ‖t‖) -/ linarith [norm_nonneg v]

@[fun_prop] theorem LG.mul_const {f : X → ℝ} (hf : LG f) (c : ℝ) : LG fun x => f x * c := hf.smul_const c

@[fun_prop] theorem LG.div_const {f : X → ℝ} (hf : LG f) (c : ℝ) : LG fun x => f x / c := hf.mul_const c⁻¹

@[fun_prop] theorem LG.const_mul {f : X → ℝ} (hf : LG f) (c : ℝ) : LG fun x => c * f x := by
  simpa only [mul_comm] using hf.mul_const c

@[fun_prop] theorem LG.sum {ι : Type*} (s : Finset ι) {f : ι → X → Y} (hf : ∀ i, LG (f i)) :
    LG fun x => ∑ i ∈ s, f i x := by
  induction s using Finset.cons_induction with
  --> ⊢ LG fun x => ∑ i ∈ ∅, f i x
  | empty => exact LG.const 0
  --> a : ι;  h : a ∉ s;  ih : LG fun x => ∑ i ∈ s, f i x  ⊢ LG fun x => ∑ i ∈ Finset.cons a s h, f i x
  | cons a s h ih => simpa only [Finset.sum_cons] using (hf a).add ih

@[fun_prop] theorem LG.eg {f : X → ℝ} (hf : LG f) : EG f := by
  obtain ⟨C, hC, h⟩ := hf.bd
  --> C : ℝ;  hC : 0 ≤ C;  h : ∀ (x : X), ‖f x‖ ≤ C * (1 + ‖x‖)
  exact ⟨hf.1, C, hC, fun x => (h x).trans (by linarith [add_one_le_exp (C * (1 + ‖x‖))])⟩

@[fun_prop] theorem EG.id : EG fun x : ℝ => x := LG.id.eg
@[fun_prop] theorem EG.const (c : ℝ) : EG fun _ : X => c := (LG.const c).eg
@[fun_prop] theorem EG.apply {ι : Type*} [Fintype ι] (i : ι) : EG fun x : ι → ℝ => x i := (LG.apply i).eg

@[fun_prop] theorem EG.comp {f : Y → ℝ} {g : X → Y} (hf : EG f) (hg : LG g) : EG fun x => f (g x) := by
  obtain ⟨C, hC, h⟩ := hf.bd
  --> C : ℝ;  hC : 0 ≤ C;  h : ∀ (x : Y), |f x| ≤ rexp (C * (1 + ‖x‖))
  obtain ⟨B, hB, k⟩ := hg.bd' hC
  --> B : ℝ;  hB : 0 ≤ B;  k : ∀ (x : X), C * (1 + ‖g x‖) ≤ B * (1 + ‖x‖)
  exact ⟨hf.1.comp hg.1, B, hB, fun x => (h _).trans (exp_le_exp.2 (k x))⟩

@[fun_prop] theorem EG.rexp {f : X → ℝ} (hf : LG f) : EG fun x => exp (f x) :=
  EG.comp ⟨continuous_exp, 1, by simp, fun x => by simp; linarith [le_abs_self x]⟩ hf

@[fun_prop] theorem EG.mul {f g : X → ℝ} (hf : EG f) (hg : EG g) : EG fun x => f x * g x := by
  obtain ⟨C, hC, h⟩ := hf.bd
  --> C : ℝ;  hC : 0 ≤ C;  h : ∀ (x : X), |f x| ≤ rexp (C * (1 + ‖x‖))
  obtain ⟨B, hB, k⟩ := hg.bd
  --> B : ℝ;  hB : 0 ≤ B;  k : ∀ (x : X), |g x| ≤ rexp (B * (1 + ‖x‖))
  refine ⟨hf.1.mul hg.1, C + B, by positivity, fun x => ?_⟩
  --> x : X  ⊢ |f x * g x| ≤ rexp ((C + B) * (1 + ‖x‖))
  rw [abs_mul, add_mul, exp_add]
  --> ⊢ |f x| * |g x| ≤ rexp (C * (1 + ‖x‖)) * rexp (B * (1 + ‖x‖))
  gcongr
  --> ⊢ |f x| ≤ rexp (C * (1 + ‖x‖))
  exacts [h x, k x]

theorem EG.of_le {f g : X → ℝ} (hg : EG g) (hf : Continuous f) (h : ∀ x, |f x| ≤ g x) : EG f := by
  obtain ⟨B, hB, k⟩ := hg.bd
  --> B : ℝ;  hB : 0 ≤ B;  k : ∀ (x : X), |g x| ≤ rexp (B * (1 + ‖x‖))
  exact ⟨hf, B, hB, fun x => (h x).trans ((le_abs_self _).trans (k x))⟩

@[fun_prop] theorem EG.add {f g : X → ℝ} (hf : EG f) (hg : EG g) : EG fun x => f x + g x := by
  obtain ⟨C, hC, h⟩ := hf.bd
  --> C : ℝ;  hC : 0 ≤ C;  h : ∀ (x : X), |f x| ≤ rexp (C * (1 + ‖x‖))
  obtain ⟨B, hB, k⟩ := hg.bd
  --> B : ℝ;  hB : 0 ≤ B;  k : ∀ (x : X), |g x| ≤ rexp (B * (1 + ‖x‖))
  refine EG.of_le (g := fun x => 2 * exp (max C B * (1 + ‖x‖))) (by fp) (hf.1.add hg.1) fun x => ?_
  --> x : X  ⊢ |f x + g x| ≤ 2 * rexp (max C B * (1 + ‖x‖))
  grw [abs_add_le, h, k, two_mul]
  --> ⊢ rexp (C * (1 + ‖x‖)) + rexp (B * (1 + ‖x‖)) ≤ rexp (max C B * (1 + ‖x‖)) + rexp (max C B * (1 + ‖x‖))
  gcongr <;> simp

@[fun_prop] theorem EG.neg {f : X → ℝ} (hf : EG f) : EG fun x => -f x := ⟨hf.1.neg, by simpa using hf.2⟩
@[fun_prop] theorem EG.abs {f : X → ℝ} (hf : EG f) : EG fun x => |f x| := ⟨hf.1.abs, by simpa using hf.2⟩
@[fun_prop] theorem EG.sub {f g : X → ℝ} (hf : EG f) (hg : EG g) : EG fun x => f x - g x := hf.add hg.neg
@[fun_prop] theorem EG.div_const {f : X → ℝ} (hf : EG f) (c : ℝ) : EG fun x => f x / c := hf.mul (.const c⁻¹)

@[fun_prop] theorem EG.pow {f : X → ℝ} (hf : EG f) (n : ℕ) : EG fun x => f x ^ n := by
  induction n with
  --> ⊢ EG fun x => f x ^ 0
  | zero => exact .const 1
  --> ih : EG fun x => f x ^ n  ⊢ EG fun x => f x ^ (n + 1)
  | succ n ih => exact ih.mul hf

@[fun_prop] theorem EG.sum {ι : Type*} (s : Finset ι) {f : ι → X → ℝ} (hf : ∀ i, EG (f i)) :
    EG fun x => ∑ i ∈ s, f i x := by
  induction s using Finset.cons_induction with
  --> ⊢ EG fun x => ∑ i ∈ ∅, f i x
  | empty => exact EG.const 0
  --> a : ι;  h : a ∉ s;  ih : EG fun x => ∑ i ∈ s, f i x  ⊢ EG fun x => ∑ i ∈ Finset.cons a s h, f i x
  | cons a s h ih => simpa only [Finset.sum_cons] using (hf a).add ih

/-- A dominating function on a cone. -/
theorem EG.dom {f : Y → ℝ} (hf : EG f) (R : ℝ) :
    ∃ g : X → ℝ, EG g ∧ ∀ z y, ‖y‖ ≤ R * (1 + ‖z‖) → |f y| ≤ g z := by
  obtain ⟨C, hC, h⟩ := hf.bd
  --> C : ℝ;  hC : 0 ≤ C;  h : ∀ (x : Y), |f x| ≤ rexp (C * (1 + ‖x‖))
  exact ⟨fun z => exp (C * (1 + R * (1 + ‖z‖))), by fp, fun z y k => by grw [h, k]⟩

variable [NormedSpace ℝ X] [NormedSpace ℝ Y]

/-- The derivative in a direction. -/
def D (v : X) (f : X → ℝ) (x : X) : ℝ := fderiv ℝ f x v

variable {f g : X → ℝ} {n : ℕ}

@[simp] theorem D_const (v : X) (c : ℝ) : D v (fun _ => c) = fun _ => 0 := by ext; simp [D]

theorem D_add' (hf : Differentiable ℝ f) (hg : Differentiable ℝ g) (v : X) :
    D v (fun x => f x + g x) = fun x => D v f x + D v g x := by
  ext x; /-> x : X  ⊢ D v (fun x => f x + g x) x = D v f x + D v g x -/ simp [D, fderiv_fun_add (hf x) (hg x)]

theorem D_mul' (hf : Differentiable ℝ f) (hg : Differentiable ℝ g) (v : X) :
    D v (fun x => f x * g x) = fun x => D v f x * g x + f x * D v g x := by
  ext x; simp [D, fderiv_fun_mul (hf x) (hg x)]; /-> x : X  ⊢ f x * (fderiv ℝ g x) v + g x * (fderiv ℝ f x) v = (fderiv ℝ f x) v * g x + f x * (fderiv ℝ g x) v -/ ring

theorem D_exp' (hf : Differentiable ℝ f) (v : X) :
    D v (fun x => exp (f x)) = fun x => D v f x * exp (f x) := by
  ext x; simp [D, fderiv_exp (hf x)]; /-> x : X  ⊢ rexp (f x) * (fderiv ℝ f x) v = (fderiv ℝ f x) v * rexp (f x) -/ ring

def SmN : ℕ → (X → ℝ) → Prop
  | 0, f => EG f
  | n + 1, f => EG f ∧ Differentiable ℝ f ∧ ∀ v, SmN n (D v f)

theorem SmN.pred (h : SmN (n + 1) f) : SmN n f := by
  induction n generalizing f with
  --> h : SmN (0 + 1) f  ⊢ SmN 0 f
  | zero => exact h.1
  --> ih : ∀ {f : X → ℝ}, SmN (n + 1) f → SmN n f;  h : SmN (n + 1 + 1) f  ⊢ SmN (n + 1) f
  | succ n ih => exact ⟨h.1, h.2.1, fun v => ih (h.2.2 v)⟩

theorem SmN.const (c : ℝ) : SmN n fun _ : X => c := by
  induction n generalizing c with
  --> ⊢ SmN 0 fun x => c
  | zero => exact EG.const c
  --> ih : ∀ (c : ℝ), SmN n fun x => c  ⊢ SmN (n + 1) fun x => c
  | succ n ih => exact ⟨.const c, by fun_prop, fun v => by simpa using ih 0⟩

theorem SmN.add (hf : SmN n f) (hg : SmN n g) : SmN n fun x => f x + g x := by
  induction n generalizing f g with
  --> hf : SmN 0 f;  hg : SmN 0 g  ⊢ SmN 0 fun x => f x + g x
  | zero => exact EG.add hf hg
  | succ n ih =>
    --> ih : ∀ {f g : X → ℝ}, SmN n f → SmN n g → SmN n fun x => f x + g x;  hf : SmN (n + 1) f
    --> hg : SmN (n + 1) g  ⊢ SmN (n + 1) fun x => f x + g x
    exact ⟨hf.1.add hg.1, hf.2.1.add hg.2.1, fun v => D_add' hf.2.1 hg.2.1 v ▸ ih (hf.2.2 v) (hg.2.2 v)⟩

theorem SmN.mul (hf : SmN n f) (hg : SmN n g) : SmN n fun x => f x * g x := by
  induction n generalizing f g with
  --> hf : SmN 0 f;  hg : SmN 0 g  ⊢ SmN 0 fun x => f x * g x
  | zero => exact EG.mul hf hg
  | succ n ih =>
    --> ih : ∀ {f g : X → ℝ}, SmN n f → SmN n g → SmN n fun x => f x * g x;  hf : SmN (n + 1) f
    --> hg : SmN (n + 1) g  ⊢ SmN (n + 1) fun x => f x * g x
    exact ⟨hf.1.mul hg.1, hf.2.1.mul hg.2.1, fun v =>
      D_mul' hf.2.1 hg.2.1 v ▸ (ih (hf.2.2 v) hg.pred).add (ih hf.pred (hg.2.2 v))⟩

/-- Smooth, with all derivatives of at most exponential growth. -/
@[fun_prop] structure Sm (f : X → ℝ) : Prop where
  out : ∀ n, SmN n f

/-- Smooth and of linear growth. -/
@[fun_prop] structure Pot (f : X → ℝ) : Prop where
  lg' : LG f
  sm' : Sm f

@[fun_prop] theorem Pot.lg (h : Pot f) : LG f := h.1
@[fun_prop] theorem Pot.sm (h : Pot f) : Sm f := h.2
@[fun_prop] theorem Sm.eg (h : Sm f) : EG f := h.1 0
theorem Sm.diff (h : Sm f) : Differentiable ℝ f := (h.1 1).2.1
@[fun_prop] theorem Sm.d (h : Sm f) (v : X) : Sm (D v f) := ⟨fun n => (h.1 (n + 1)).2.2 v⟩
@[fun_prop] theorem Sm.eg_d (h : Sm f) (v : X) : EG (D v f) := (h.d v).eg
@[fun_prop] theorem Sm.const (c : ℝ) : Sm fun _ : X => c := ⟨fun _ => .const c⟩
@[fun_prop] theorem Sm.add (hf : Sm f) (hg : Sm g) : Sm fun x => f x + g x := ⟨fun n => (hf.1 n).add (hg.1 n)⟩
@[fun_prop] theorem Sm.mul (hf : Sm f) (hg : Sm g) : Sm fun x => f x * g x := ⟨fun n => (hf.1 n).mul (hg.1 n)⟩
@[fun_prop] theorem Sm.neg (hf : Sm f) : Sm fun x => -f x := by simpa using hf.mul (.const (-1))
@[fun_prop] theorem Sm.sub (hf : Sm f) (hg : Sm g) : Sm fun x => f x - g x := hf.add hg.neg
@[fun_prop] theorem Sm.div_const (hf : Sm f) (c : ℝ) : Sm fun x => f x / c := hf.mul (.const c⁻¹)

@[fun_prop] theorem Sm.pow (hf : Sm f) (n : ℕ) : Sm fun x => f x ^ n := by
  induction n with
  --> ⊢ Sm fun x => f x ^ 0
  | zero => exact .const 1
  --> ih : Sm fun x => f x ^ n  ⊢ Sm fun x => f x ^ (n + 1)
  | succ n ih => exact ih.mul hf

@[fun_prop] theorem Sm.sum {ι : Type*} (s : Finset ι) {f : ι → X → ℝ} (hf : ∀ i, Sm (f i)) :
    Sm fun x => ∑ i ∈ s, f i x := by
  induction s using Finset.cons_induction with
  --> ⊢ Sm fun x => ∑ i ∈ ∅, f i x
  | empty => exact Sm.const 0
  --> a : ι;  h : a ∉ s;  ih : Sm fun x => ∑ i ∈ s, f i x  ⊢ Sm fun x => ∑ i ∈ Finset.cons a s h, f i x
  | cons a s h ih => simpa only [Finset.sum_cons] using (hf a).add ih

theorem Sm.of_step (h : EG f) (hd : Differentiable ℝ f) (k : ∀ n v, SmN n f → SmN n (D v f)) : Sm f :=
  ⟨fun n => Nat.rec h (fun n ih => ⟨h, hd, fun v => k n v ih⟩) n⟩

@[fun_prop] theorem Sm.rexp (hl : LG f) (hf : Sm f) : Sm fun x => exp (f x) :=
  .of_step (by fp) hf.diff.exp fun n v ih => D_exp' hf.diff v ▸ ((hf.d v).1 n).mul ih

theorem Sm.of_exp (hl : LG f) (hf : Sm fun x => exp (f x)) : Sm f := by
  have hd : Differentiable ℝ f := fun x => by
    --> x : X  ⊢ DifferentiableAt ℝ f x
    simpa using (has_log (exp_pos _)).differentiableAt.fun_comp' x (hf.diff x)
  have e (v x) : D v f x = D v (fun x => exp (f x)) x * exp (-1 * f x) := by
    simp [D_exp' hd, exp_neg]
  have : Sm fun x => exp (-1 * f x) := by
    refine .of_step (by fp) (by fun_prop) fun n v ih => ?_
    --> n : ℕ;  v : X;  ih : SmN n fun x => rexp (-1 * f x)  ⊢ SmN n (D v fun x => rexp (-1 * f x))
    rw [D_exp' (by fun_prop), D_mul' (by fun_prop) hd]
    --> ⊢ SmN n fun x => (fun x => D v (fun x => -1) x * f x + -1 * D v f x) x * rexp (-1 * f x)
    simp only [e, D_const, zero_mul, zero_add]
    --> ⊢ SmN n fun x => -1 * (D v (fun x => rexp (f x)) x * rexp (-1 * f x)) * rexp (-1 * f x)
    exact ((SmN.const _).mul (((hf.d v).1 n).mul ih)).mul ih
  exact .of_step hl.eg hd fun n v _ => funext (e v) ▸ ((hf.d v).mul this).1 n

theorem D_clm (L : X →L[ℝ] ℝ) (v : X) : D v L = fun _ => L v := by ext; /-> ⊢ D v (⇑L) x✝ = L v -/ simp [D]

theorem LG.clm (L : X →L[ℝ] Y) : LG L :=
  ⟨L.continuous, ‖L‖, by simp, fun x => by linarith [L.le_opNorm x, norm_nonneg L]⟩

theorem Sm.clm (L : X →L[ℝ] ℝ) : Sm L :=
  .of_step (LG.clm L).eg L.differentiable fun _ v _ => D_clm L v ▸ .const _

@[fun_prop] theorem Sm.id : Sm fun x : ℝ => x := .clm (.id ℝ ℝ)
@[fun_prop] theorem Sm.apply {ι : Type*} [Fintype ι] (i : ι) : Sm fun x : ι → ℝ => x i :=
  .clm (ContinuousLinearMap.proj (φ := fun _ => ℝ) i)
theorem D_id (v : ℝ) : D v (fun x => x) = fun _ => v := D_clm (.id ℝ ℝ) v
theorem D_apply {ι : Type*} [Fintype ι] (i : ι) (v : ι → ℝ) : D v (fun x => x i) = fun _ => v i :=
  D_clm (ContinuousLinearMap.proj (φ := fun _ => ℝ) i) v

theorem D_add (hf : Sm f) (hg : Sm g) (v : X) :
    D v (fun x => f x + g x) = fun x => D v f x + D v g x := D_add' hf.diff hg.diff v
theorem D_mul (hf : Sm f) (hg : Sm g) (v : X) :
    D v (fun x => f x * g x) = fun x => D v f x * g x + f x * D v g x := D_mul' hf.diff hg.diff v
theorem D_exp (hf : Sm f) (v : X) : D v (fun x => exp (f x)) = fun x => D v f x * exp (f x) :=
  D_exp' hf.diff v
theorem D_neg (v : X) : D v (fun x => -f x) = fun x => -D v f x := by ext; /-> ⊢ D v (fun x => -f x) x✝ = -D v f x✝ -/ simp [D]
theorem D_sub (hf : Sm f) (hg : Sm g) (v : X) :
    D v (fun x => f x - g x) = fun x => D v f x - D v g x := by
  simp only [sub_eq_add_neg, D_add hf hg.neg, D_neg]
theorem D_div_const (hf : Sm f) (c : ℝ) (v : X) : D v (fun x => f x / c) = fun x => D v f x / c := by
  simp [div_eq_mul_inv, D_mul hf (.const _)]
theorem D_sq (hf : Sm f) (v : X) : D v (fun x => f x ^ 2) = fun x => 2 * (D v f x * f x) := by
  simp only [sq, D_mul hf hf]; ext; /-> ⊢ D v f x✝ * f x✝ + f x✝ * D v f x✝ = 2 * (D v f x✝ * f x✝) -/ ring
theorem D_sum {ι : Type*} (s : Finset ι) {f : ι → X → ℝ} (hf : ∀ i, Sm (f i)) (v : X) :
    D v (fun x => ∑ i ∈ s, f i x) = fun x => ∑ i ∈ s, D v (f i) x := by
  ext x; /-> x : X  ⊢ D v (fun x => ∑ i ∈ s, f i x) x = ∑ i ∈ s, D v (f i) x -/ simp [D, fderiv_fun_sum fun i _ => (hf i).diff x]
@[simp] theorem D_add_const (c : ℝ) (v : X) : D v (fun x => f x + c) = D v f := by ext; /-> ⊢ D v (fun x => f x + c) x✝ = D v f x✝ -/ simp [D]
@[simp] theorem D_sub_const (c : ℝ) (v : X) : D v (fun x => f x - c) = D v f := D_add_const (-c) v

theorem D_dir_sum {ι : Type*} (s : Finset ι) (c : ι → ℝ) (v : ι → X) (f : X → ℝ) :
    D (∑ i ∈ s, c i • v i) f = fun x => ∑ i ∈ s, c i * D (v i) f x := by ext; /-> x✝ : X  ⊢ D (∑ i ∈ s, c i • v i) f x✝ = ∑ i ∈ s, c i * D (v i) f x✝ -/ simp [D]
theorem D_dir_add (v w : X) (f : X → ℝ) (x : X) : D (v + w) f x = D v f x + D w f x := by simp [D]
theorem D_dir_smul (c : ℝ) (v : X) (f : X → ℝ) (x : X) : D (c • v) f x = c * D v f x := by simp [D]
@[simp] theorem D_dir_zero (f : X → ℝ) (x : X) : D 0 f x = 0 := by simp [D]

theorem Sm.along (hf : Sm f) {p : ℝ → X} {v : X} {t : ℝ} (hp : HasDerivAt p v t) :
    HasDerivAt (fun t => f (p t)) (D v f (p t)) t := (hf.diff _).hasFDerivAt.comp_hasDerivAt t hp

theorem Sm.hasLine (hf : Sm f) (x v : X) (t : ℝ) :
    HasDerivAt (fun t => f (x + t • v)) (D v f (x + t • v)) t :=
  hf.along (by simpa using (hasDerivAt_id t).smul_const v)

theorem Sm.has {f : ℝ → ℝ} (hf : Sm f) (x : ℝ) : HasDerivAt f (D 1 f x) x := (hf.diff x).hasDerivAt

theorem D_of_has {f g : ℝ → ℝ} (h : ∀ x, HasDerivAt f (g x) x) : D 1 f = g := funext fun x => (h x).deriv

theorem D_real (c : ℝ) (f : ℝ → ℝ) : D c f = fun x => c * D 1 f x := by
  ext x; /-> x : ℝ  ⊢ D c f x = c * D 1 f x -/ simpa using D_dir_smul c 1 f x

theorem D_line (hf : Sm f) (x v : X) : D 1 (fun t : ℝ => f (x + t • v)) = fun t => D v f (x + t • v) :=
  D_of_has (hf.hasLine x v)

theorem Sm.line (hf : Sm f) (x v : X) : Sm fun t : ℝ => f (x + t • v) := by
  refine ⟨fun n => ?_⟩
  --> n : ℕ  ⊢ SmN n fun t => f (x + t • v)
  induction n generalizing f with
  --> ⊢ SmN 0 fun t => f (x + t • v)
  | zero => show EG _; /-> ⊢ EG fun t => f (x + t • v) -/ fp
  | succ n ih =>
    --> ih : ∀ {f : X → ℝ}, Sm f → SmN n fun t => f (x + t • v)  ⊢ SmN (n + 1) fun t => f (x + t • v)
    refine ⟨by fp, fun t => (hf.hasLine x v t).differentiableAt, fun c => ?_⟩
    --> c : ℝ  ⊢ SmN n (D c fun t => f (x + t • v))
    rw [D_real, D_line hf]
    --> ⊢ SmN n fun x_1 => c * (fun t => D v f (x + t • v)) x_1
    exact (SmN.const c).mul (ih (hf.d v))

theorem Pot.line (hf : Pot f) (x v : X) : Pot fun t : ℝ => f (x + t • v) := ⟨by fp, hf.sm.line x v⟩

/-- The mean value inequality. -/
theorem le_of_deriv {f g : ℝ → ℝ} {a b : ℝ} (hab : a ≤ b) (hc : Continuous f)
    (h : ∀ x, a < x → x < b → HasDerivAt f (g x) x) (k : ∀ x, a < x → x < b → 0 ≤ g x) : f a ≤ f b := by
  rcases hab.eq_or_lt with rfl | hab
  --> hab : a ≤ a;  h : ∀ (x : ℝ), a < x → x < a → HasDerivAt f (g x) x
  --> k : ∀ (x : ℝ), a < x → x < a → 0 ≤ g x  ⊢ f a ≤ f a
  · rfl
  --> hab : a < b
  obtain ⟨c, hc, e⟩ := exists_hasDerivAt_eq_slope f g hab hc.continuousOn fun x hx => h x hx.1 hx.2
  --> c : ℝ;  hc : c ∈ Set.Ioo a b;  e : g c = (f b - f a) / (b - a)
  have := k c hc.1 hc.2
  --> this : 0 ≤ g c
  rw [e, le_div_iff₀ (by linarith)] at this
  --> this : 0 * (b - a) ≤ f b - f a
  linarith

theorem le_of_deriv' {f g : ℝ → ℝ} {a b : ℝ} (hab : a ≤ b)
    (h : ∀ x, HasDerivAt f (g x) x) (k : ∀ x, a < x → x < b → 0 ≤ g x) : f a ≤ f b :=
  le_of_deriv hab (continuous_iff_continuousAt.2 fun x => (h x).continuousAt) (fun x _ _ => h x) k

theorem Sm.lip {f : ℝ → ℝ} (hf : Sm f) {C : ℝ} (h : ∀ x, |D 1 f x| ≤ C) (x y : ℝ) :
    |f y - f x| ≤ C * |y - x| :=
  convex_univ.norm_image_sub_le_of_norm_deriv_le (fun x _ => hf.diff x) (fun x _ => h x) trivial trivial

/-- A convex function is above its tangents. -/
theorem Sm.tangent (hf : Sm f) (v : X) (h : ∀ x, 0 ≤ D v (D v f) x) (x : X) : f x + D v f x ≤ f (x + v) := by
  have := le_of_deriv' zero_le_one (fun t => (hf.hasLine x v t).fun_sub (hasDerivAt_mul_const (D v f x)))
    fun t ht _ => by simpa using le_of_deriv' ht.le ((hf.d v).hasLine x v) fun _ _ _ => h _
  --> this : f (x + 0 • v) - 0 * D v f x ≤ f (x + 1 • v) - 1 * D v f x
  simp at this
  --> this : f x ≤ f (x + v) - D v f x
  linarith

end SG

end
end

section -- B.Step

/-! Averaging operators, and one step of a cascade. -/
noncomputable section
namespace SG
open Real MeasureTheory

section
variable {X Y : Type*} [NormedAddCommGroup X]

structure IsKer (A : (X → ℝ) → Y → ℝ) : Prop where
  add : ∀ {f g}, EG f → EG g → A (fun x => f x + g x) = fun y => A f y + A g y
  mul : ∀ c f, A (fun x => c * f x) = fun y => c * A f y
  const : ∀ c, A (fun _ => c) = fun _ => c
  nonneg : ∀ {f}, (∀ x, 0 ≤ f x) → ∀ y, 0 ≤ A f y

namespace IsKer
variable {A : (X → ℝ) → Y → ℝ} (h : IsKer A) {f g : X → ℝ}
include h

theorem mul_const (c : ℝ) (f) : A (fun x => f x * c) = fun y => A f y * c := by
  simp only [mul_comm _ c, h.mul]
theorem div_const (c : ℝ) (f) : A (fun x => f x / c) = fun y => A f y / c := h.mul_const _ _
theorem neg (f) : A (fun x => -f x) = fun y => -A f y := by simpa using h.mul (-1) f
theorem sub (hf : EG f) (hg : EG g) : A (fun x => f x - g x) = fun y => A f y - A g y := by
  simp only [sub_eq_add_neg, h.add hf hg.neg, h.neg]
theorem sum {ι : Type} (s : Finset ι) {f : ι → X → ℝ} (hf : ∀ i, EG (f i)) :
    A (fun x => ∑ i ∈ s, f i x) = fun y => ∑ i ∈ s, A (f i) y := by
  induction s using Finset.cons_induction with
  --> ⊢ (A fun x => ∑ i ∈ ∅, f i x) = fun y => ∑ i ∈ ∅, A (f i) y
  | empty => exact h.const 0
  --> a : ι;  h✝ : a ∉ s;  ih : (A fun x => ∑ i ∈ s, f i x) = fun y => ∑ i ∈ s, A (f i) y
  --> ⊢ (A fun x => ∑ i ∈ Finset.cons a s h✝, f i x) = fun y => ∑ i ∈ Finset.cons a s h✝, A (f i) y
  | cons a s _ ih => simp only [Finset.sum_cons, h.add (hf a) (.sum s hf), ih]

theorem mono (k : ∀ x, f x ≤ g x) (y : Y) (hf : EG f := by fp) (hg : EG g := by fp) : A f y ≤ A g y := by
  simpa [h.sub hg hf] using h.nonneg (fun x => sub_nonneg.2 (k x)) y

theorem abs_le (k : ∀ x, |f x| ≤ g x) (y : Y) (hf : EG f := by fp) (hg : EG g := by fp) :
    |A f y| ≤ A g y :=
  _root_.abs_le.2 ⟨by simpa [h.neg] using h.mono (fun x => (_root_.abs_le.1 (k x)).1) y,
    h.mono (fun x => (_root_.abs_le.1 (k x)).2) y⟩

end IsKer

/-- Expands by linearity. -/
macro "lin " h:term:max loc:(Lean.Parser.Tactic.location)? : tactic =>
  `(tactic| simp (disch := fp) only [IsKer.add $h, IsKer.sub $h, IsKer.mul $h, IsKer.mul_const $h,
    IsKer.div_const $h, IsKer.neg $h, IsKer.const $h, IsKer.sum $h] $[$loc]?)

theorem exp_slope {a b : ℝ} (ha : 0 < a) (hab : a ≤ b) (w : ℝ) :
    b * (exp (a * w) - 1) ≤ a * (exp (b * w) - 1) := by
  have t (y : ℝ) : (y - a * w + 1) * exp (a * w) ≤ exp y := by
    rw [← le_div_iff₀ (exp_pos _), ← exp_sub]; /-> ⊢ y - a * w + 1 ≤ rexp (y - a * w) -/ exact add_one_le_exp _
  have h0 := mul_le_mul_of_nonneg_left (t 0) (sub_nonneg.2 hab)
  --> h0 : (b - a) * ((0 - a * w + 1) * rexp (a * w)) ≤ (b - a) * rexp 0
  rw [exp_zero] at h0
  --> h0 : (b - a) * ((0 - a * w + 1) * rexp (a * w)) ≤ (b - a) * 1
  linear_combination h0 + a * t (b * w)

namespace IsKer
variable {A : (X → ℝ) → Y → ℝ} (h : IsKer A) {f g : X → ℝ} {a b U : ℝ} {y : Y}
include h

theorem sq_le (hf : EG f) (y : Y) : A f y ^ 2 ≤ A (fun x => f x ^ 2) y := by
  have := h.mono (fun x => two_mul_le_add_sq (f x) (A f y)) y
  --> this : A (fun x => 2 * f x * A f y) y ≤ A (fun x => f x ^ 2 + A f y ^ 2) y
  lin h at this
  --> this : 2 * A f y * A f y ≤ A (fun x => f x ^ 2) y + A f y ^ 2
  linarith

theorem jensen (hf : LG f) (ha : 0 < a) (k : A (fun x => exp (a * f x)) y ≤ exp (a * U)) : A f y ≤ U := by
  have := h.mono (fun x => add_one_le_exp (a * f x - a * U)) y
  --> this : A (fun x => a * f x - a * U + 1) y ≤ A (fun x => rexp (a * f x - a * U)) y
  simp only [exp_sub] at this
  --> this : A (fun x => a * f x - a * U + 1) y ≤ A (fun x => rexp (a * f x) / rexp (a * U)) y
  lin h at this
  --> this : a * A f y - a * U + 1 ≤ A (fun x => rexp (a * f x)) y / rexp (a * U)
  nlinarith [(div_le_one (exp_pos _)).2 k]

theorem slope (hf : LG f) (ha : 0 < a) (hab : a ≤ b) (U y) :
    b * (A (fun x => exp (a * f x)) y / exp (a * U) - 1) ≤
      a * (A (fun x => exp (b * f x)) y / exp (b * U) - 1) := by
  have := h.mono (fun x => exp_slope ha hab (f x - U)) y
  --> this : A (fun x => b * (rexp (a * (f x - U)) - 1)) y ≤ A (fun x => a * (rexp (b * (f x - U)) - 1)) y
  simp only [mul_sub _ _ U, exp_sub] at this
  --> this : A (fun x => b * (rexp (a * f x) / rexp (a * U) - 1)) y ≤ A (fun x => a * (rexp (b * f x) / rexp (b * U) - 1)) y
  lin h at this
  --> this : b * (A (fun x => rexp (a * f x)) y / rexp (a * U) - 1) ≤ a * (A (fun x => rexp (b * f x)) y / rexp (b * U) - 1)
  exact this

theorem jensen_le (hf : LG f) (ha : 0 < a) (hab : a ≤ b) (k : A (fun x => exp (b * f x)) y ≤ exp (b * U)) :
    A (fun x => exp (a * f x)) y ≤ exp (a * U) := by
  rw [← div_le_one (exp_pos _)] at k ⊢
  --> k : A (fun x => rexp (b * f x)) y / rexp (b * U) ≤ 1
  --> ⊢ A (fun x => rexp (a * f x)) y / rexp (a * U) ≤ 1
  nlinarith [h.slope hf ha hab U y]

theorem jensen_ge (hf : LG f) (ha : 0 < a) (hab : a ≤ b) (k : exp (a * U) ≤ A (fun x => exp (a * f x)) y) :
    exp (b * U) ≤ A (fun x => exp (b * f x)) y := by
  rw [← one_le_div (exp_pos _)] at k ⊢
  --> k : 1 ≤ A (fun x => rexp (a * f x)) y / rexp (a * U)
  --> ⊢ 1 ≤ A (fun x => rexp (b * f x)) y / rexp (b * U)
  nlinarith [h.slope hf ha hab U y]

end IsKer
end

variable {V : Type*} [NormedAddCommGroup V] [NormedSpace ℝ V] [FiniteDimensional ℝ V]
  [MeasurableSpace V] [BorelSpace V]

/-- A random vector with all exponential moments. -/
structure Noise (V : Type*) [NormedAddCommGroup V] [MeasurableSpace V] where
  μ : Measure V
  A : V → V
  prob : IsProbabilityMeasure μ
  int : ∀ {g : V → ℝ}, EG g → Integrable g μ
  lg : LG A

instance Noise.isProb (N : Noise V) : IsProbabilityMeasure N.μ := N.prob

def Noise.go (N : Noise V) (H z : V) : V := H + N.A z

@[fun_prop] theorem LG.go (N : Noise V) (H : V) : LG (N.go H) := (LG.const H).add N.lg

theorem Noise.go_le (N : Noise V) (R : ℝ) : ∃ C, ∀ H z, ‖H‖ < R → ‖N.go H z‖ ≤ C * (1 + ‖z‖) := by
  obtain ⟨C, hC, h⟩ := N.lg.bd
  --> C : ℝ;  hC : 0 ≤ C;  h : ∀ (x : V), ‖N.A x‖ ≤ C * (1 + ‖x‖)
  refine ⟨R + C, fun H z k => (norm_add_le _ _).trans ?_⟩
  --> H z : V;  k : ‖H‖ < R  ⊢ ‖H‖ + ‖N.A z‖ ≤ (R + C) * (1 + ‖z‖)
  nlinarith [h z, norm_nonneg H, norm_nonneg z]

def P (N : Noise V) (O : V → ℝ) (H : V) : ℝ := ∫ z, O (N.go H z) ∂N.μ

def T (N : Noise V) (m : ℝ) (f : V → ℝ) (H : V) : ℝ := log (P N (fun x => exp (m * f x)) H) / m

def Qz (N : Noise V) (m : ℝ) (f g : V → ℝ) (H : V) : ℝ :=
  (∫ z, g z * exp (m * f (N.go H z)) ∂N.μ) / P N (fun x => exp (m * f x)) H

def Q (N : Noise V) (m : ℝ) (f O : V → ℝ) (H : V) : ℝ :=
  P N (fun x => O x * exp (m * f x)) H / P N (fun x => exp (m * f x)) H

variable (N : Noise V) {m β : ℝ} {f g O : V → ℝ}

theorem Qz_go (H : V) : Qz N m f (fun z => O (N.go H z)) H = Q N m f O H := rfl

theorem P_ker : IsKer (P N) where
  add hf hg := funext fun H => integral_add (N.int (by fp)) (N.int (by fp))
  mul c f := funext fun H => integral_const_mul _ _
  const c := by ext; /-> x✝ : V  ⊢ P N (fun x => c) x✝ = c -/ simp [P]
  nonneg h H := integral_nonneg fun z => h _

theorem P_pos (hO : EG O) (h : ∀ x, 0 < O x) (H : V) : 0 < P N O H := by
  have : Integrable (fun z => O (N.go H z)) N.μ := N.int (by fp)
  simpa [P, exp_log (h _)] using integral_exp_pos (μ := N.μ) (f := fun z => log (O (N.go H z)))
    (by simpa [exp_log (h _)])

theorem P_exp_pos (hf : LG f) (H : V) : 0 < P N (fun x => exp (f x)) H :=
  P_pos N (by fp) (fun _ => exp_pos _) H

theorem Qz_ker (m : ℝ) (hf : LG f) : IsKer (Qz N m f) where
  add h k := by
    --> ⊢ (Qz N m f fun x => f✝ x + g✝ x) = fun y => Qz N m f f✝ y + Qz N m f g✝ y
    ext H; simp only [Qz, add_mul]; /-> H : V  ⊢ (∫ (z : V), f✝ z * rexp (m * f (N.go H z)) + g✝ z * rexp (m * f (N.go H z)) ∂N.μ) / P N (fun x => rexp (m * f x)) H = (∫ (z : V), f✝ z * rexp (m * f (N.go H z)) ∂N.μ) / P N (fun x => rexp (m * f x)) H + (∫ (z : V), g✝ z * rexp (m * f (N.go H z)) ∂N.μ) / P N (fun x => rexp (m * f x)) H -/ rw [integral_add (N.int (by fp)) (N.int (by fp)), add_div]
  mul c g := by ext H; /-> H : V  ⊢ Qz N m f (fun x => c * g x) H = c * Qz N m f g H -/ simp only [Qz, mul_assoc, integral_const_mul, mul_div_assoc]
  const c := by
    --> ⊢ (Qz N m f fun x => c) = fun x => c
    ext H; simp only [Qz, integral_const_mul]; /-> H : V  ⊢ (c * ∫ (a : V), rexp (m * f (N.go H a)) ∂N.μ) / P N (fun x => rexp (m * f x)) H = c -/ exact mul_div_cancel_right₀ _ (P_exp_pos N (hf.const_mul m) H).ne'
  nonneg h H := div_nonneg (integral_nonneg fun z => mul_nonneg (h _) (exp_nonneg _)) (P_exp_pos N (by fp) H).le

theorem Q_ker (m : ℝ) (hf : LG f) : IsKer (Q N m f) where
  add h k := funext fun H => congrFun ((Qz_ker N m hf).add (h.comp (.go N H)) (k.comp (.go N H))) H
  mul c _ := funext fun H => congrFun ((Qz_ker N m hf).mul c _) H
  const := (Qz_ker N m hf).const
  nonneg h H := (Qz_ker N m hf).nonneg (fun _ => h _) H

theorem near_norm (H : V) : ∀ᶠ x in nhds H, ‖x‖ < ‖H‖ + 1 :=
  continuous_norm.continuousAt.eventually_lt continuousAt_const (by simp)

theorem EG.cont_P (hO : EG O) : Continuous (P N O) := by
  refine continuous_iff_continuousAt.2 fun H => ?_
  --> H : V  ⊢ ContinuousAt (P N O) H
  obtain ⟨C, hC⟩ := N.go_le (‖H‖ + 1)
  --> C : ℝ;  hC : ∀ (H_1 z : V), ‖H_1‖ < ‖H‖ + 1 → ‖N.go H_1 z‖ ≤ C * (1 + ‖z‖)
  obtain ⟨g, hg, k⟩ := hO.dom (X := V) C
  --> g : V → ℝ;  hg : EG g;  k : ∀ (z y : V), ‖y‖ ≤ C * (1 + ‖z‖) → |O y| ≤ g z
  exact continuousAt_of_dominated (.of_forall fun x => (N.int (by fp)).1)
    ((near_norm H).mono fun x hx => .of_forall fun z => k _ _ (hC x z hx)) (N.int hg)
    (.of_forall fun z => (hO.1.comp (continuous_add_const _)).continuousAt)

theorem LG.log_P (hf : LG f) : LG fun H => log (P N (fun x => exp (f x)) H) := by
  obtain ⟨C, hC, h⟩ := hf.bd
  --> C : ℝ;  hC : 0 ≤ C;  h : ∀ (x : V), ‖f x‖ ≤ C * (1 + ‖x‖)
  have k (c : ℝ) (H : V) : ∫ z, exp (c * (1 + ‖H‖)) * exp (c * ‖N.go 0 z‖) ∂N.μ =
      exp (c * (1 + ‖H‖) + log (P N (fun x => exp (c * ‖x‖)) 0)) := by
    rw [exp_add, exp_log (P_exp_pos N (by fp) _), integral_const_mul, P]
  have b (H z) : |f (N.go H z)| ≤ C * (1 + (‖H‖ + ‖N.go 0 z‖)) := by
    grw [← norm_eq_abs, h, Noise.go, norm_add_le, Noise.go, zero_add]
  obtain ⟨B, hB, l⟩ := LG.bd (f := fun H : V => |C * (1 + ‖H‖) + log (P N (fun x => exp (C * ‖x‖)) 0)| +
    |-C * (1 + ‖H‖) + log (P N (fun x => exp (-C * ‖x‖)) 0)|) (by fp)
  --> B : ℝ;  hB : 0 ≤ B
  --> l : ∀ (x : V), ‖|C * (1 + ‖x‖) + log (P N (fun x => rexp (C * ‖x‖)) 0)| + |-C * (1 + ‖x‖) + log (P N (fun x => rexp (-C * ‖x‖)) 0)|‖ ≤ B * (1 + ‖x‖)
  refine ⟨(EG.cont_P N (by fp)).log fun H => (P_exp_pos N hf H).ne', B, hB, fun H => le_trans ?_ (l H)⟩
  --> H : V
  --> ⊢ ‖log (P N (fun x => rexp (f x)) H)‖ ≤ ‖|C * (1 + ‖H‖) + log (P N (fun x => rexp (C * ‖x‖)) 0)| + |-C * (1 + ‖H‖) + log (P N (fun x => rexp (-C * ‖x‖)) 0)|‖
  refine le_trans ?_ (le_abs_self _)
  --> ⊢ ‖log (P N (fun x => rexp (f x)) H)‖ ≤ …
  rw [add_comm]
  --> ⊢ ‖log (P N (fun x => rexp (f x)) H)‖ ≤ … + |C * (1 + ‖H‖) + log (P N (fun x => rexp (C * ‖x‖)) 0)|
  refine (abs_le_max_abs_abs ?_ ?_).trans (max_le_add_of_nonneg (abs_nonneg _) (abs_nonneg _))
  --> ⊢ -C * (1 + ‖H‖) + log (P N (fun x => rexp (-C * ‖x‖)) 0) ≤ log (P N (fun x => rexp (f x)) H)
  · rw [le_log_iff_exp_le (P_exp_pos N hf H), ← k]
    --> ⊢ ∫ (z : V), rexp (-C * (1 + ‖H‖)) * rexp (-C * ‖N.go 0 z‖) ∂N.μ ≤ P N (fun x => rexp (f x)) H
    refine integral_mono (N.int (by fp)) (N.int (by fp)) fun z => ?_
    --> z : V  ⊢ rexp (-C * (1 + ‖H‖)) * rexp (-C * ‖N.go 0 z‖) ≤ (fun x => rexp (f x)) (N.go H z)
    simp only [← exp_add, exp_le_exp]; /-> ⊢ -C * (1 + ‖H‖) + -C * ‖N.go 0 z‖ ≤ f (N.go H z) -/ linarith [abs_le.1 (b H z)]
  --> ⊢ log (P N (fun x => rexp (f x)) H) ≤ C * (1 + ‖H‖) + log (P N (fun x => rexp (C * ‖x‖)) 0)
  · rw [log_le_iff_le_exp (P_exp_pos N hf H), ← k]
    --> ⊢ P N (fun x => rexp (f x)) H ≤ ∫ (z : V), rexp (C * (1 + ‖H‖)) * rexp (C * ‖N.go 0 z‖) ∂N.μ
    refine integral_mono (N.int (by fp)) (N.int (by fp)) fun z => ?_
    --> z : V  ⊢ (fun x => rexp (f x)) (N.go H z) ≤ rexp (C * (1 + ‖H‖)) * rexp (C * ‖N.go 0 z‖)
    simp only [← exp_add, exp_le_exp]; /-> ⊢ f (N.go H z) ≤ C * (1 + ‖H‖) + C * ‖N.go 0 z‖ -/ linarith [abs_le.1 (b H z)]

@[fun_prop] theorem EG.p (hO : EG O) : EG (P N O) := by
  obtain ⟨C, hC, h⟩ := hO.bd
  --> C : ℝ;  hC : 0 ≤ C;  h : ∀ (x : V), |O x| ≤ rexp (C * (1 + ‖x‖))
  have l : LG fun x : V => C * (1 + ‖x‖) := by fp
  refine (EG.rexp (l.log_P N)).of_le (hO.cont_P N) fun H => ?_
  --> H : V  ⊢ |P N O H| ≤ rexp (log (P N (fun x => rexp (C * (1 + ‖x‖))) H))
  rw [exp_log (P_exp_pos N l H)]
  --> ⊢ |P N O H| ≤ P N (fun x => rexp (C * (1 + ‖x‖))) H
  exact (P_ker N).abs_le h H

theorem Sm.fderiv (hO : Sm O) : EG fun x => ‖fderiv ℝ O x‖ := by
  have := Module.Free.of_divisionRing ℝ V
  --> this : Module.Free ℝ V
  let b := Module.finBasis ℝ V
  obtain ⟨C, -, h⟩ := b.exists_opNorm_le (F := ℝ)
  --> C : ℝ
  --> h : ∀ {u : V →L[ℝ] ℝ} {M : ℝ}, 0 ≤ M → (∀ (i : Fin (Module.finrank ℝ V)), ‖u (b i)‖ ≤ M) → ‖u‖ ≤ C * M
  refine EG.of_le (g := fun x => C * ∑ i, |D (b i) O x|) (by fp)
    (continuous_clm_apply.2 fun v => (hO.d v).eg.1).norm fun x => ?_
  --> x : V  ⊢ |‖_root_.fderiv ℝ O x‖| ≤ C * ∑ i, |D (b i) O x|
  rw [abs_norm]
  --> ⊢ ‖_root_.fderiv ℝ O x‖ ≤ C * ∑ i, |D (b i) O x|
  exact h (by positivity) fun i => Finset.single_le_sum (f := fun i => |D (b i) O x|) (by simp) (by simp)

theorem Sm.diff_P (hO : Sm O) (H : V) : DifferentiableAt ℝ (P N O) H ∧ ∀ v, D v (P N O) H = P N (D v O) H := by
  obtain ⟨C, hC⟩ := N.go_le (‖H‖ + 1)
  --> C : ℝ;  hC : ∀ (H_1 z : V), ‖H_1‖ < ‖H‖ + 1 → ‖N.go H_1 z‖ ≤ C * (1 + ‖z‖)
  obtain ⟨g, hg, k⟩ := hO.fderiv.dom (X := V) C
  --> g : V → ℝ;  hg : EG g;  k : ∀ (z y : V), ‖y‖ ≤ C * (1 + ‖z‖) → |‖_root_.fderiv ℝ O y‖| ≤ g z
  have hm : AEStronglyMeasurable (fun z => _root_.fderiv ℝ O (N.go H z)) N.μ :=
    ((continuous_clm_apply.2 fun v => (hO.d v).eg.1).comp (LG.go N H).1).aestronglyMeasurable
  have : HasFDerivAt (P N O) _ H := hasFDerivAt_integral_of_dominated_of_fderiv_le
    (F' := fun H z => _root_.fderiv ℝ O (N.go H z)) (near_norm H) (.of_forall fun x => (N.int (by fp)).1)
    (N.int (by fp)) hm (.of_forall fun z x hx => (le_abs_self _).trans (k _ _ (hC x z hx))) (N.int hg)
    (.of_forall fun z x _ => (hasFDerivAt_comp_add_right _).2 (hO.diff _).hasFDerivAt)
  --> this : HasFDerivAt (P N O) (∫ (a : V), _root_.fderiv ℝ O (N.go H a) ∂N.μ) H
  refine ⟨this.differentiableAt, fun v => ?_⟩
  --> v : V
  rw [D, this.fderiv]
  --> ⊢ (∫ (a : V), _root_.fderiv ℝ O (N.go H a) ∂N.μ) v = P N (D v O) H
  exact ContinuousLinearMap.integral_apply ((integrable_norm_iff hm).1 (N.int (hO.fderiv.comp (.go N H)))) v

theorem D_P (hO : Sm O) (v : V) : D v (P N O) = P N (D v O) := funext fun H => (hO.diff_P N H).2 v

@[fun_prop] theorem Sm.p (hO : Sm O) : Sm (P N O) := by
  refine ⟨fun n => ?_⟩
  --> n : ℕ  ⊢ SmN n (P N O)
  induction n generalizing O with
  --> ⊢ SmN 0 (P N O)
  | zero => exact hO.eg.p N
  --> ih : ∀ {O : V → ℝ}, Sm O → SmN n (P N O)  ⊢ SmN (n + 1) (P N O)
  | succ n ih => exact ⟨hO.eg.p N, fun H => (hO.diff_P N H).1, fun v => D_P N hO v ▸ ih (hO.d v)⟩

theorem Pot.log_P (hf : Pot f) : Sm fun H => log (P N (fun x => exp (f x)) H) :=
  .of_exp (hf.lg.log_P N) (by simp only [exp_log (P_exp_pos N hf.lg _)]; /-> ⊢ Sm fun x => P N (fun x => rexp (f x)) x -/ fp)

theorem Pot.const_mul (hf : Pot f) (c : ℝ) : Pot fun x => c * f x := ⟨by fp, by fp⟩

@[fun_prop] theorem LG.t (m : ℝ) (hf : LG f) : LG (T N m f) := ((hf.const_mul m).log_P N).div_const m

@[fun_prop] theorem Pot.t (m : ℝ) (hf : Pot f) : Pot (T N m f) :=
  ⟨hf.lg.t N m, ((hf.const_mul m).log_P N).div_const m⟩

theorem Q_eq (hf : LG f) : Q N m f O =
    fun H => P N (fun x => O x * exp (m * f x)) H * exp (-log (P N (fun x => exp (m * f x)) H)) := by
  ext H; rw [exp_neg, exp_log (P_exp_pos N (by fp) H)]; /-> H : V  ⊢ Q N m f O H = P N (fun x => O x * rexp (m * f x)) H * (P N (fun x => rexp (m * f x)) H)⁻¹ -/ rfl

@[fun_prop] theorem EG.q (m : ℝ) (hf : LG f) (hO : EG O) : EG (Q N m f O) := by
  rw [Q_eq N hf]; /-> ⊢ EG fun H => P N (fun x => O x * rexp (m * f x)) H * rexp (-log (P N (fun x => rexp (m * f x)) H)) -/ exact .mul (by fp) (.rexp ((hf.const_mul m).log_P N).neg)

@[fun_prop] theorem Sm.q (m : ℝ) (hf : Pot f) (hO : Sm O) : Sm (Q N m f O) := by
  rw [Q_eq N hf.lg]; /-> ⊢ Sm fun H => P N (fun x => O x * rexp (m * f x)) H * rexp (-log (P N (fun x => rexp (m * f x)) H)) -/ exact .mul (by fp) (.rexp ((hf.lg.const_mul m).log_P N).neg ((hf.const_mul m).log_P N).neg)

theorem exp_T (hm : m ≠ 0) (hf : LG f) (H : V) : exp (m * T N m f H) = P N (fun x => exp (m * f x)) H := by
  rw [T, mul_div_cancel₀ _ hm, exp_log (P_exp_pos N (by fp) H)]

theorem Q_mul (hf : LG f) (H : V) :
    Q N m f O H * P N (fun x => exp (m * f x)) H = P N (fun x => O x * exp (m * f x)) H :=
  div_mul_cancel₀ _ (P_exp_pos N (by fp) H).ne'

theorem D_T (hm : m ≠ 0) (hf : Pot f) (v : V) : D v (T N m f) = Q N m f (D v f) := by
  ext H
  --> H : V  ⊢ D v (T N m f) H = Q N m f (D v f) H
  have := congrArg (D v · H) (funext (exp_T N hm hf.lg))
  --> this : D v (fun x => rexp (m * T N m f x)) H = D v (P N fun x => rexp (m * f x)) H
  simp (disch := fp) only [D_exp, D_mul, D_const, D_P, zero_mul, zero_add, mul_assoc, (P_ker N).mul] at this
  --> this : m * (D v (T N m f) H * rexp (m * T N m f H)) = m * P N (fun x => D v f x * rexp (m * f x)) H
  rw [Q, ← mul_left_cancel₀ hm this, ← exp_T N hm hf.lg]
  --> ⊢ D v (T N m f) H = D v (T N m f) H * rexp (m * T N m f H) / rexp (m * T N m f H)
  simp

theorem D_Q (hf : Pot f) (hO : Sm O) (v : V) : D v (Q N m f O) =
    fun H => Q N m f (D v O) H + m * (Q N m f (fun x => O x * D v f x) H - Q N m f O H * Q N m f (D v f) H) := by
  ext H
  --> H : V  ⊢ D v (Q N m f O) H = …
  have := congrArg (D v · H) (funext (Q_mul N (m := m) (O := O) hf.lg))
  --> this : D v (fun x => Q N m f O x * P N (fun x => rexp (m * f x)) x) H = D v (P N fun x => O x * rexp (m * f x)) H
  simp (disch := fp) only [D_exp, D_mul, D_const, D_P, zero_mul, zero_add, mul_assoc m, (P_ker N).mul,
    (P_ker N).add, mul_left_comm (O _) m] at this
  --> this : D v (Q N m f O) H * P N (fun x => rexp (m * f x)) H + Q N m f O H * (m * P N (fun x => D v f x * rexp (m * f x)) H) = P N (fun x => D v O x * rexp (m * f x)) H + m * P N (fun x => O x * (D v f x * rexp (m * f x))) H
  simp only [← mul_assoc, ← Q_mul N hf.lg] at this
  --> this : … + Q N m f O H * m * Q N m f (D v f) H * P N (fun x => rexp (m * f x)) H = Q N m f (D v O) H * P N (fun x => rexp (m * f x)) H + m * Q N m f (fun x => O x * D v f x) H * P N (fun x => rexp (m * f x)) H
  apply mul_right_cancel₀ (P_exp_pos N (hf.lg.const_mul m) H).ne'
  --> ⊢ D v (Q N m f O) H * P N (fun x => rexp (m * f x)) H = (Q N m f (D v O) H + …) * P N (fun x => rexp (m * f x)) H
  linear_combination this

/-- Computes derivatives. -/
macro "der " "[" ts:Lean.Parser.Tactic.simpLemma,* "]" loc:(Lean.Parser.Tactic.location)? : tactic =>
  `(tactic| simp (disch := first | with_reducible assumption | fp) only [D_const, D_add, D_sub, D_mul, D_neg, D_exp, D_sq,
    D_div_const, D_sum, D_P, D_T, D_Q, D_id, D_apply, zero_mul, mul_zero, zero_add, add_zero, sub_zero, $ts,*] $[$loc]?)

theorem D2_T (hm : m ≠ 0) (hf : Pot f) (v H : V) : D v (D v (T N m f)) H =
    Q N m f (D v (D v f)) H + m * (Q N m f (fun x => D v f x ^ 2) H - Q N m f (D v f) H ^ 2) := by
  der [sq]

/-- The generator of a step. -/
def Gen (m : ℝ) (v : V) (f : V → ℝ) (x : V) : ℝ := D v (D v f) x + m * D v f x ^ 2

@[fun_prop] theorem Sm.gen (m : ℝ) (v : V) (hf : Sm f) : Sm (Gen m v f) := by unfold Gen; /-> ⊢ Sm fun x => D v (D v f) x + m * D v f x ^ 2 -/ fp
@[fun_prop] theorem Sm.eg_gen (m : ℝ) (v : V) (hf : Sm f) : EG (Gen m v f) := (hf.gen m v).eg

theorem Q_Gen (hm : m ≠ 0) (hf : Pot f) (v : V) : Q N m f (Gen m v f) = Gen m v (T N m f) := by
  ext H
  --> H : V  ⊢ Q N m f (Gen m v f) H = Gen m v (T N m f) H
  unfold Gen
  --> ⊢ Q N m f (fun x => D v (D v f) x + m * D v f x ^ 2) H = D v (D v (T N m f)) H + m * D v (T N m f) H ^ 2
  lin (Q_ker N m hf.lg)
  --> ⊢ Q N m f (D v (D v f)) H + m * Q N m f (fun x => D v f x ^ 2) H = …
  rw [D2_T N hm hf, D_T N hm hf]
  --> ⊢ … = Q N m f (D v (D v f)) H + m * (Q N m f (fun x => D v f x ^ 2) H - Q N m f (D v f) H ^ 2) + m * Q N m f (D v f) H ^ 2
  ring

theorem Q_D2_le (hm : 0 < m) (hf : Pot f) (v H : V) : Q N m f (D v (D v f)) H ≤ D v (D v (T N m f)) H := by
  rw [D2_T N hm.ne' hf]
  --> ⊢ Q N m f (D v (D v f)) H ≤ Q N m f (D v (D v f)) H + m * (Q N m f (fun x => D v f x ^ 2) H - Q N m f (D v f) H ^ 2)
  nlinarith [(Q_ker N m hf.lg).sq_le (hf.sm.eg_d v) H]

theorem Qz_exp (N' : Noise V) (e : N'.μ = N.μ) (hm : m ≠ 0) (hf : LG f) (hg : LG g) (H H' : V) :
    Qz N m f (fun z => exp (m * (g (N'.go H' z) - f (N.go H z)))) H = exp (m * (T N' m g H' - T N m f H)) := by
  simp [Qz, mul_sub, exp_sub, exp_T _ hm, hf, hg, P, e]

theorem Q_exp (hm : m ≠ 0) (hf : LG f) (hg : LG g) (H : V) :
    Q N m f (fun x => exp (m * (g x - f x))) H = exp (m * (T N m g H - T N m f H)) :=
  Qz_exp N N rfl hm hf hg H H

theorem T_mono {m' : ℝ} (hm : 0 < m) (hm' : m ≤ m') (hf : LG f) (hg : LG g) (h : ∀ x, f x ≤ g x) (H : V) :
    T N m f H ≤ T N m' g H := by
  have p := hm.trans_le hm'
  --> p : 0 < m'
  refine le_of_mul_le_mul_left (exp_le_exp.1 ?_) hm
  --> ⊢ rexp (m * T N m f H) ≤ rexp (m * T N m' g H)
  rw [exp_T N hm.ne' hf]
  --> ⊢ P N (fun x => rexp (m * f x)) H ≤ rexp (m * T N m' g H)
  refine (P_ker N).jensen_le hf hm hm' ?_
  --> ⊢ P N (fun x => rexp (m' * f x)) H ≤ rexp (m' * T N m' g H)
  rw [exp_T N p.ne' hg]
  --> ⊢ P N (fun x => rexp (m' * f x)) H ≤ P N (fun x => rexp (m' * g x)) H
  exact (P_ker N).mono (fun x => by grw [h x]) H

theorem T_add_const (hm : m ≠ 0) (hf : LG f) (c : ℝ) : T N m (fun x => f x + c) = fun H => T N m f H + c := by
  ext H
  --> H : V  ⊢ T N m (fun x => f x + c) H = T N m f H + c
  refine mul_left_cancel₀ hm (exp_injective ?_)
  --> ⊢ rexp (m * T N m (fun x => f x + c) H) = rexp (m * (T N m f H + c))
  rw [exp_T N hm (by fp)]
  --> ⊢ P N (fun x => rexp (m * (f x + c))) H = rexp (m * (T N m f H + c))
  simp only [mul_add, exp_add, exp_T N hm hf, (P_ker N).mul_const]

theorem T_sub_const (hm : m ≠ 0) (hf : LG f) (c : ℝ) : T N m (fun x => f x - c) = fun H => T N m f H - c :=
  T_add_const N hm hf (-c)

theorem Q_add_const (c : ℝ) : Q N m (fun x => f x + c) = Q N m f := by
  ext O H
  --> O : V → ℝ;  H : V  ⊢ Q N m (fun x => f x + c) O H = Q N m f O H
  simp only [Q, mul_add, exp_add, ← mul_assoc, (P_ker N).mul_const]
  --> ⊢ P N (fun x => O x * rexp (m * f x)) H * rexp (m * c) / (P N (fun x => rexp (m * f x)) H * rexp (m * c)) = P N (fun x => O x * rexp (m * f x)) H / P N (fun x => rexp (m * f x)) H
  exact mul_div_mul_right _ _ (exp_ne_zero _)

/-- The bounds on three derivatives in a direction that a cascade keeps. -/
structure Reg (β : ℝ) (v : V) (f : V → ℝ) : Prop where
  pos : 0 < β
  pot : Pot f
  two : ∀ x, D v (D v f) x + β * D v f x ^ 2 ≤ β
  three : ∀ x, |D v (D v (D v f)) x| + 3 / 2 * D v (D v f) x ^ 2 ≤ 7 * β * D v (D v f) x

namespace Reg
variable {v : V} (h : Reg β v f)
include h

theorem d2_nonneg (x) : 0 ≤ D v (D v f) x :=
  nonneg_of_mul_nonneg_right (le_trans (by positivity) (h.three x)) (by linarith [h.pos])
theorem d2 (x) : D v (D v f) x ≤ β := by nlinarith [h.two x, h.pos, sq_nonneg (D v f x)]
theorem sq1 (x) : D v f x ^ 2 ≤ 1 := by nlinarith [h.two x, h.pos, h.d2_nonneg x]
theorem d1 (x) : |D v f x| ≤ 1 := by simpa using h.sq1 x
theorem d3 (x) : |D v (D v (D v f)) x| ≤ 7 * β ^ 2 := by nlinarith [h.three x, h.pos, h.d2 x]

theorem line (H : V) : Reg β 1 fun t : ℝ => f (H + t • v) := by
  have hf := h.pot
  --> hf : Pot f
  refine ⟨h.pos, hf.line H v, fun t => ?_, fun t => ?_⟩ <;> simp (disch := fp) only [D_line]
  --> t : ℝ  ⊢ D v (D v f) (H + t • v) + β * D v f (H + t • v) ^ 2 ≤ β
  exacts [h.two _, h.three _]

theorem t (hm : 0 < m) (hβ : m ≤ β) : Reg β v (T N m f) := by
  have hf := h.pot
  --> hf : Pot f
  have hm0 := hm.ne'
  --> hm0 : m ≠ 0
  have A := Q_ker N m hf.lg
  --> A : IsKer (Q N m f)
  have var := A.sq_le (hf.sm.eg_d v)
  --> var : ∀ (y : V), Q N m f (D v f) y ^ 2 ≤ Q N m f (fun x => D v f x ^ 2) y
  have two (H) : D v (D v (T N m f)) H + β * D v (T N m f) H ^ 2 ≤ β := by
    have := A.mono h.two H
    --> this : Q N m f (fun x => D v (D v f) x + β * D v f x ^ 2) H ≤ Q N m f (fun x => β) H
    lin A at this
    --> this : Q N m f (D v (D v f)) H + β * Q N m f (fun x => D v f x ^ 2) H ≤ β
    rw [D2_T N hm0 hf, D_T N hm0 hf]
    --> ⊢ Q N m f (D v (D v f)) H + m * (Q N m f (fun x => D v f x ^ 2) H - Q N m f (D v f) H ^ 2) + β * Q N m f (D v f) H ^ 2 ≤ β
    nlinarith [var H]
  refine ⟨h.pos, by fp, two, fun H => ?_⟩
  --> H : V
  --> ⊢ |D v (D v (D v (T N m f))) H| + 3 / 2 * D v (D v (T N m f)) H ^ 2 ≤ 7 * β * D v (D v (T N m f)) H
  obtain ⟨M, hM⟩ : ∃ M, Q N m f (D v f) H = M := ⟨_, rfl⟩
  obtain ⟨B, hB⟩ : ∃ B, Q N m f (D v (D v f)) H = B := ⟨_, rfl⟩
  have M1 := A.abs_le h.d1 H
  --> M1 : |Q N m f (D v f) H| ≤ Q N m f (fun x => 1) H
  lin A at M1
  --> M1 : |Q N m f (D v f) H| ≤ 1
  rw [hM] at M1
  --> M1 : |M| ≤ 1
  have pt (a b c : ℝ) (h1 : |a| ≤ 1) (h3 : |c| + 3 / 2 * b ^ 2 ≤ 7 * β * b) :
      |c + 3 * m * (b * a - M * b - B * a + M * B) + m ^ 2 * (a * a * a - 3 * M * (a * a) + 3 * M ^ 2 * a - M ^ 3)| ≤
      (7 * β - 3 * B) * b + 3 / 2 * B ^ 2 + 7 / 2 * m ^ 2 * (a ^ 2 - 2 * M * a + M ^ 2) := by
    rw [abs_le] at h1 M1 ⊢
    --> M1 : -1 ≤ M ∧ M ≤ 1;  h1 : -1 ≤ a ∧ a ≤ 1
    --> ⊢ -((7 * β - 3 * B) * b + 3 / 2 * B ^ 2 + …) ≤ c + 3 * m * (b * a - M * b - B * a + M * B) + m ^ 2 * (a * a * a - 3 * M * (a * a) + 3 * M ^ 2 * a - M ^ 3) ∧ c + 3 * m * (b * a - M * b - B * a + M * B) + m ^ 2 * (a * a * a - 3 * M * (a * a) + 3 * M ^ 2 * a - M ^ 3) ≤ (7 * β - 3 * B) * b + 3 / 2 * B ^ 2 + 7 / 2 * m ^ 2 * (a ^ 2 - 2 * M * a + M ^ 2)
    have s := sq_nonneg (m * (a - M))
    --> s : 0 ≤ (m * (a - M)) ^ 2
    constructor
    --> ⊢ -((7 * β - 3 * B) * b + 3 / 2 * B ^ 2 + 7 / 2 * m ^ 2 * (a ^ 2 - 2 * M * a + M ^ 2)) ≤ c + 3 * m * (b * a - M * b - B * a + M * B) + m ^ 2 * (a * a * a - 3 * M * (a * a) + 3 * M ^ 2 * a - M ^ 3)
    · linarith [neg_abs_le c, sq_nonneg (b - B + m * (a - M)), mul_nonneg s (by linarith : 0 ≤ 2 + a - M)]
    --> ⊢ c + 3 * m * (b * a - M * b - B * a + M * B) + m ^ 2 * (a * a * a - 3 * M * (a * a) + 3 * M ^ 2 * a - M ^ 3) ≤ (7 * β - 3 * B) * b + 3 / 2 * B ^ 2 + 7 / 2 * m ^ 2 * (a ^ 2 - 2 * M * a + M ^ 2)
    · linarith [le_abs_self c, sq_nonneg (b - B - m * (a - M)), mul_nonneg s (by linarith : 0 ≤ 2 - a + M)]
  have k := A.abs_le (fun x => pt _ _ _ (h.d1 x) (h.three x)) H
  --> k : |Q N m f (fun x => D v (D v (D v f)) x + 3 * m * (D v (D v f) x * D v f x - M * D v (D v f) x - B * D v f x + M * B) + m ^ 2 * (D v f x * D v f x * D v f x - 3 * M * (D v f x * D v f x) + 3 * M ^ 2 * D v f x - M ^ 3)) H| ≤ Q N m f (fun x => (7 * β - 3 * B) * D v (D v f) x + 3 / 2 * B ^ 2 + 7 / 2 * m ^ 2 * (D v f x ^ 2 - 2 * M * D v f x + M ^ 2)) H
  lin A at k
  have k' : |D v (D v (D v (T N m f))) H| ≤ 7 * β * B - 3 / 2 * B ^ 2 + 7 / 2 * m * (D v (D v (T N m f)) H - B) := by
    have c (x) : D v f x * D v (D v f) x = D v (D v f) x * D v f x := mul_comm ..
    refine le_of_eq_of_le (congrArg _ ?_) (k.trans_eq ?_)
    --> ⊢ D v (D v (D v (T N m f))) H = Q N m f (D v (D v (D v f))) H + 3 * m * (Q N m f (fun x => D v (D v f) x * D v f x) H - M * Q N m f (D v (D v f)) H - B * Q N m f (D v f) H + M * B) + m ^ 2 * (Q N m f (fun x => D v f x * D v f x * D v f x) H - 3 * M * Q N m f (fun x => D v f x * D v f x) H + 3 * M ^ 2 * Q N m f (D v f) H - M ^ 3)
    · der [A.add, c, hM, hB]
      ring_nf
    --> ⊢ (7 * β - 3 * B) * Q N m f (D v (D v f)) H + 3 / 2 * B ^ 2 + 7 / 2 * m ^ 2 * (Q N m f (fun x => D v f x ^ 2) H - 2 * M * Q N m f (D v f) H + M ^ 2) = …
    · rw [D2_T N hm0 hf, hM, hB]; /-> ⊢ (7 * β - 3 * B) * B + 3 / 2 * B ^ 2 + 7 / 2 * m ^ 2 * (Q N m f (fun x => D v f x ^ 2) H - 2 * M * M + M ^ 2) = 7 * β * B - 3 / 2 * B ^ 2 + 7 / 2 * m * (B + m * (Q N m f (fun x => D v f x ^ 2) H - M ^ 2) - B) -/ ring
  have l := Q_D2_le N hm hf v H
  --> l : Q N m f (D v (D v f)) H ≤ D v (D v (T N m f)) H
  have u : D v (D v (T N m f)) H ≤ β := by nlinarith only [two H, h.pos, sq_nonneg (D v (T N m f) H)]
  rw [hB] at l
  --> l : B ≤ D v (D v (T N m f)) H
  nlinarith only [k', l, u, hβ, hm]

end Reg

end SG

end
end

section -- B.Gauss

/-! Gaussian noise: semigroup, integration by parts, heat equation. -/
noncomputable section
namespace SG
open Real MeasureTheory

theorem EG.int {g : ℝ → ℝ} (hg : EG g) : Integrable g std := by
  obtain ⟨C, -, h⟩ := hg.bd
  --> C : ℝ;  h : ∀ (x : ℝ), |g x| ≤ rexp (C * (1 + ‖x‖))
  refine ((int_exp_abs C).const_mul (exp C)).mono' hg.1.aestronglyMeasurable (.of_forall fun x => ?_)
  --> x : ℝ  ⊢ ‖g x‖ ≤ rexp C * rexp (C * |x|)
  simpa [mul_add, exp_add] using h x

def g1 (s : ℝ) : Noise ℝ := ⟨std, fun z => √s * z, inferInstance, EG.int, by fp⟩

theorem P_g1 (s : ℝ) (O : ℝ → ℝ) (x : ℝ) : P (g1 s) O x = ∫ z, O (x + √s * z) ∂std := rfl

theorem EG.int_dens {g : ℝ → ℝ} (hg : EG g) : Integrable fun z => dens z * g z := int_std_iff.1 hg.int

theorem EG.decay {g : ℝ → ℝ} (hg : EG g) : Filter.Tendsto (fun z => bell z * g z) .atTop (nhds 0) := by
  obtain ⟨C, hC, h⟩ := hg.bd
  --> C : ℝ;  hC : 0 ≤ C;  h : ∀ (x : ℝ), |g x| ≤ rexp (C * (1 + ‖x‖))
  refine squeeze_zero_norm' ((Filter.eventually_ge_atTop (4 * C + 2)).mono fun z l => ?_) tendsto_exp_neg_atTop_nhds_zero
  --> z : ℝ;  l : 4 * C + 2 ≤ z  ⊢ ‖bell z * g z‖ ≤ rexp (-z)
  grw [norm_eq_abs, abs_mul, h, bell, abs_exp, ← exp_add, exp_le_exp, norm_of_nonneg (by linarith)]
  --> ⊢ -z ^ 2 / 2 + C * (1 + z) ≤ -z
  nlinarith

theorem ibp_std {g g' : ℝ → ℝ} (h : ∀ z, HasDerivAt g (g' z) z) (hg : EG g) (hg' : EG g') :
    ∫ z, z * g z ∂std = ∫ z, g' z ∂std := by
  have e : EG fun z => g' z - z * g z := by fp
  rw [eq_comm, ← sub_eq_zero, ← integral_sub hg'.int (EG.int (by fp)), int_std]
  --> ⊢ ∫ (z : ℝ), dens z * (g' z - z * g z) = 0
  refine (tendsto_nhds_unique_of_eventuallyEq (int_limit e.int_dens) ((hg.decay.sub (hg.comp LG.id.neg).decay).const_mul gaussZ⁻¹)
    ((Filter.eventually_ge_atTop 0).mono fun n l => ?_)).trans (by simp)
  --> n : ℝ;  l : 0 ≤ n
  --> ⊢ (fun n => ∫ (z : ℝ) in -n..n, dens z * (g' z - z * g z)) n = (fun x => gaussZ⁻¹ * (bell x * g x - bell x * g (-x))) n
  refine (int_deriv (neg_le_self l) (fun z => (((has_bell z).fun_mul (h z)).const_mul gaussZ⁻¹).congr_deriv ?_)
    (cont_dens.fun_mul e.1)).trans ?_ <;> simp only [dens, bell, neg_sq] <;> ring

variable {O f : ℝ → ℝ} {s t m : ℝ}

theorem ibp1 (hO : Sm O) (x c : ℝ) : ∫ z, z * O (x + c * z) ∂std = c * ∫ z, D 1 O (x + c * z) ∂std := by
  rw [← integral_const_mul]
  --> ⊢ ∫ (z : ℝ), z * O (x + c * z) ∂std = ∫ (a : ℝ), c * D 1 O (x + c * a) ∂std
  refine ibp_std (fun z => ?_) (by fp) (by fp)
  --> z : ℝ  ⊢ HasDerivAt (fun z => O (x + c * z)) (c * D 1 O (x + c * z)) z
  simpa [D_real c] using hO.along (((hasDerivAt_id z).const_mul c).const_add x)

theorem P_ibp (hO : Sm O) (hs : 0 ≤ s) (x : ℝ) :
    P (g1 s) (fun y => (y - x) * O y) x = s * P (g1 s) (D 1 O) x := by
  simp only [P_g1, add_sub_cancel_left, mul_assoc, integral_const_mul, ibp1 hO]
  --> ⊢ √s * (√s * ∫ (z : ℝ), D 1 O (x + √s * z) ∂std) = s * ∫ (z : ℝ), D 1 O (x + √s * z) ∂std
  rw [← mul_assoc, mul_self_sqrt hs]

theorem P_symm (s : ℝ) (O : ℝ → ℝ) (x : ℝ) : P (g1 s) O (-x) = P (g1 s) (fun y => O (-y)) x := by
  simp only [P_g1, int_std]
  --> ⊢ ∫ (z : ℝ), dens z * O (-x + √s * z) = ∫ (z : ℝ), dens z * O (-(x + √s * z))
  rw [← integral_neg_eq_self]
  --> ⊢ ∫ (x_1 : ℝ), dens (-x_1) * O (-x + √s * -x_1) = ∫ (z : ℝ), dens z * O (-(x + √s * z))
  simp only [dens, neg_sq, mul_neg, neg_add]

theorem P_exp (hs : 0 ≤ s) (c x : ℝ) : P (g1 s) (fun y => exp (c * y)) x = exp (c * x) * exp (c ^ 2 * s / 2) := by
  simpa [P_g1, mul_add, exp_add, integral_const_mul, mul_pow, hs, mul_assoc] using mean_exp (c * √s)

theorem P_shift (hs : 0 < s) (O : ℝ → ℝ) (x : ℝ) :
    P (g1 s) O x = exp (-x ^ 2 / s / 2) * P (g1 s) (fun y => O y * exp (x / s * y)) 0 := by
  obtain ⟨c, hc, rfl⟩ : ∃ c, 0 < c ∧ s = c ^ 2 := ⟨√s, by simpa, by simp [hs.le]⟩
  --> ⊢ P (g1 (c ^ 2)) O x = rexp (-x ^ 2 / c ^ 2 / 2) * P (g1 (c ^ 2)) (fun y => O y * rexp (x / c ^ 2 * y)) 0
  simp only [P_g1, int_std, ← integral_const_mul, sqrt_sq hc.le]
  --> ⊢ ∫ (z : ℝ), dens z * O (x + c * z) = ∫ (a : ℝ), rexp (-x ^ 2 / c ^ 2 / 2) * (dens a * (O (0 + c * a) * rexp (x / c ^ 2 * (0 + c * a))))
  rw [← integral_sub_right_eq_self _ (x / c)]
  --> ⊢ ∫ (x_1 : ℝ), dens (x_1 - x / c) * O (x + c * (x_1 - x / c)) ∂volume = …
  congr 1; ext z
  --> z : ℝ
  --> ⊢ dens (z - x / c) * O (x + c * (z - x / c)) = rexp (-x ^ 2 / c ^ 2 / 2) * (dens z * (O (0 + c * z) * rexp (x / c ^ 2 * (0 + c * z))))
  rw [show x + c * (z - x / c) = 0 + c * z by field, dens,
    show -(z - x / c) ^ 2 / 2 = -x ^ 2 / c ^ 2 / 2 + -z ^ 2 / 2 + x / c ^ 2 * (0 + c * z) by field,
    exp_add, exp_add, dens]
  --> ⊢ gaussZ⁻¹ * (rexp (-x ^ 2 / c ^ 2 / 2) * rexp (-z ^ 2 / 2) * rexp (x / c ^ 2 * (0 + c * z))) * O (0 + c * z) = rexp (-x ^ 2 / c ^ 2 / 2) * (gaussZ⁻¹ * rexp (-z ^ 2 / 2) * …)
  ring

theorem cone1 {R : ℝ} (x c z : ℝ) (hx : ‖x‖ ≤ R) (hc : ‖c‖ ≤ R) : ‖x + c * z‖ ≤ R * (1 + ‖z‖) := by
  grw [norm_add_le, norm_mul, hx, hc]; /-> ⊢ R + R * ‖z‖ ≤ R * (1 + ‖z‖) -/ linarith

theorem cont_P1 {X : Type*} [TopologicalSpace X] {s x : X → ℝ} (hO : EG O) (hs : Continuous s)
    (hx : Continuous x) : Continuous fun a => P (g1 (s a)) O (x a) := by
  refine Continuous.comp (g := fun p : ℝ × ℝ => ∫ z, O (p.1 + p.2 * z) ∂std) ?_ (hx.prodMk hs.sqrt)
  --> ⊢ Continuous fun p => ∫ (z : ℝ), O (p.1 + p.2 * z) ∂std
  refine continuous_iff_continuousAt.2 fun p => ?_
  --> p : ℝ × ℝ  ⊢ ContinuousAt (fun p => ∫ (z : ℝ), O (p.1 + p.2 * z) ∂std) p
  obtain ⟨g, hg, k⟩ := hO.dom (X := ℝ) (‖p‖ + 1)
  --> g : ℝ → ℝ;  hg : EG g;  k : ∀ (z y : ℝ), ‖y‖ ≤ (‖p‖ + 1) * (1 + ‖z‖) → |O y| ≤ g z
  exact continuousAt_of_dominated (.of_forall fun x => (EG.int (by fp)).1)
    ((near_norm p).mono fun q hq => .of_forall fun z => k _ _
      (cone1 _ _ _ ((norm_fst_le q).trans hq.le) ((norm_snd_le q).trans hq.le))) hg.int
    (.of_forall fun z => (hO.1.comp (by fun_prop)).continuousAt)

theorem heat (hO : Sm O) (hs : 0 < s) (x : ℝ) :
    HasDerivAt (fun s => P (g1 s) O x) (P (g1 s) (D 1 (D 1 O)) x / 2) s := by
  obtain ⟨g, hg, k⟩ := (hO.eg_d 1).dom (X := ℝ) (max ‖x‖ (‖√s‖ + 1))
  --> g : ℝ → ℝ;  hg : EG g;  k : ∀ (z y : ℝ), ‖y‖ ≤ max ‖x‖ (‖√s‖ + 1) * (1 + ‖z‖) → |D 1 O y| ≤ g z
  have := (hasDerivAt_integral_of_dominated_loc_of_deriv_le (μ := std) (F := fun c z => O (x + c * z))
    (F' := fun c z => z * D 1 O (x + c * z)) (bound := fun z => |z| * g z) (near_norm √s)
    (.of_forall fun x => (EG.int (by fp)).1) (EG.int (by fp)) (EG.int (by fp)).1
    (.of_forall fun z c hc => by
      --> z c : ℝ;  hc : c ∈ {x | (fun x => ‖x‖ < ‖√s‖ + 1) x}  ⊢ ‖z * D 1 O (x + c * z)‖ ≤ |z| * g z
      grw [norm_eq_abs, abs_mul, k z _ (cone1 x c z (le_max_left _ _) (le_max_of_le_right (le_of_lt hc)))])
    (EG.int (by fp)) (.of_forall fun z c _ => by
      --> z c : ℝ;  x✝ : c ∈ {x | (fun x => ‖x‖ < ‖√s‖ + 1) x}
      --> ⊢ HasDerivAt (fun x_1 => O (x + x_1 * z)) (z * D 1 O (x + c * z)) c
      simpa [D_real z] using hO.along (((hasDerivAt_id c).mul_const z).const_add x))).2
  --> this : HasDerivAt (fun n => ∫ (a : ℝ), O (x + n * a) ∂std) (∫ (a : ℝ), a * D 1 O (x + √s * a) ∂std) √s
  refine (this.comp s (has_sqrt hs)).congr_deriv ?_
  --> ⊢ (∫ (a : ℝ), a * D 1 O (x + √s * a) ∂std) * (2 * √s)⁻¹ = P (g1 s) (D 1 (D 1 O)) x / 2
  rw [ibp1 (hO.d 1), ← P_g1]
  --> ⊢ √s * P (g1 s) (D 1 (D 1 O)) x * (2 * √s)⁻¹ = P (g1 s) (D 1 (D 1 O)) x / 2
  field

section
variable {V : Type*} [NormedAddCommGroup V] [NormedSpace ℝ V] [FiniteDimensional ℝ V]
  [MeasurableSpace V] [BorelSpace V] {N N₁ N₂ : Noise V} {O f : V → ℝ}

def Splits (N N₁ N₂ : Noise V) : Prop := (N₁.μ.prod N₂.μ).map (fun p => N₁.A p.1 + N₂.A p.2) = N.μ.map N.A

theorem Splits.p (h : Splits N N₁ N₂) (hO : EG O) : P N O = P N₁ (P N₂ O) := by
  ext H
  --> H : V  ⊢ P N O H = P N₁ (P N₂ O) H
  have c := N.lg.1; have c₁ := N₁.lg.1; have c₂ := N₂.lg.1
  --> c : Continuous N.A;  c₁ : Continuous N₁.A;  c₂ : Continuous N₂.A
  have k (ν : Measure V) : AEStronglyMeasurable (fun z => O (H + z)) ν :=
    (hO.1.comp (by fun_prop)).aestronglyMeasurable
  have i := (integrable_map_measure (k _) c.aemeasurable).2 (N.int (hO.comp (.go N H)))
  --> i : Integrable (fun z => O (H + z)) (Measure.map N.A N.μ)
  rw [← h, integrable_map_measure (k _) (by fun_prop)] at i
  --> i : Integrable ((fun z => O (H + z)) ∘ fun p => N₁.A p.1 + N₂.A p.2) (N₁.μ.prod N₂.μ)
  simp only [P, Noise.go, add_assoc]
  --> ⊢ ∫ (z : V), O (H + N.A z) ∂N.μ = ∫ (z : V), ∫ (z_1 : V), O (H + (N₁.A z + N₂.A z_1)) ∂N₂.μ ∂N₁.μ
  rw [← integral_map c.aemeasurable (k _), ← h, integral_map (by fun_prop) (k _)]
  --> ⊢ ∫ (x : V × V), O (H + (N₁.A x.1 + N₂.A x.2)) ∂N₁.μ.prod N₂.μ = …
  exact integral_prod _ i

theorem Splits.tt (h : Splits N N₁ N₂) (hm : m ≠ 0) (hf : LG f) : T N m f = T N₁ m (T N₂ m f) := by
  ext H
  --> H : V  ⊢ T N m f H = T N₁ m (T N₂ m f) H
  rw [T, T, h.p (by fp)]
  --> ⊢ log (P N₁ (P N₂ fun x => rexp (m * f x)) H) / m = log (P N₁ (fun x => rexp (m * T N₂ m f x)) H) / m
  simp only [exp_T N₂ hm hf]

theorem Splits.q (h : Splits N N₁ N₂) (hm : m ≠ 0) (hf : LG f) (hO : EG O) :
    Q N m f O = Q N₁ m (T N₂ m f) (Q N₂ m f O) := by
  ext H
  --> H : V  ⊢ Q N m f O H = Q N₁ m (T N₂ m f) (Q N₂ m f O) H
  rw [Q, Q, h.p (by fp), h.p (by fp)]
  --> ⊢ P N₁ (P N₂ fun x => O x * rexp (m * f x)) H / P N₁ (P N₂ fun x => rexp (m * f x)) H = P N₁ (fun x => Q N₂ m f O x * rexp (m * T N₂ m f x)) H / P N₁ (fun x => rexp (m * T N₂ m f x)) H
  simp only [exp_T N₂ hm hf, Q_mul N₂ hf]

end

theorem g1_add (hs : 0 ≤ s) (ht : 0 ≤ t) : Splits (g1 (s + t)) (g1 s) (g1 t) := law_add hs ht

@[simp] theorem P1_zero : P (g1 0) O = O := by ext; /-> x✝ : ℝ  ⊢ P (g1 0) O x✝ = O x✝ -/ simp [P_g1]
theorem T1_zero (hm : m ≠ 0) : T (g1 0) m f = f := by ext; /-> ⊢ T (g1 0) m f x✝ = f x✝ -/ simp [T, hm]
@[simp] theorem Q1_zero : Q (g1 0) m f O = O := by ext; /-> ⊢ Q (g1 0) m f O x✝ = O x✝ -/ simp [Q]

section
variable {E : Type} [Fintype E] [DecidableEq E] {x y : E → ℝ} {O f : (E → ℝ) → ℝ}

theorem EG.int_pi (hg : EG O) : Integrable O (Measure.pi fun _ => std) := by
  obtain ⟨C, hC, h⟩ := hg.bd
  --> C : ℝ;  hC : 0 ≤ C;  h : ∀ (x : E → ℝ), |O x| ≤ rexp (C * (1 + ‖x‖))
  refine ((Integrable.fintype_prod fun _ : E => int_exp_abs C).const_mul (exp C)).mono'
    hg.1.aestronglyMeasurable (.of_forall fun x => (h x).trans ?_)
  --> x : E → ℝ  ⊢ rexp (C * (1 + ‖x‖)) ≤ rexp C * ∏ i, rexp (C * |x i|)
  rw [← exp_sum, ← Finset.mul_sum, ← exp_add, mul_one_add]
  --> ⊢ rexp (C + C * ‖x‖) ≤ rexp (C + C * ∑ i, |x i|)
  gcongr
  --> ⊢ ‖x‖ ≤ ∑ i, |x i|
  exact (pi_norm_le_iff_of_nonneg (by positivity)).2 fun i =>
    Finset.single_le_sum (f := fun i => |x i|) (by simp) (by simp)

def gs (x : E → ℝ) : Noise (E → ℝ) :=
  ⟨Measure.pi fun _ => std, fun z e => √(x e) * z e, inferInstance, EG.int_pi, by fp⟩

theorem gs_go (x H z : E → ℝ) (e : E) : (gs x).go H z e = H e + √(x e) * z e := rfl

theorem gs_add (hx : 0 ≤ x) (hy : 0 ≤ y) : Splits (gs (x + y)) (gs x) (gs y) := by
  simp only [Splits, gs, Pi.add_apply]
  --> ⊢ Measure.map (fun p => (fun e => √(x e) * p.1 e) + fun e => √(y e) * p.2 e) ((Measure.pi fun x => std).prod (Measure.pi fun x => std)) = Measure.map (fun z e => √(x e + y e) * z e) (Measure.pi fun x => std)
  rw [Measure.pi_map_pi (f := fun e z => √(x e + y e) * z) (by fun_prop)]
  --> ⊢ … = Measure.pi fun i => Measure.map (fun z => √(x i + y i) * z) std
  simp only [← law_add (hx _) (hy _)]
  --> ⊢ … = Measure.pi fun i => Measure.map (fun p => √(x i) * p.1 + √(y i) * p.2) (std.prod std)
  rw [← Measure.pi_map_pi (by fun_prop), ← (measurePreserving_arrowProdEquivProdArrow ..).map_eq,
    Measure.map_map (by fun_prop) (by fun_prop)]
  --> ⊢ Measure.map (… ∘ ⇑(MeasurableEquiv.arrowProdEquivProdArrow ℝ ℝ E)) (Measure.pi fun i => std.prod std) = Measure.map (fun x_1 i => √(x i) * (x_1 i).1 + √(y i) * (x_1 i).2) (Measure.pi fun i => std.prod std)
  rfl

def bas (e : E) : E → ℝ := Pi.single e 1

theorem P_single (e : E) (s : ℝ) (O : (E → ℝ) → ℝ) (H : E → ℝ) (y : ℝ) (hO : EG O) :
    P (gs (Pi.single e s)) O (H + y • bas e) = P (g1 s) (fun t => O (H + t • bas e)) y := by
  rw [P_g1, ← (measurePreserving_eval (fun _ => std) e).map_eq, integral_map (measurable_pi_apply e).aemeasurable
    (EG.cont (by fp)).aestronglyMeasurable]
  --> ⊢ … = ∫ (x : E → ℝ), O (H + (y + √s * x e) • bas e) ∂Measure.pi fun x => std
  refine congrArg _ (funext fun z => congrArg O (funext fun i => ?_))
  --> z : E → ℝ;  i : E  ⊢ (gs (Pi.single e s)).go (H + y • bas e) z i = (H + (y + √s * z e) • bas e) i
  by_cases h : i = e <;> simp [gs_go, bas, h, add_assoc]

theorem T_single (e : E) (s : ℝ) (H : E → ℝ) (y : ℝ) (hf : LG f) :
    T (gs (Pi.single e s)) m f (H + y • bas e) = T (g1 s) m (fun t => f (H + t • bas e)) y := by
  simp (disch := fp) only [T, P_single]

theorem T_zero (hm : m ≠ 0) : T (gs 0) m f = f := by
  have (H z : E → ℝ) : (gs 0).go H z = H := by ext; /-> x✝ : E  ⊢ (gs 0).go H z x✝ = H x✝ -/ simp [gs_go]
  ext; /-> x✝ : E → ℝ  ⊢ T (gs 0) m f x✝ = f x✝ -/ simp [T, P, this, hm]

theorem ibp (hO : Sm O) (x H : E → ℝ) (e : E) :
    ∫ z, z e * O ((gs x).go H z) ∂(gs x).μ = √(x e) * P (gs x) (D (bas e) O) H := by
  have k {g : (E → ℝ) → ℝ} (hg : EG g) : ∫ z, g z ∂(gs x).μ =
      ∫ z, ∫ t, g ((gs (1 - bas e)).go 0 z + t • bas e) ∂std ∂(gs x).μ := by
    have h := congrFun ((gs_add (x := 1 - bas e) (y := bas e)
      (fun i => by by_cases h : i = e <;> simp [bas, h]) (by simp [bas])).p hg) 0
    --> h : P (gs (1 - bas e + bas e)) g 0 = P (gs (1 - bas e)) (P (gs (bas e)) g) 0
    have a (z : E → ℝ) : (gs 1).go 0 z = z := by ext; /-> ⊢ (gs 1).go 0 z x✝ = z x✝ -/ simp [gs_go]
    have b (H) : P (gs (bas e)) g H = ∫ t, g (H + t • bas e) ∂std := by
      simpa [P_g1, bas] using P_single e 1 g H 0 hg
    rw [P, P] at h
    --> h : ∫ (z : E → ℝ), g ((gs (1 - bas e + bas e)).go 0 z) ∂(gs (1 - bas e + bas e)).μ = ∫ (z : E → ℝ), P (gs (bas e)) g ((gs (1 - bas e)).go 0 z) ∂(gs (1 - bas e)).μ
    simp only [sub_add_cancel, a, b] at h
    --> h : ∫ (z : E → ℝ), g z ∂(gs 1).μ = ∫ (z : E → ℝ), ∫ (t : ℝ), g ((gs (1 - bas e)).go 0 z + t • bas e) ∂std ∂(gs (1 - bas e)).μ
    exact h
  rw [P, k (by fp), k (g := fun z => D _ _ _) (by fp)]
  --> ⊢ ∫ (z : E → ℝ), ∫ (t : ℝ), ((gs (1 - bas e)).go 0 z + t • bas e) e * O ((gs x).go H ((gs (1 - bas e)).go 0 z + t • bas e)) ∂std ∂(gs x).μ = √(x e) * ∫ (z : E → ℝ), ∫ (t : ℝ), D (bas e) O ((gs x).go H ((gs (1 - bas e)).go 0 z + t • bas e)) ∂std ∂(gs x).μ
  simp only [← integral_const_mul]
  --> ⊢ … = ∫ (a : E → ℝ), ∫ (a_1 : ℝ), √(x e) * D (bas e) O ((gs x).go H ((gs (1 - bas e)).go 0 a + a_1 • bas e)) ∂std ∂(gs x).μ
  congr 1; ext z
  --> z : E → ℝ
  --> ⊢ … = ∫ (a : ℝ), √(x e) * D (bas e) O ((gs x).go H ((gs (1 - bas e)).go 0 z + a • bas e)) ∂std
  have a (w : E → ℝ) (t : ℝ) : (gs x).go H (w + t • bas e) = (gs x).go H w + t • √(x e) • bas e := by
    ext i; by_cases h : i = e <;> simp [gs_go, bas, h]; /-> i : E;  h : i = e  ⊢ H e + √(x e) * (w e + t) = H e + √(x e) * w e + t * √(x e) -/ ring
  have b (t : ℝ) : ((gs (1 - bas e)).go 0 z + t • bas e) e = t := by simp [gs_go, bas]
  simp only [a, b, ← D_dir_smul]
  --> ⊢ ∫ (t : ℝ), t * O ((gs x).go H ((gs (1 - bas e)).go 0 z) + t • √(x e) • bas e) ∂std = ∫ (a : ℝ), D (√(x e) • bas e) O ((gs x).go H ((gs (1 - bas e)).go 0 z) + a • √(x e) • bas e) ∂std
  exact ibp_std (hO.hasLine _ _) (by fp) (by fp)

theorem Qz_ibp (hf : Pot f) (hO : Sm O) (x H : E → ℝ) (e : E) :
    Qz (gs x) m f (fun z => z e * O ((gs x).go H z)) H =
      √(x e) * Q (gs x) m f (fun y => D (bas e) O y + m * (O y * D (bas e) f y)) H := by
  simp only [Qz, Q, mul_assoc]
  --> ⊢ (∫ (z : E → ℝ), z e * (O ((gs x).go H z) * rexp (m * f ((gs x).go H z))) ∂(gs x).μ) / P (gs x) (fun x => rexp (m * f x)) H = √(x e) * (P (gs x) (fun x => (D (bas e) O x + m * (O x * D (bas e) f x)) * rexp (m * f x)) H / P (gs x) (fun x => rexp (m * f x)) H)
  rw [ibp (O := fun y => O y * exp (m * f y)) (by fp), mul_div_assoc]
  --> ⊢ √(x e) * (P (gs x) (D (bas e) fun y => O y * rexp (m * f y)) H / …) = …
  congr 3; ext y
  --> y : E → ℝ
  --> ⊢ D (bas e) (fun y => O y * rexp (m * f y)) y = (D (bas e) O y + m * (O y * D (bas e) f y)) * rexp (m * f y)
  der []
  --> ⊢ D (bas e) O y * rexp (m * f y) + O y * (m * D (bas e) f y * rexp (m * f y)) = …
  ring

theorem Q_ibp (hf : Pot f) (hO : Sm O) (H : E → ℝ) {e : E} (hx : 0 < x e) :
    Q (gs x) m f (fun y => (y e - H e) / x e * O y) H =
      Q (gs x) m f (fun y => D (bas e) O y + m * (O y * D (bas e) f y)) H := by
  have := sqrt_pos.2 hx
  --> this : 0 < √(x e)
  apply mul_left_cancel₀ this.ne'
  --> ⊢ √(x e) * … = √(x e) * …
  rw [← Qz_ibp hf hO, ← Qz_go, ← congrFun ((Qz_ker _ m hf.lg).mul _ _)]
  --> ⊢ Qz (gs x) m f (fun x_1 => √(x e) * (((gs x).go H x_1 e - H e) / x e * O ((gs x).go H x_1))) H = Qz (gs x) m f (fun z => z e * O ((gs x).go H z)) H
  congr 1; ext z
  --> z : E → ℝ  ⊢ √(x e) * (((gs x).go H z e - H e) / x e * O ((gs x).go H z)) = z e * O ((gs x).go H z)
  rw [gs_go]
  --> ⊢ √(x e) * ((H e + √(x e) * z e - H e) / x e * O ((gs x).go H z)) = z e * O ((gs x).go H z)
  field_simp
  --> ⊢ √(x e) * (H e + √(x e) * z e - H e) * O ((gs x).go H z) = z e * x e * O ((gs x).go H z)
  linear_combination z e * O ((gs x).go H z) * sq_sqrt hx.le

/-- The Fisher information is nonnegative. -/
theorem fisher {ι : Type} [DecidableEq ι] (B : Finset ι) {e : ι → E} (he : e.Injective) (c : ι → ℝ) {x₀ : ℝ}
    (h0 : 0 < x₀) (hx : ∀ j ∈ B, x₀ ≤ x (e j)) (hf : Pot f) (H : E → ℝ) {u : E → ℝ}
    (hu : u = ∑ j ∈ B, c j • bas (e j)) :
    m * Q (gs x) m f (D u (D u f)) H ≤ (∑ j ∈ B, c j ^ 2) / x₀ := by
  have A := Q_ker (gs x) m hf.lg
  --> A : IsKer (Q (gs x) m f)
  have k {O} (hO : Sm O) : Q (gs x) m f (fun y =>
      (∑ j ∈ B, c j * ((y (e j) - H (e j)) / x (e j)) - m * D u f y) * O y) H = Q (gs x) m f (D u O) H := by
    simp only [hu, D_dir_sum, sub_mul, Finset.sum_mul, mul_assoc]
    --> ⊢ Q (gs x) m f (fun y => ∑ x_1 ∈ B, c x_1 * ((y (e x_1) - H (e x_1)) / x (e x_1) * O y) - m * ∑ x ∈ B, c x * (D (bas (e x)) f y * O y)) H = Q (gs x) m f (fun x => ∑ i ∈ B, c i * D (bas (e i)) O x) H
    lin A
    --> ⊢ ∑ x_1 ∈ B, c x_1 * Q (gs x) m f (fun x_2 => (x_2 (e x_1) - H (e x_1)) / x (e x_1) * O x_2) H - m * ∑ x_1 ∈ B, c x_1 * Q (gs x) m f (fun x => D (bas (e x_1)) f x * O x) H = ∑ x_1 ∈ B, c x_1 * Q (gs x) m f (D (bas (e x_1)) O) H
    rw [Finset.mul_sum, ← Finset.sum_sub_distrib]
    --> ⊢ ∑ x_1 ∈ B, (… - m * (c x_1 * …)) = …
    refine Finset.sum_congr rfl fun j hj => ?_
    --> j : ι;  hj : j ∈ B
    --> ⊢ c j * Q (gs x) m f (fun x_1 => (x_1 (e j) - H (e j)) / x (e j) * O x_1) H - m * (c j * Q (gs x) m f (fun x => D (bas (e j)) f x * O x) H) = c j * Q (gs x) m f (D (bas (e j)) O) H
    rw [Q_ibp hf hO H (h0.trans_le (hx j hj))]
    --> ⊢ c j * Q (gs x) m f (fun y => D (bas (e j)) O y + m * (O y * D (bas (e j)) f y)) H - … = …
    lin A
    --> ⊢ c j * (Q (gs x) m f (D (bas (e j)) O) H + m * Q (gs x) m f (fun x => O x * D (bas (e j)) f x) H) - … = …
    simp only [mul_comm (O _)]
    --> ⊢ c j * (Q (gs x) m f (D (bas (e j)) O) H + m * …) - m * (c j * Q (gs x) m f (fun x => D (bas (e j)) f x * O x) H) = …
    ring
  have := (A.nonneg (fun y => mul_self_nonneg _) H).trans_eq (k (by fp))
  --> this : 0 ≤ Q (gs x) m f (D u fun y => ∑ j ∈ B, c j * ((y (e j) - H (e j)) / x (e j)) - m * D u f y) H
  der [] at this
  --> this : 0 ≤ Q (gs x) m f (fun x_1 => ∑ x_2 ∈ B, c x_2 * (u (e x_2) / x (e x_2)) - m * D u (D u f) x_1) H
  lin A at this
  --> this : 0 ≤ ∑ x_1 ∈ B, c x_1 * (u (e x_1) / x (e x_1)) - m * Q (gs x) m f (D u (D u f)) H
  refine (sub_nonneg.1 this).trans ?_
  --> ⊢ ∑ x_1 ∈ B, c x_1 * (u (e x_1) / x (e x_1)) ≤ (∑ j ∈ B, c j ^ 2) / x₀
  rw [Finset.sum_div]
  --> ⊢ ∑ x_1 ∈ B, c x_1 * (u (e x_1) / x (e x_1)) ≤ ∑ i ∈ B, c i ^ 2 / x₀
  refine Finset.sum_le_sum fun j hj => ?_
  --> j : ι;  hj : j ∈ B  ⊢ c j * (u (e j) / x (e j)) ≤ c j ^ 2 / x₀
  rw [show u (e j) = c j by simp [hu, bas, Pi.single_apply, he.eq_iff, hj], mul_div, sq]
  --> ⊢ c j * c j / x (e j) ≤ c j * c j / x₀
  exact div_le_div_of_nonneg_left (mul_self_nonneg _) h0 (hx j hj)

end
end SG

end
end

section -- B.One

/-! One Gaussian step in one dimension: dependence on the variance, and small steps. -/
noncomputable section
namespace SG
open Real Filter Topology

variable {f O : ℝ → ℝ} {m s t β ε : ℝ}

section
variable {X : Type*} [TopologicalSpace X] {s x : X → ℝ}

@[fun_prop] theorem cont_T1 (hf : LG f) (hs : Continuous s) (hx : Continuous x) :
    Continuous fun a => T (g1 (s a)) m f (x a) :=
  ((cont_P1 (by fp) hs hx).log fun _ => (P_exp_pos _ (by fp) _).ne').div_const m

@[fun_prop] theorem cont_Q1 (hf : LG f) (hO : EG O) (hs : Continuous s) (hx : Continuous x) :
    Continuous fun a => Q (g1 (s a)) m f O (x a) :=
  (cont_P1 (by fp) hs hx).div (cont_P1 (by fp) hs hx) fun _ => (P_exp_pos _ (by fp) _).ne'

end

theorem heat_T (hm : m ≠ 0) (hf : Pot f) (hs : 0 < s) (x : ℝ) :
    HasDerivAt (fun s => T (g1 s) m f x) (Q (g1 s) m f (Gen m 1 f) x / 2) s := by
  refine (((has_log (P_exp_pos (g1 s) (hf.lg.const_mul m) x)).comp s (heat (O := fun x => exp (m * f x)) (by fp) hs x)).div_const m).congr_deriv ?_
  --> ⊢ (P (g1 s) (fun x => rexp (m * f x)) x)⁻¹ * (P (g1 s) (D 1 (D 1 fun x => rexp (m * f x))) x / 2) / m = Q (g1 s) m f (Gen m 1 f) x / 2
  have : D 1 (D 1 fun x => exp (m * f x)) = fun x => m * (Gen m 1 f x * exp (m * f x)) := by
    ext; der [Gen]; /-> ⊢ m * D 1 (D 1 f) x✝ * rexp (m * f x✝) + m * D 1 f x✝ * (m * D 1 f x✝ * rexp (m * f x✝)) = m * ((D 1 (D 1 f) x✝ + m * D 1 f x✝ ^ 2) * rexp (m * f x✝)) -/ ring
  rw [this, (P_ker _).mul, Q]
  --> ⊢ … * ((fun y => m * P (g1 s) (fun x => Gen m 1 f x * rexp (m * f x)) y) x / 2) / m = P (g1 s) (fun x => Gen m 1 f x * rexp (m * f x)) x / P (g1 s) (fun x => rexp (m * f x)) x / 2
  field_simp

theorem heat' (hO : Sm O) (hs : 0 < s) (x : ℝ) :
    HasDerivAt (fun s => P (g1 s) O x) (P (g1 s) (fun y => (y - x) * D 1 O y) x / s / 2) s := by
  simpa [P_ibp (hO.d 1) hs.le, hs.ne'] using heat hO hs x

theorem heat_Q (hf : Pot f) (hO : Sm O) (hs : 0 < s) (x : ℝ) :
    HasDerivAt (fun s => Q (g1 s) m f O x) ((Q (g1 s) m f (fun y => (y - x) * D 1 O y) x +
      m * (Q (g1 s) m f (fun y => (y - x) * (O y * D 1 f y)) x -
        Q (g1 s) m f O x * Q (g1 s) m f (fun y => (y - x) * D 1 f y) x)) / (2 * s)) s := by
  have p := (P_exp_pos (g1 s) (hf.lg.const_mul m) x).ne'
  --> p : P (g1 s) (fun x => rexp (m * f x)) x ≠ 0
  refine ((heat' (O := fun y => O y * exp (m * f y)) (by fp) hs x).fun_div (heat' (by fp) hs x) p).congr_deriv ?_
  --> ⊢ (P (g1 s) (fun y => (y - x) * D 1 (fun y => O y * rexp (m * f y)) y) x / s / 2 * P (g1 s) (fun x => rexp (m * f x)) x - P (g1 s) (fun y => O y * rexp (m * f y)) x * (P (g1 s) (fun y => (y - x) * D 1 (fun x => rexp (m * f x)) y) x / s / 2)) / P (g1 s) (fun x => rexp (m * f x)) x ^ 2 = … / (2 * s)
  have a (y) : (y - x) * D 1 (fun x => exp (m * f x)) y = m * ((y - x) * D 1 f y * exp (m * f y)) := by
    der []; /-> ⊢ (y - x) * (m * D 1 f y * rexp (m * f y)) = m * ((y - x) * D 1 f y * rexp (m * f y)) -/ ring
  have b (y) : (y - x) * D 1 (fun x => O x * exp (m * f x)) y =
      (y - x) * D 1 O y * exp (m * f y) + m * ((y - x) * (O y * D 1 f y) * exp (m * f y)) := by
    der []; /-> ⊢ (y - x) * (D 1 O y * rexp (m * f y) + O y * (m * D 1 f y * rexp (m * f y))) = … -/ ring
  simp only [a, b, Q]
  lin (P_ker (g1 s))
  generalize P (g1 s) (fun x => exp (m * f x)) x = Z at *
  --> Z : ℝ;  p : Z ≠ 0  ⊢ (long)
  have (a b c d : ℝ) : ((a + m * b) / s / 2 * Z - c * (m * d / s / 2)) / Z ^ 2 =
      (a / Z + m * (b / Z - c / Z * (d / Z))) / (2 * s) := by field
  exact this ..

theorem abs_le_of_deriv {f g : ℝ → ℝ} {a b C : ℝ} (hab : a ≤ b) (hc : Continuous f)
    (h : ∀ x, a < x → x < b → HasDerivAt f (g x) x) (k : ∀ x, a < x → x < b → |g x| ≤ C) :
    |f b - f a| ≤ C * (b - a) := by
  rcases hab.eq_or_lt with rfl | hab
  --> hab : a ≤ a;  h : ∀ (x : ℝ), a < x → x < a → HasDerivAt f (g x) x
  --> k : ∀ (x : ℝ), a < x → x < a → |g x| ≤ C  ⊢ |f a - f a| ≤ C * (a - a)
  · simp
  --> hab : a < b
  obtain ⟨c, hc, e⟩ := exists_hasDerivAt_eq_slope f g hab hc.continuousOn fun x hx => h x hx.1 hx.2
  --> c : ℝ;  hc : c ∈ Set.Ioo a b;  e : g c = (f b - f a) / (b - a)
  have := k c hc.1 hc.2
  --> this : |g c| ≤ C
  rwa [e, abs_div, abs_of_pos (sub_pos.2 hab), div_le_iff₀ (by linarith)] at this

/-- The variance `s` is small enough for a second order expansion with error `ε * s`. -/
def Tiny (β ε s : ℝ) : Prop := s * β ^ 2 ≤ 1 ∧ 9 * β ^ 2 * √s ≤ ε

theorem eventually_tiny (β : ℝ) (hε : 0 < ε) : ∀ᶠ s in 𝓝 0, Tiny β ε s :=
  (((continuous_mul_const _).tendsto' 0 0 (by simp)).eventually_le_const one_pos).and
    ((Continuous.tendsto' (by fun_prop) 0 0 (by simp)).eventually_le_const hε)

theorem Reg.moment (h : Reg β 1 f) (hs : 0 ≤ s) (k : s * m ^ 2 ≤ 1) : Q (g1 s) m f (fun y => |y|) 0 ≤ 2 * √s := by
  have hf := h.pot
  --> hf : Pot f
  have A := Q_ker (g1 s) m hf.lg
  --> A : IsKer (Q (g1 s) m f)
  have e : Q (g1 s) m f (fun y => y ^ 2) 0 = s * Q (g1 s) m f (fun y => 1 + m * (y * D 1 f y)) 0 := by
    rw [Q, Q, ← mul_div_assoc]
    --> ⊢ P (g1 s) (fun x => x ^ 2 * rexp (m * f x)) 0 / P (g1 s) (fun x => rexp (m * f x)) 0 = s * P (g1 s) (fun x => (1 + m * (x * D 1 f x)) * rexp (m * f x)) 0 / P (g1 s) (fun x => rexp (m * f x)) 0
    refine congrArg (· / _) ?_
    --> ⊢ P (g1 s) (fun x => x ^ 2 * rexp (m * f x)) 0 = s * P (g1 s) (fun x => (1 + m * (x * D 1 f x)) * rexp (m * f x)) 0
    simp only [sq, mul_assoc]
    --> ⊢ P (g1 s) (fun x => x * (x * rexp (m * f x))) 0 = …
    have := P_ibp (O := fun y => y * exp (m * f y)) (by fp) hs 0
    --> this : P (g1 s) (fun y => (y - 0) * (y * rexp (m * f y))) 0 = s * P (g1 s) (D 1 fun y => y * rexp (m * f y)) 0
    der [] at this
    --> this : P (g1 s) (fun y => y * (y * rexp (m * f y))) 0 = s * P (g1 s) (fun x => 1 * rexp (m * f x) + x * (m * D 1 f x * rexp (m * f x))) 0
    rw [this]
    --> ⊢ s * P (g1 s) (fun x => 1 * rexp (m * f x) + x * (m * D 1 f x * rexp (m * f x))) 0 = …
    congr 2; ext y; /-> y : ℝ  ⊢ 1 * rexp (m * f y) + y * (m * D 1 f y * rexp (m * f y)) = (1 + m * (y * D 1 f y)) * rexp (m * f y) -/ ring
  have b := A.mono (f := fun y => 2 * s * m * (y * D 1 f y)) (g := fun y => y ^ 2 + s) (fun y => by
    --> y : ℝ  ⊢ 2 * s * m * (y * D 1 f y) ≤ y ^ 2 + s
    linear_combination sq_nonneg (y - s * m * D 1 f y) + (s * m) ^ 2 * h.sq1 y + s * k) 0
  --> b : Q (g1 s) m f (fun y => 2 * s * m * (y * D 1 f y)) 0 ≤ Q (g1 s) m f (fun y => y ^ 2 + s) 0
  lin A at b e
  --> b : 2 * s * m * Q (g1 s) m f (fun x => x * D 1 f x) 0 ≤ Q (g1 s) m f (fun x => x ^ 2) 0 + s
  --> e : Q (g1 s) m f (fun y => y ^ 2) 0 = s * (1 + m * Q (g1 s) m f (fun x => x * D 1 f x) 0)
  refine le_of_sq_le_sq ((A.sq_le (by fp) 0).trans ?_) (by positivity)
  --> ⊢ Q (g1 s) m f (fun x => |x| ^ 2) 0 ≤ (2 * √s) ^ 2
  simp only [sq_abs, mul_pow, sq_sqrt hs]
  --> ⊢ Q (g1 s) m f (fun x => x ^ 2) 0 ≤ 2 ^ 2 * s
  linarith

theorem Reg.small (h : Reg β 1 f) (hm : 0 < m) (hβ : m ≤ β) (hs : 0 ≤ s) (k : Tiny β ε s) :
    |T (g1 s) m f 0 - f 0 - s * (Gen m 1 f 0 / 2)| ≤ ε * s := by
  have hf := h.pot
  --> hf : Pot f
  have hl := hf.lg
  --> hl : LG f
  have hb := h.pos
  --> hb : 0 < β
  have lip := (hf.sm.gen m 1).lip (C := 9 * β ^ 2) (fun x => by
    --> x : ℝ  ⊢ |D 1 (Gen m 1 f) x| ≤ 9 * β ^ 2
    unfold Gen
    --> ⊢ |D 1 (fun x => D 1 (D 1 f) x + m * D 1 f x ^ 2) x| ≤ 9 * β ^ 2
    der []
    --> ⊢ |D 1 (D 1 (D 1 f)) x + m * (2 * (D 1 (D 1 f) x * D 1 f x))| ≤ 9 * β ^ 2
    grw [abs_add_le, abs_mul, abs_mul, abs_mul, h.d3, h.d1, abs_of_nonneg (h.d2_nonneg x), h.d2, abs_of_pos hm, hβ, abs_two]
    --> ⊢ 7 * β ^ 2 + β * (2 * (β * 1)) ≤ 9 * β ^ 2
    linarith) 0
  --> lip : ∀ (y : ℝ), |Gen m 1 f y - Gen m 1 f 0| ≤ 9 * β ^ 2 * |y - 0|
  have := abs_le_of_deriv (C := ε) hs (by fun_prop)
    (fun t ht _ => (heat_T hm.ne' hf ht 0).fun_sub (hasDerivAt_mul_const (Gen m 1 f 0 / 2))) fun t ht hts => by
      --> t : ℝ;  ht : 0 < t;  hts : t < s  ⊢ |Q (g1 t) m f (Gen m 1 f) 0 / 2 - Gen m 1 f 0 / 2| ≤ ε
      have A := Q_ker (g1 t) m hl
      --> A : IsKer (Q (g1 t) m f)
      have := A.abs_le lip 0
      --> this : |Q (g1 t) m f (fun x => Gen m 1 f x - Gen m 1 f 0) 0| ≤ Q (g1 t) m f (fun x => 9 * β ^ 2 * |x - 0|) 0
      lin A at this
      --> this : |Q (g1 t) m f (Gen m 1 f) 0 - Gen m 1 f 0| ≤ 9 * β ^ 2 * Q (g1 t) m f (fun x => |x - 0|) 0
      simp only [sub_zero] at this
      --> this : |Q (g1 t) m f (Gen m 1 f) 0 - Gen m 1 f 0| ≤ 9 * β ^ 2 * Q (g1 t) m f (fun x => |x|) 0
      grw [h.moment ht.le (by grw [hts, hβ, k.1])] at this
      --> this : |Q (g1 t) m f (Gen m 1 f) 0 - Gen m 1 f 0| ≤ 9 * β ^ 2 * (2 * √t)
      grw [← sub_div, abs_div, abs_two, this, hts, ← k.2]
      --> ⊢ 9 * β ^ 2 * (2 * √s) / 2 ≤ 9 * β ^ 2 * √s
      linarith
  --> this : |T (g1 s) m f 0 - s * (Gen m 1 f 0 / 2) - (T (g1 0) m f 0 - 0 * (Gen m 1 f 0 / 2))| ≤ ε * (s - 0)
  simpa [T1_zero hm.ne', sub_right_comm] using this

theorem Reg.taylor (h : Reg β 1 f) (x : ℝ) :
    |f x - x * D 1 f 0 - x ^ 2 * (D 1 (D 1 f) 0 / 2) - f 0| ≤ 7 * β ^ 2 * |x| * |x| * |x| := by
  have hf := h.pot.sm
  --> hf : Sm f
  have k {g g' : ℝ → ℝ} {C : ℝ} (d : ∀ y, HasDerivAt g (g' y) y) (b : ∀ y, |y| ≤ |x| → |g' y| ≤ C)
      (y) (hy : |y| ≤ |x|) : |g y - g 0| ≤ C * |x| := by
    refine ((convex_closedBall 0 |x|).norm_image_sub_le_of_norm_hasDerivWithin_le
      (fun y _ => (d y).hasDerivWithinAt) (fun y hy => b y (by simpa using hy)) (by simp) (by simpa)).trans ?_
    --> ⊢ C * ‖y - 0‖ ≤ C * |x|
    exact mul_le_mul_of_nonneg_left (by simpa) ((abs_nonneg _).trans (b y hy))
  have k1 := k ((hf.d 1).d 1).has fun y _ => h.d3 y
  --> k1 : ∀ (y : ℝ), |y| ≤ |x| → |D 1 (D 1 f) y - D 1 (D 1 f) 0| ≤ 7 * β ^ 2 * |x|
  have k2 := k (fun y => ((hf.d 1).has y).fun_sub (hasDerivAt_mul_const _)) k1
  --> k2 : ∀ (y : ℝ), |y| ≤ |x| → |D 1 f y - y * D 1 (D 1 f) 0 - (D 1 f 0 - 0 * D 1 (D 1 f) 0)| ≤ 7 * β ^ 2 * |x| * |x|
  have k3 := k (fun y => ((hf.has y).fun_sub (hasDerivAt_mul_const (D 1 f 0))).fun_sub
    ((hasDerivAt_pow 2 y).mul_const (D 1 (D 1 f) 0 / 2)))
    (fun y hy => le_of_eq_of_le (congrArg _ (by ring)) (k2 y hy)) x le_rfl
  --> k3 : |f x - x * D 1 f 0 - x ^ 2 * (D 1 (D 1 f) 0 / 2) - (f 0 - 0 * D 1 f 0 - 0 ^ 2 * (D 1 (D 1 f) 0 / 2))| ≤ 7 * β ^ 2 * |x| * |x| * |x|
  simpa using k3

/-- A small Gaussian step is nearly the mean over two points. -/
theorem Reg.coin (h : Reg β 1 f) (hm : 0 < m) (hβ : m ≤ β) (hs : 0 ≤ s) (k : Tiny β m s) :
    |T (g1 s) m f 0 - (f √s + f (-√s)) / 2| ≤ 3 * m * s := by
  have a := h.small hm hβ hs k
  --> a : |T (g1 s) m f 0 - f 0 - s * (Gen m 1 f 0 / 2)| ≤ m * s
  have b := h.taylor √s
  --> b : |f √s - √s * D 1 f 0 - √s ^ 2 * (D 1 (D 1 f) 0 / 2) - f 0| ≤ 7 * β ^ 2 * |√s| * |√s| * |√s|
  have c := h.taylor (-√s)
  --> c : |f (-√s) - -√s * D 1 f 0 - (-√s) ^ 2 * (D 1 (D 1 f) 0 / 2) - f 0| ≤ 7 * β ^ 2 * |(-√s)| * |(-√s)| * |(-√s)|
  simp only [abs_neg, abs_of_nonneg (sqrt_nonneg s), mul_assoc _ √s √s, mul_self_sqrt hs, neg_sq, sq_sqrt hs] at b c
  --> b : |f √s - √s * D 1 f 0 - s * (D 1 (D 1 f) 0 / 2) - f 0| ≤ 7 * β ^ 2 * s * √s
  --> c : |f (-√s) - -√s * D 1 f 0 - s * (D 1 (D 1 f) 0 / 2) - f 0| ≤ 7 * β ^ 2 * s * √s
  have p := mul_nonneg hm.le hs
  --> p : 0 ≤ m * s
  have := mul_le_mul_of_nonneg_left (h.sq1 0) p
  --> this : m * s * D 1 f 0 ^ 2 ≤ m * s * 1
  have := mul_nonneg (sq_nonneg (D 1 f 0)) p
  --> this : 0 ≤ D 1 f 0 ^ 2 * (m * s)
  have := mul_le_mul_of_nonneg_left k.2 hs
  --> this : s * (9 * β ^ 2 * √s) ≤ s * m
  rw [Gen] at a
  --> a : |T (g1 s) m f 0 - f 0 - s * ((D 1 (D 1 f) 0 + m * D 1 f 0 ^ 2) / 2)| ≤ m * s
  rw [abs_le] at *
  --> a : -(m * s) ≤ … ∧ T (g1 s) m f 0 - f 0 - s * ((D 1 (D 1 f) 0 + m * D 1 f 0 ^ 2) / 2) ≤ m * s
  --> b : -(7 * β ^ 2 * s * √s) ≤ … ∧ f √s - √s * D 1 f 0 - s * (D 1 (D 1 f) 0 / 2) - f 0 ≤ 7 * β ^ 2 * s * √s
  --> c : -(7 * β ^ 2 * s * √s) ≤ … ∧ f (-√s) - -√s * D 1 f 0 - s * (D 1 (D 1 f) 0 / 2) - f 0 ≤ 7 * β ^ 2 * s * √s
  --> ⊢ -(3 * m * s) ≤ T (g1 s) m f 0 - (f √s + f (-√s)) / 2 ∧ T (g1 s) m f 0 - (f √s + f (-√s)) / 2 ≤ 3 * m * s
  constructor <;> linarith

end SG

end
end

section -- B.Top

/-! The free energy of finitely many linear energies. -/
noncomputable section
namespace SG
open Real

section
variable {V : Type*} [NormedAddCommGroup V] [NormedSpace ℝ V] {C : Type} [Fintype C] [Nonempty C]

def lse (β : ℝ) (L : C → V →L[ℝ] ℝ) (x : V) : ℝ := log (∑ σ, exp (β * L σ x)) / β

def wgt (β : ℝ) (L : C → V →L[ℝ] ℝ) (σ : C) (x : V) : ℝ := exp (β * (L σ x - lse β L x))

variable {β : ℝ} (hβ : 0 < β) (L : C → V →L[ℝ] ℝ)
include hβ

theorem exp_lse (x : V) : exp (β * lse β L x) = ∑ σ, exp (β * L σ x) := by
  rw [lse, mul_div_cancel₀ _ hβ.ne', exp_log (by positivity)]

theorem le_lse (σ : C) (x : V) : L σ x ≤ lse β L x := by
  refine le_of_mul_le_mul_left (exp_le_exp.1 ?_) hβ
  --> ⊢ rexp (β * (L σ) x) ≤ rexp (β * lse β L x)
  rw [exp_lse hβ]
  --> ⊢ rexp (β * (L σ) x) ≤ ∑ σ, rexp (β * (L σ) x)
  exact Finset.single_le_sum (f := fun σ => exp (β * L σ x)) (fun _ _ => exp_nonneg _) (by simp)

theorem lse_le {x : V} {M : ℝ} (h : ∀ σ, L σ x ≤ M) : lse β L x ≤ M + log (Fintype.card C) / β := by
  refine le_of_mul_le_mul_left (exp_le_exp.1 ?_) hβ
  --> ⊢ rexp (β * lse β L x) ≤ rexp (β * (M + log ↑(Fintype.card C) / β))
  rw [exp_lse hβ, mul_add, exp_add, mul_div_cancel₀ _ hβ.ne', exp_log (by positivity)]
  --> ⊢ ∑ σ, rexp (β * (L σ) x) ≤ rexp (β * M) * ↑(Fintype.card C)
  calc _ ≤ ∑ _ : C, exp (β * M) := by gcongr; /-> σ : C;  a✝ : σ ∈ Finset.univ  ⊢ (L σ) x ≤ M -/ exact h _
    _ = _ := by simp [mul_comm]

theorem pot_lse : Pot (lse β L) := by
  have l (σ) : Pot (L σ) := ⟨.clm _, .clm _⟩
  have lg : LG (lse β L) := by
    obtain ⟨B, hB, k⟩ := ((LG.sum .univ fun σ => (l σ).lg.abs).add (.const (log (Fintype.card C) / β))).bd
    --> B : ℝ;  hB : 0 ≤ B;  k : ∀ (x : V), ‖∑ i, |(L i) x| + log ↑(Fintype.card C) / β‖ ≤ B * (1 + ‖x‖)
    refine ⟨.div_const (.log (by fun_prop) fun _ => by positivity) _, B, hB, fun x => le_trans ?_ (k x)⟩
    --> x : V  ⊢ ‖lse β L x‖ ≤ ‖∑ i, |(L i) x| + log ↑(Fintype.card C) / β‖
    have b (σ) := abs_le.1 (Finset.single_le_sum (f := fun σ => |L σ x|) (by simp) (Finset.mem_univ σ))
    --> b : ∀ (σ : C), -∑ x_1, |(L x_1) x| ≤ (L σ) x ∧ (L σ) x ≤ ∑ x_1, |(L x_1) x|
    obtain ⟨σ⟩ := ‹Nonempty C›
    --> σ : C
    have : 0 ≤ log (Fintype.card C) / β := by positivity
    exact abs_le_abs (lse_le hβ L fun σ => (b σ).2) (by linarith [(b σ).1, le_lse hβ L σ x])
  have := Sm.of_exp (lg.const_mul β) (by
    --> ⊢ Sm fun x => rexp (β * lse β L x)
    simp only [exp_lse hβ]
    --> ⊢ Sm fun x => ∑ σ, rexp (β * (L σ) x)
    exact .sum _ fun σ => .rexp ((l σ).lg.const_mul β) (.mul (.const β) (l σ).sm))
  --> this : Sm fun x => β * lse β L x
  exact ⟨lg, by simpa [hβ.ne'] using this.div_const β⟩

theorem sum_wgt (x : V) : ∑ σ, wgt β L σ x = 1 := by
  simp [wgt, mul_sub, exp_sub, ← Finset.sum_div, ← exp_lse hβ]

theorem sm_wgt (σ : C) : Sm (wgt β L σ) :=
  .rexp (((LG.clm _).sub (pot_lse hβ L).lg).const_mul β) (.mul (.const β) (.sub (.clm _) (pot_lse hβ L).sm))

theorem D_wgt (v : V) (σ : C) (x : V) : D v (wgt β L σ) x = β * ((L σ v - D v (lse β L) x) * wgt β L σ x) := by
  have h := (pot_lse hβ L).sm
  --> h : Sm (lse β L)
  have k := (Sm.clm (L σ)).sub h
  --> k : Sm fun x => (L σ) x - lse β L x
  unfold wgt
  --> ⊢ D v (fun x => rexp (β * ((L σ) x - lse β L x))) x = β * (((L σ) v - D v (lse β L) x) * rexp (β * ((L σ) x - lse β L x)))
  simp [D_exp ((Sm.const β).mul k), D_mul (.const β) k, D_sub (.clm _) h, D_clm, mul_assoc]

theorem D_lse (v x : V) : D v (lse β L) x = ∑ σ, L σ v * wgt β L σ x := by
  have := congrArg (D v · x) (funext (sum_wgt hβ L))
  --> this : D v (fun x => ∑ σ, wgt β L σ x) x = D v (fun x => 1) x
  simp only [D_sum _ (sm_wgt hβ L)] at this
  --> this : ∑ i, D v (wgt β L i) x = D v (fun x => 1) x
  symm
  --> ⊢ ∑ σ, (L σ) v * wgt β L σ x = D v (lse β L) x
  simpa [D_wgt hβ, ← Finset.mul_sum, hβ.ne', sub_mul, sum_wgt hβ, sub_eq_zero] using this

theorem D2_lse (v x : V) : D v (D v (lse β L)) x = β * (∑ σ, L σ v ^ 2 * wgt β L σ x - D v (lse β L) x ^ 2) := by
  have := sm_wgt hβ L
  --> this : ∀ (σ : C), Sm (wgt β L σ)
  conv_lhs => rw [funext (D_lse hβ L v)]
  --> ⊢ D v (fun x => ∑ σ, (L σ) v * wgt β L σ x) x = β * (∑ σ, (L σ) v ^ 2 * wgt β L σ x - D v (lse β L) x ^ 2)
  der [D_wgt hβ]
  --> ⊢ ∑ x_1, (L x_1) v * (β * (((L x_1) v - D v (lse β L) x) * wgt β L x_1 x)) = …
  rw [sq]
  --> ⊢ … = β * (∑ σ, (L σ) v ^ 2 * wgt β L σ x - D v (lse β L) x * D v (lse β L) x)
  nth_rw 2 [D_lse hβ]
  --> ⊢ … = β * (∑ σ, (L σ) v ^ 2 * wgt β L σ x - (∑ σ, (L σ) v * wgt β L σ x) * D v (lse β L) x)
  rw [Finset.sum_mul, ← Finset.sum_sub_distrib, Finset.mul_sum]
  --> ⊢ … = ∑ i, β * ((L i) v ^ 2 * wgt β L i x - (L i) v * wgt β L i x * D v (lse β L) x)
  exact Finset.sum_congr rfl fun _ _ => by ring

theorem D2_lse' {v : V} (hv : ∀ σ, L σ v ^ 2 = 1) : D v (D v (lse β L)) = fun x => β * (1 - D v (lse β L) x ^ 2) := by
  ext; /-> ⊢ D v (D v (lse β L)) x✝ = β * (1 - D v (lse β L) x✝ ^ 2) -/ simp [D2_lse hβ, hv, sum_wgt hβ]

/-- Covariances are controlled by the second derivative. -/
theorem cov_lse {u v w : V} (hv : ∀ σ, L σ v ^ 2 = 1) (hw : ∀ σ, L σ w = L σ v * L σ u) (a k : ℝ) (x : V) :
    2 * k * (D w (lse β L) x - a * D v (lse β L) x) + 2 * a * D u (lse β L) x ≤
      D u (D u (lse β L)) x / β + D u (lse β L) x ^ 2 + (a ^ 2 + k ^ 2) := by
  rw [D2_lse hβ, mul_div_cancel_left₀ _ hβ.ne', sub_add_cancel, ← mul_one (a ^ 2 + _), ← sum_wgt hβ L x]
  --> ⊢ … ≤ ∑ σ, (L σ) u ^ 2 * wgt β L σ x + (a ^ 2 + k ^ 2) * ∑ σ, wgt β L σ x
  simp only [D_lse hβ, Finset.mul_sum, ← Finset.sum_sub_distrib, ← Finset.sum_add_distrib, hw]
  --> ⊢ ∑ x_1, (2 * k * ((L x_1) v * (L x_1) u * wgt β L x_1 x - a * ((L x_1) v * wgt β L x_1 x)) + 2 * a * ((L x_1) u * wgt β L x_1 x)) ≤ ∑ x_1, ((L x_1) u ^ 2 * wgt β L x_1 x + (a ^ 2 + k ^ 2) * wgt β L x_1 x)
  refine Finset.sum_le_sum fun σ _ => ?_
  --> σ : C;  x✝ : σ ∈ Finset.univ
  --> ⊢ 2 * k * ((L σ) v * (L σ) u * wgt β L σ x - a * ((L σ) v * wgt β L σ x)) + 2 * a * ((L σ) u * wgt β L σ x) ≤ (L σ) u ^ 2 * wgt β L σ x + (a ^ 2 + k ^ 2) * wgt β L σ x
  have : 0 ≤ wgt β L σ x := exp_nonneg _
  linear_combination mul_nonneg this (sq_nonneg (L σ u - a - k * L σ v)) + k ^ 2 * wgt β L σ x * hv σ

theorem reg_lse {v : V} (hv : ∀ σ, L σ v ^ 2 = 1) : Reg β v (lse β L) := by
  have hp := pot_lse hβ L
  --> hp : Pot (lse β L)
  have e := D2_lse' hβ L hv
  --> e : D v (D v (lse β L)) = fun x => β * (1 - D v (lse β L) x ^ 2)
  refine ⟨hβ, hp, fun x => by rw [e]; linarith, fun x => ?_⟩
  --> x : V
  --> ⊢ |D v (D v (D v (lse β L))) x| + 3 / 2 * D v (D v (lse β L)) x ^ 2 ≤ 7 * β * D v (D v (lse β L)) x
  have b : |D v (lse β L) x| ≤ 1 := by
    rw [D_lse hβ, ← sum_wgt hβ L x]
    --> ⊢ |∑ σ, (L σ) v * wgt β L σ x| ≤ ∑ σ, wgt β L σ x
    refine (Finset.abs_sum_le_sum_abs _ _).trans (Finset.sum_le_sum fun σ _ => ?_)
    --> σ : C;  x✝ : σ ∈ Finset.univ  ⊢ |(L σ) v * wgt β L σ x| ≤ wgt β L σ x
    simp [wgt, exp_pos, ← sq_le_one_iff_abs_le_one, hv]
  have p : 0 ≤ β * (1 - D v (lse β L) x ^ 2) := mul_nonneg hβ.le (by simpa using b)
  rw [e]
  --> ⊢ |D v (fun x => β * (1 - D v (lse β L) x ^ 2)) x| + 3 / 2 * (fun x => β * (1 - D v (lse β L) x ^ 2)) x ^ 2 ≤ 7 * β * (fun x => β * (1 - D v (lse β L) x ^ 2)) x
  der [e]
  --> ⊢ |β * (0 - 2 * (β * (1 - D v (lse β L) x ^ 2) * D v (lse β L) x))| + 3 / 2 * (β * (1 - D v (lse β L) x ^ 2)) ^ 2 ≤ 7 * β * (β * (1 - D v (lse β L) x ^ 2))
  generalize D v (lse β L) x = a at *
  --> a : ℝ;  b : |a| ≤ 1;  p : 0 ≤ β * (1 - a ^ 2)
  --> ⊢ |β * (0 - 2 * (β * (1 - a ^ 2) * a))| + 3 / 2 * (β * (1 - a ^ 2)) ^ 2 ≤ 7 * β * (β * (1 - a ^ 2))
  have q : β * (1 - a ^ 2) ≤ β := by nlinarith [sq_nonneg a]
  generalize β * (1 - a ^ 2) = c at *
  --> c : ℝ;  p : 0 ≤ c;  q : c ≤ β  ⊢ |β * (0 - 2 * (c * a))| + 3 / 2 * c ^ 2 ≤ 7 * β * c
  have := mul_nonneg hβ.le p
  --> this : 0 ≤ β * c
  rw [show β * (0 - 2 * (c * a)) = -(β * c * (2 * a)) by ring, abs_neg, abs_mul, abs_of_nonneg this, abs_mul, abs_two]
  --> ⊢ β * c * (2 * |a|) + 3 / 2 * c ^ 2 ≤ 7 * β * c
  nlinarith

end

/-- One spin. -/
def lc (β : ℝ) : ℝ → ℝ := lse β fun b : Bool => if b then .id ℝ ℝ else -.id ℝ ℝ

variable {β : ℝ} (hβ : 0 < β)
include hβ

theorem reg_lc : Reg β 1 (lc β) := reg_lse hβ _ (by simp)

theorem exp_lc (x : ℝ) : exp (β * lc β x) = exp (β * x) + exp (-β * x) := by simp [lc, exp_lse hβ]

theorem D_lc (x : ℝ) : D 1 (lc β) x = (exp (β * x) - exp (-β * x)) / (exp (β * x) + exp (-β * x)) := by
  simp [lc, D_lse hβ, wgt, mul_sub, exp_sub, exp_lse hβ]; /-> ⊢ rexp (β * x) / (rexp (β * x) + rexp (-(β * x))) + -(rexp (-(β * x)) / (rexp (β * x) + rexp (-(β * x)))) = (rexp (β * x) - rexp (-(β * x))) / (rexp (β * x) + rexp (-(β * x))) -/ ring

theorem D2_lc_pos (x : ℝ) : 0 < D 1 (D 1 (lc β)) x := by
  rw [lc, D2_lse' hβ _ (by simp), ← lc]
  --> ⊢ 0 < (fun x => β * (1 - D 1 (lc β) x ^ 2)) x
  refine mul_pos hβ ?_
  --> ⊢ 0 < 1 - D 1 (lc β) x ^ 2
  rw [D_lc hβ, sub_pos, div_pow, div_lt_one (by positivity)]
  --> ⊢ (rexp (β * x) - rexp (-β * x)) ^ 2 < (rexp (β * x) + rexp (-β * x)) ^ 2
  linarith [mul_pos (exp_pos (β * x)) (exp_pos (-β * x))]

theorem lc_eq (x : ℝ) : lc β x = |x| + log (1 + exp (-(2 * |x| * β))) / β := by
  refine mul_left_cancel₀ hβ.ne' (exp_injective ?_)
  --> ⊢ rexp (β * lc β x) = rexp (β * (|x| + log (1 + rexp (-(2 * |x| * β))) / β))
  rw [exp_lc hβ, mul_add, exp_add, mul_div_cancel₀ _ hβ.ne', exp_log (by positivity), mul_add, ← exp_add]
  --> ⊢ rexp (β * x) + rexp (-β * x) = rexp (β * |x|) * 1 + rexp (β * |x| + -(2 * |x| * β))
  rcases abs_choice x with h | h <;> rw [h] <;> ring_nf

theorem abs_le_lc (x : ℝ) : |x| ≤ lc β x := by
  rw [lc_eq hβ]
  --> ⊢ |x| ≤ |x| + log (1 + rexp (-(2 * |x| * β))) / β
  exact le_add_of_nonneg_right (div_nonneg (log_nonneg (by simp [exp_nonneg])) hβ.le)

theorem lc_le (x : ℝ) : lc β x ≤ |x| + 1 / β := by
  rw [lc_eq hβ]
  --> ⊢ |x| + log (1 + rexp (-(2 * |x| * β))) / β ≤ |x| + 1 / β
  gcongr
  --> ⊢ log (1 + rexp (-(2 * |x| * β))) ≤ 1
  refine (log_le_sub_one_of_pos (by positivity)).trans ?_
  --> ⊢ 1 + rexp (-(2 * |x| * β)) - 1 ≤ 1
  simp [hβ]

theorem lc_anti {β' : ℝ} (h : β ≤ β') (x : ℝ) : lc β' x ≤ lc β x := by
  rw [lc_eq hβ, lc_eq (hβ.trans_le h)]
  --> ⊢ |x| + log (1 + rexp (-(2 * |x| * β'))) / β' ≤ |x| + log (1 + rexp (-(2 * |x| * β))) / β
  gcongr
  --> ⊢ 0 ≤ log (1 + rexp (-(2 * |x| * β)))
  exact log_nonneg (by simp [exp_nonneg])

end SG

end
end

section -- B.Mono


/-! Monotonicity properties of one step in one dimension. -/
noncomputable section
namespace SG
open Real

variable {f g O w : ℝ → ℝ} {m m' s s' x β : ℝ}

/-- Even and increasing away from zero. -/
def EI (O : ℝ → ℝ) : Prop := ∀ x y, |x| ≤ |y| → O x ≤ O y

structure OI (g : ℝ → ℝ) : Prop where
  mono : Monotone g
  odd : ∀ x, g (-x) = -g x

structure Inc (O : ℝ → ℝ) : Prop where
  sm : Sm O
  even : ∀ x, O (-x) = O x
  d : ∀ x, 0 ≤ x → 0 ≤ D 1 O x

structure Cvx (f : ℝ → ℝ) : Prop where
  pot : Pot f
  even : ∀ x, f (-x) = f x
  d2 : ∀ x, 0 < D 1 (D 1 f) x

def Le (f g : ℝ → ℝ) : Prop := ∀ x, 0 ≤ x → D 1 f x ≤ D 1 g x

theorem odd_D (h : ∀ x, f (-x) = f x) (x : ℝ) : D 1 f (-x) = -D 1 f x := by
  simpa [h, D] using deriv_comp_neg f (-x)

theorem OI.nonneg (h : OI g) (hx : 0 ≤ x) : 0 ≤ g x := by linarith [h.odd x, h.mono (neg_le_self hx)]

theorem EI.of (e : ∀ x, O (-x) = O x) (h : ∀ x y, 0 ≤ x → x ≤ y → O x ≤ O y) : EI O := fun x y k => by
  --> ⊢ O x ≤ O y
  have (x : ℝ) : O |x| = O x := by rcases abs_choice x with h | h <;> simp [h, e]
  simpa only [this] using h _ _ (abs_nonneg x) k

theorem OI.mul (h : OI f) (k : OI g) : EI fun x => f x * g x :=
  .of (by simp [h.odd, k.odd]) fun _ _ a b => mul_le_mul (h.mono b) (k.mono b) (k.nonneg a) (h.nonneg (a.trans b))

theorem Inc.ei (h : Inc O) : EI O := .of h.even fun _ _ a b => le_of_deriv' b h.sm.has fun _ c _ => h.d _ (a.trans c.le)

theorem Cvx.strict (h : Cvx f) : StrictMono (D 1 f) := strictMono_of_deriv_pos h.d2
theorem Cvx.oi (h : Cvx f) : OI (D 1 f) := ⟨h.strict.monotone, odd_D h.even⟩

theorem Cvx.inc (h : Cvx f) : Inc fun x => D 1 f x ^ 2 := by
  have := h.pot
  --> this : Pot f
  refine ⟨by fp, by simp [h.oi.odd], fun x hx => ?_⟩
  --> x : ℝ;  hx : 0 ≤ x  ⊢ 0 ≤ D 1 (fun x => D 1 f x ^ 2) x
  der []
  --> ⊢ 0 ≤ 2 * (D 1 (D 1 f) x * D 1 f x)
  positivity [h.d2 x, h.oi.nonneg hx]

theorem Cvx.add_const (h : Cvx f) (c : ℝ) : Cvx fun x => f x + c :=
  have := h.pot
  ⟨⟨by fp, by fp⟩, by simp [h.even], by simp [h.d2]⟩

theorem cvx_lc (h : 0 < β) : Cvx (lc β) := ⟨(reg_lc h).pot, by simp [lc_eq h], D2_lc_pos h⟩

theorem T_lc (h : 0 < β) (hs : 0 ≤ s) : T (g1 s) β (lc β) = fun x => lc β x + β * s / 2 := by
  ext x
  --> x : ℝ  ⊢ T (g1 s) β (lc β) x = lc β x + β * s / 2
  refine mul_left_cancel₀ h.ne' (exp_injective ?_)
  --> ⊢ rexp (β * T (g1 s) β (lc β) x) = rexp (β * (lc β x + β * s / 2))
  simp only [exp_T _ h.ne' (reg_lc h).pot.lg, mul_add, exp_add, exp_lc h]
  --> ⊢ P (g1 s) (fun x => rexp (β * x) + rexp (-β * x)) x = (rexp (β * x) + rexp (-β * x)) * rexp (β * (β * s / 2))
  lin (P_ker (g1 s))
  --> ⊢ P (g1 s) (fun x => rexp (β * x)) x + P (g1 s) (fun x => rexp (-β * x)) x = …
  rw [P_exp hs, P_exp hs]
  --> ⊢ rexp (β * x) * rexp (β ^ 2 * s / 2) + rexp (-β * x) * rexp ((-β) ^ 2 * s / 2) = …
  ring_nf

def th (c y : ℝ) : ℝ := D 1 (lc 1) (c * y)

@[fun_prop] theorem eg_th (c : ℝ) : EG (th c) := ((reg_lc one_pos).pot.sm.eg_d 1).comp (by fp)

theorem oi_th (h : 0 ≤ x) : OI (th x) :=
  ⟨(cvx_lc one_pos).oi.mono.comp (monotone_mul_left_of_nonneg h), by simp [th, (cvx_lc one_pos).oi.odd]⟩

theorem P_odd (h : ∀ x, g (-x) = -g x) : P (g1 s) g 0 = 0 := by
  have := P_symm s g 0
  --> this : P (g1 s) g (-0) = P (g1 s) (fun y => g (-y)) 0
  simp only [h, (P_ker _).neg, neg_zero] at this
  --> this : P (g1 s) g 0 = -P (g1 s) g 0
  linarith

theorem Cvx.fold (h : Cvx f) (hs : 0 < s) (hg : EG g) (o : ∀ x, g (-x) = -g x) (x : ℝ) :
    Q (g1 s) m f g x = Q (g1 s) m f (fun y => th (x / s) y * g y) x := by
  have := h.pot
  --> this : Pot f
  rw [← sub_eq_zero, ← congrFun ((Q_ker _ m h.pot.lg).sub hg (by fp)), Q, P_shift hs, P_odd]
  --> ⊢ rexp (-x ^ 2 / s / 2) * 0 / P (g1 s) (fun x => rexp (m * f x)) x = 0
  · simp
  --> ⊢ ∀ (x_1 : ℝ), (g (-x_1) - th (x / s) (-x_1) * g (-x_1)) * rexp (m * f (-x_1)) * rexp (x / s * -x_1) = -((g x_1 - th (x / s) x_1 * g x_1) * rexp (m * f x_1) * rexp (x / s * x_1))
  intro y
  --> y : ℝ
  --> ⊢ (g (-y) - th (x / s) (-y) * g (-y)) * rexp (m * f (-y)) * rexp (x / s * -y) = -((g y - th (x / s) y * g y) * rexp (m * f y) * rexp (x / s * y))
  simp only [o, h.even, th, D_lc one_pos, mul_neg, neg_mul, one_mul, exp_neg]
  --> ⊢ (-g y - -(((rexp (x / s * y))⁻¹ - (rexp (x / s * y))⁻¹⁻¹) / ((rexp (x / s * y))⁻¹ + (rexp (x / s * y))⁻¹⁻¹) * g y)) * rexp (m * f y) * (rexp (x / s * y))⁻¹ = -((g y - (rexp (x / s * y) - (rexp (x / s * y))⁻¹) / (rexp (x / s * y) + (rexp (x / s * y))⁻¹) * g y) * rexp (m * f y) * rexp (x / s * y))
  generalize exp (m * f y) = a
  --> a : ℝ  ⊢ … * a * (rexp (x / s * y))⁻¹ = -(… * a * rexp (x / s * y))
  have := exp_pos (x / s * y)
  --> this : 0 < rexp (x / s * y)
  generalize exp (x / s * y) = b at *
  --> b : ℝ;  this : 0 < b
  --> ⊢ (-g y - -((b⁻¹ - b⁻¹⁻¹) / (b⁻¹ + b⁻¹⁻¹) * g y)) * a * b⁻¹ = -((g y - (b - b⁻¹) / (b + b⁻¹) * g y) * a * b)
  field

theorem Cvx.fold' (h : Cvx f) (s m : ℝ) (hx : 0 ≤ x) : ∃ w, OI w ∧ EG w ∧ ∀ g, EG g → (∀ x, g (-x) = -g x) →
    Q (g1 s) m f g x = Q (g1 s) m f (fun y => w y * g y) x := by
  rcases lt_or_ge 0 s with hs | hs
  --> hs : 0 < s
  · exact ⟨_, oi_th (div_nonneg hx hs.le), eg_th _, fun g hg o => h.fold hs hg o x⟩
  --> hs : s ≤ 0
  refine ⟨(· / x), ⟨monotone_div_right_of_nonneg hx, fun _ => neg_div ..⟩, by fp, fun g _ o => ?_⟩
  --> g : ℝ → ℝ;  x✝ : EG g;  o : ∀ (x : ℝ), g (-x) = -g x
  --> ⊢ Q (g1 s) m f g x = Q (g1 s) m f (fun y => (fun x_1 => x_1 / x) y * g y) x
  rcases eq_or_ne x 0 with rfl | k
  --> hx : 0 ≤ 0  ⊢ Q (g1 s) m f g 0 = Q (g1 s) m f (fun y => (fun x => x / 0) y * g y) 0
  · have : g 0 = 0 := by simpa [self_eq_neg] using o 0
    simp [Q, P_g1, sqrt_eq_zero_of_nonpos hs, this]
  --> k : x ≠ 0
  · simp [Q, P_g1, sqrt_eq_zero_of_nonpos hs, k]

theorem Cvx.odd_nonneg (h : Cvx f) (hx : 0 ≤ x) (hg : EG g) (o : ∀ x, g (-x) = -g x)
    (p : ∀ x, 0 ≤ x → 0 ≤ g x) : 0 ≤ Q (g1 s) m f g x := by
  obtain ⟨w, hw, -, e⟩ := h.fold' s m hx
  --> w : ℝ → ℝ;  hw : OI w
  --> e : ∀ (g : ℝ → ℝ), EG g → (∀ (x : ℝ), g (-x) = -g x) → Q (g1 s) m f g x = Q (g1 s) m f (fun y => w y * g y) x
  rw [e g hg o]
  --> ⊢ 0 ≤ Q (g1 s) m f (fun y => w y * g y) x
  refine (Q_ker _ m h.pot.lg).nonneg (fun y => ?_) x
  --> y : ℝ  ⊢ 0 ≤ w y * g y
  have := mul_nonneg (hw.nonneg (abs_nonneg y)) (p _ (abs_nonneg y))
  --> this : 0 ≤ w |y| * g |y|
  rcases abs_choice y with k | k <;> simpa [k, o, hw.odd] using this

theorem IsKer.cheb {A : (ℝ → ℝ) → ℝ → ℝ} (h : IsKer A) (hf : EI f) (hg : EI g) (x : ℝ)
    (ef : EG f := by fp) (eg : EG g := by fp) : A f x * A g x ≤ A (fun y => f y * g y) x := by
  have k (z) := h.mono (f := fun y => f y * g z + f z * g y) (g := fun y => f y * g y + f z * g z) (fun y => by
    --> z y : ℝ  ⊢ f y * g z + f z * g y ≤ f y * g y + f z * g z
    rcases le_total |y| |z| with l | l <;> nlinarith [hf _ _ l, hg _ _ l]) x
  --> k : ∀ (z : ℝ), A (fun y => f y * g z + f z * g y) x ≤ A (fun y => f y * g y + f z * g z) x
  lin h at k
  --> k : ∀ (z : ℝ), A f x * g z + f z * A g x ≤ A (fun x => f x * g x) x + f z * g z
  have := h.mono k x
  --> this : A (fun x_1 => A f x * g x_1 + f x_1 * A g x) x ≤ A (fun x_1 => A (fun x => f x * g x) x + f x_1 * g x_1) x
  lin h at this
  --> this : A f x * A g x + A f x * A g x ≤ A (fun x => f x * g x) x + A (fun x => f x * g x) x
  linarith

theorem Cvx.cheb (h : Cvx f) (hx : 0 ≤ x) (hg : OI g) (hO : EI O) (eg : EG g) (eO : EG O) :
    Q (g1 s) m f g x * Q (g1 s) m f O x ≤ Q (g1 s) m f (fun y => g y * O y) x := by
  obtain ⟨w, hw, ew, e⟩ := h.fold' s m hx
  --> w : ℝ → ℝ;  hw : OI w;  ew : EG w
  --> e : ∀ (g : ℝ → ℝ), EG g → (∀ (x : ℝ), g (-x) = -g x) → Q (g1 s) m f g x = Q (g1 s) m f (fun y => w y * g y) x
  have (y : ℝ) : O (-y) = O y := le_antisymm (hO _ _ (by simp)) (hO _ _ (by simp))
  rw [e g eg hg.odd, e _ (eg.mul eO) (by simp [this, hg.odd])]
  --> ⊢ Q (g1 s) m f (fun y => w y * g y) x * Q (g1 s) m f O x ≤ Q (g1 s) m f (fun y => w y * (g y * O y)) x
  simpa only [mul_assoc] using (Q_ker (g1 s) m h.pot.lg).cheb (hw.mul hg) hO x

theorem Le.tilt (h : Le f g) (hf : Cvx f) (hg : Cvx g) (hm : 0 ≤ m) (hm' : m ≤ m') (eO : EG O)
    (hO : EI O ∨ OI O ∧ 0 ≤ x) : Q (g1 s) m f O x ≤ Q (g1 s) m' g O x := by
  have pf := hf.pot
  --> pf : Pot f
  have pg := hg.pot
  --> pg : Pot g
  have i : Inc fun y => m' * g y - m * f y := ⟨by fp, by simp [hf.even, hg.even], fun y hy => by
    --> y : ℝ;  hy : 0 ≤ y  ⊢ 0 ≤ D 1 (fun y => m' * g y - m * f y) y
    der []; /-> ⊢ 0 ≤ m' * D 1 g y - m * D 1 f y -/ nlinarith [h y hy, hg.oi.nonneg hy]⟩
  have e : EI fun y => exp (m' * g y - m * f y) := fun _ _ k => exp_le_exp.2 (i.ei _ _ k)
  have := hO.elim (fun k => (Q_ker (g1 s) m pf.lg).cheb k e x) fun k => hf.cheb k.2 k.1 e eO (by fp)
  --> this : Q (g1 s) m f O x * Q (g1 s) m f (fun y => rexp (m' * g y - m * f y)) x ≤ Q (g1 s) m f (fun y => O y * rexp (m' * g y - m * f y)) x
  generalize Q (g1 s) m f O x = c at *
  --> c : ℝ
  --> this : c * Q (g1 s) m f (fun y => rexp (m' * g y - m * f y)) x ≤ Q (g1 s) m f (fun y => O y * rexp (m' * g y - m * f y)) x
  --> ⊢ c ≤ Q (g1 s) m' g O x
  simp only [Q, mul_assoc, ← exp_add, sub_add_cancel] at this
  --> this : c * (P (g1 s) (fun x => rexp (m' * g x)) x / P (g1 s) (fun x => rexp (m * f x)) x) ≤ P (g1 s) (fun x => O x * rexp (m' * g x)) x / P (g1 s) (fun x => rexp (m * f x)) x
  rwa [← mul_div_assoc, div_le_div_iff_of_pos_right (P_exp_pos _ (by fp) _),
    ← le_div_iff₀ (P_exp_pos _ (by fp) _)] at this

theorem Le.t (h : Le f g) (hf : Cvx f) (hg : Cvx g) (hm : 0 < m) (hm' : m ≤ m') :
    Le (T (g1 s) m f) (T (g1 s) m' g) := fun x hx => by
  --> ⊢ D 1 (T (g1 s) m f) x ≤ D 1 (T (g1 s) m' g) x
  have pf := hf.pot
  --> pf : Pot f
  have pg := hg.pot
  --> pg : Pot g
  rw [D_T _ hm.ne' pf, D_T _ (hm.trans_le hm').ne' pg]
  --> ⊢ Q (g1 s) m f (D 1 f) x ≤ Q (g1 s) m' g (D 1 g) x
  refine (h.tilt hf hg hm.le hm' (by fp) (.inr ⟨hf.oi, hx⟩)).trans ?_
  --> ⊢ Q (g1 s) m' g (D 1 f) x ≤ Q (g1 s) m' g (D 1 g) x
  rw [← sub_nonneg, ← congrFun ((Q_ker _ m' pg.lg).sub (by fp) (by fp))]
  --> ⊢ 0 ≤ Q (g1 s) m' g (fun x => D 1 g x - D 1 f x) x
  exact hg.odd_nonneg hx (by fp) (fun y => by rw [hf.oi.odd, hg.oi.odd]; ring) fun y hy => sub_nonneg.2 (h y hy)

theorem Cvx.t (h : Cvx f) (hm : 0 < m) (s : ℝ) : Cvx (T (g1 s) m f) := by
  have pf := h.pot
  --> pf : Pot f
  refine ⟨by fp, by simp [T, P_symm, h.even], fun x => lt_of_lt_of_le ?_ (Q_D2_le _ hm pf 1 x)⟩
  --> x : ℝ  ⊢ 0 < Q (g1 s) m f (D 1 (D 1 f)) x
  exact div_pos (P_pos _ (by fp) (fun y => mul_pos (h.d2 y) (exp_pos _)) x) (P_exp_pos _ (by fp) _)

theorem Inc.q (h : Inc O) (hf : Cvx f) (hm : 0 ≤ m) (s : ℝ) : Inc (Q (g1 s) m f O) := by
  have pf := hf.pot
  --> pf : Pot f
  have sO := h.sm
  --> sO : Sm O
  refine ⟨by fp, by simp [Q, P_symm, h.even, hf.even], fun x hx => ?_⟩
  --> x : ℝ;  hx : 0 ≤ x  ⊢ 0 ≤ D 1 (Q (g1 s) m f O) x
  der []
  --> ⊢ 0 ≤ Q (g1 s) m f (D 1 O) x + m * (Q (g1 s) m f (fun x => O x * D 1 f x) x - Q (g1 s) m f O x * Q (g1 s) m f (D 1 f) x)
  refine add_nonneg (hf.odd_nonneg hx (by fp) (odd_D h.even) h.d) (mul_nonneg hm (sub_nonneg.2 ?_))
  --> ⊢ Q (g1 s) m f O x * Q (g1 s) m f (D 1 f) x ≤ Q (g1 s) m f (fun x => O x * D 1 f x) x
  simpa only [mul_comm] using hf.cheb hx hf.oi h.ei (by fp) (by fp)

theorem Inc.mono_var (h : Inc O) (hf : Cvx f) (hm : 0 ≤ m) (hs : x ^ 2 ≤ s) (hs' : s ≤ s') :
    Q (g1 s) m f O x ≤ Q (g1 s') m f O x := by
  have pf := hf.pot
  --> pf : Pot f
  have sO := h.sm
  --> sO : Sm O
  have s0 := (sq_nonneg x).trans hs
  --> s0 : 0 ≤ s
  refine le_of_deriv (f := fun s => Q (g1 s) m f O x) hs' (cont_Q1 pf.lg sO.eg continuous_id continuous_const)
    (fun t ht _ => heat_Q pf sO (s0.trans_lt ht) x) fun t ht _ => div_nonneg ?_ (by linarith)
  --> t : ℝ;  ht : s < t;  x✝ : t < s'
  --> ⊢ 0 ≤ Q (g1 t) m f (fun y => (y - x) * D 1 O y) x + m * (Q (g1 t) m f (fun y => (y - x) * (O y * D 1 f y)) x - Q (g1 t) m f O x * Q (g1 t) m f (fun y => (y - x) * D 1 f y) x)
  have t0 := s0.trans_lt ht
  --> t0 : 0 < t
  have A := Q_ker (g1 t) m pf.lg
  --> A : IsKer (Q (g1 t) m f)
  have e {g} (hg : EG g) (o : ∀ x, g (-x) = -g x) :
      Q (g1 t) m f (fun y => (y - x) * g y) x = Q (g1 t) m f (fun y => (y - x * th (x / t) y) * g y) x := by
    simp only [sub_mul, mul_assoc]
    --> ⊢ Q (g1 t) m f (fun y => y * g y - x * g y) x = Q (g1 t) m f (fun y => y * g y - x * (th (x / t) y * g y)) x
    lin A
    --> ⊢ Q (g1 t) m f (fun x => x * g x) x - x * Q (g1 t) m f g x = Q (g1 t) m f (fun x => x * g x) x - x * Q (g1 t) m f (fun x_1 => th (x / t) x_1 * g x_1) x
    rw [hf.fold t0 hg o]
  have o : OI fun y => y - x * th (x / t) y := by
    refine ⟨fun a b l => le_of_deriv' l (fun y => (hasDerivAt_id' y).fun_sub
      ((((reg_lc one_pos).pot.sm.d 1).along (hasDerivAt_const_mul (x / t))).const_mul x)) fun y _ _ => ?_,
      fun y => by simp [th, (cvx_lc one_pos).oi.odd]; /-> y : ℝ  ⊢ -y + x * D 1 (lc 1) (x / t * y) = x * D 1 (lc 1) (x / t * y) - y -/ ring⟩
    --> a b : ℝ;  l : a ≤ b;  y : ℝ;  x✝¹ : a < y;  x✝ : y < b
    --> ⊢ 0 ≤ 1 - x * D (x / t) (D 1 (lc 1)) (x / t * y)
    rw [D_real, sub_nonneg, ← mul_assoc, mul_div, ← sq]
    --> ⊢ x ^ 2 / t * D 1 (D 1 (lc 1)) (x / t * y) ≤ 1
    exact mul_le_one₀ ((div_le_one t0).2 (by linarith)) (D2_lc_pos one_pos _).le ((reg_lc one_pos).d2 _)
  rw [e (by fp) (odd_D h.even), e (by fp) hf.oi.odd, e (by fp) (by simp [h.even, hf.oi.odd])]
  --> ⊢ 0 ≤ Q (g1 t) m f (fun y => (y - x * th (x / t) y) * D 1 O y) x + m * (Q (g1 t) m f (fun y => (y - x * th (x / t) y) * (O y * D 1 f y)) x - Q (g1 t) m f O x * Q (g1 t) m f (fun y => (y - x * th (x / t) y) * D 1 f y) x)
  refine add_nonneg (A.nonneg (fun y => ?_) x) (mul_nonneg hm (sub_nonneg.2 ?_))
  --> y : ℝ  ⊢ 0 ≤ (y - x * th (x / t) y) * D 1 O y
  · have := mul_nonneg (o.nonneg (abs_nonneg y)) (h.d _ (abs_nonneg y))
    --> this : 0 ≤ (|y| - x * th (x / t) |y|) * D 1 O |y|
    rcases abs_choice y with k | k <;> simpa only [k, o.odd, odd_D h.even, neg_mul_neg] using this
  --> ⊢ … ≤ Q (g1 t) m f (fun y => (y - x * th (x / t) y) * (O y * D 1 f y)) x
  · simpa only [mul_left_comm (O _)] using A.cheb h.ei (o.mul hf.oi) x

end SG

end
end

section -- B.Nice

/-! A priori bounds on solutions of the Parisi equation. -/
noncomputable section
namespace SG
open Real MeasureTheory

variable {f : ℝ → ℝ} {m m' s t β : ℝ}

/-- The normalised step. -/
def Tn (m s : ℝ) (f : ℝ → ℝ) (x : ℝ) : ℝ := T (g1 s) m f x - m * s / 2

theorem Tn_zero (hm : m ≠ 0) : Tn m 0 f = f := by ext; /-> ⊢ Tn m 0 f x✝ = f x✝ -/ simp [Tn, T1_zero hm]

theorem Tn_add (hm : m ≠ 0) (hf : LG f) (hs : 0 ≤ s) (ht : 0 ≤ t) : Tn m s (Tn m t f) = Tn m (s + t) f := by
  unfold Tn
  --> ⊢ (fun x => T (g1 s) m (fun x => T (g1 t) m f x - m * t / 2) x - m * s / 2) = fun x => T (g1 (s + t)) m f x - m * (s + t) / 2
  rw [(g1_add hs ht).tt hm hf, T_sub_const _ hm (by fp)]
  --> ⊢ (fun x => (fun H => T (g1 s) m (T (g1 t) m f) H - m * t / 2) x - m * s / 2) = fun x => T (g1 s) m (T (g1 t) m f) x - m * (s + t) / 2
  ext; /-> ⊢ … x✝ - m * s / 2 = T (g1 s) m (T (g1 t) m f) x✝ - m * (s + t) / 2 -/ ring

theorem D_Tn : D 1 (Tn m s f) = D 1 (T (g1 s) m f) := D_sub_const _ _

structure Nice (β m s : ℝ) (f : ℝ → ℝ) : Prop where
  big : 10 ^ 9 ≤ β
  pos : 0 < m
  le : m ≤ β
  s0 : 0 ≤ s
  reg : Reg β 1 f
  cvx : Cvx f
  low : ∀ x, x ≤ f x
  up : ∀ x, f x ≤ lc (max m 1) x + s / 2
  slope : ∀ x, 0 ≤ x → P (g1 s) (D 1 (lc β)) x ≤ D 1 f x

theorem Nice.start (h : 10 ^ 9 ≤ β) : Nice β β 0 (lc β) := by
  have p : 0 < β := by linarith
  exact ⟨h, p, le_rfl, le_rfl, reg_lc p, cvx_lc p, fun x => (le_abs_self x).trans (abs_le_lc p x),
    by simp [max_eq_left (by linarith : 1 ≤ β)], by simp⟩

theorem Q_zero_m (O : ℝ → ℝ) : Q (g1 s) 0 f O = P (g1 s) O := by ext; /-> ⊢ Q (g1 s) 0 f O x✝ = P (g1 s) O x✝ -/ simp [Q, (P_ker _).const]

namespace Nice
variable (h : Nice β m s f)
include h

theorem anti (p : 0 < m') (k : m' ≤ m) : Nice β m' s f :=
  { h with
    pos := p, le := k.trans h.le
    up := fun x => (h.up x).trans (by gcongr; exact lc_anti (by positivity) (by gcongr) x) }

theorem step (ht : 0 ≤ t) : Nice β m (t + s) (Tn m t f) := by
  have hf := h.reg.pot
  --> hf : Pot f
  have r := h.reg.t (g1 t) h.pos h.le
  --> r : Reg β 1 (T (g1 t) m f)
  have c : Cvx (Tn m t f) := (h.cvx.t h.pos t).add_const _
  have hm := h.pos
  --> hm : 0 < m
  refine ⟨h.big, hm, h.le, add_nonneg ht h.s0, ⟨r.pos, c.pot, by rw [D_Tn]; exact r.two, by rw [D_Tn]; /-> ⊢ ∀ (x : ℝ), |D 1 (D 1 (D 1 (T (g1 t) m f))) x| + 3 / 2 * D 1 (D 1 (T (g1 t) m f)) x ^ 2 ≤ 7 * β * D 1 (D 1 (T (g1 t) m f)) x -/ exact r.three⟩,
    c, fun x => ?_, fun x => ?_, fun x hx => ?_⟩
  --> x : ℝ  ⊢ x ≤ Tn m t f x
  · grw [Tn, ← T_mono _ hm le_rfl LG.id hf.lg h.low, T, P_exp ht, ← exp_add, log_exp]
    --> ⊢ x ≤ (m * x + m ^ 2 * t / 2) / m - m * t / 2
    exact le_of_eq (by field)
  --> x : ℝ  ⊢ Tn m t f x ≤ lc (max m 1) x + (t + s) / 2
  · have p : 0 < max m 1 := by positivity
    have := (reg_lc p).pot.lg
    --> this : LG (lc (max m 1))
    grw [Tn, T_mono _ hm (le_max_left m 1) hf.lg (this.add (.const _)) h.up, T_add_const _ p.ne' this, T_lc p ht]
    --> ⊢ (fun H => (fun x => lc (max m 1) x + max m 1 * t / 2) H + s / 2) x - m * t / 2 ≤ lc (max m 1) x + (t + s) / 2
    nlinarith [max_le_add_of_nonneg hm.le zero_le_one]
  --> x : ℝ;  hx : 0 ≤ x  ⊢ P (g1 (t + s)) (D 1 (lc β)) x ≤ D 1 (Tn m t f) x
  · have l := cvx_lc r.pos
    --> l : Cvx (lc β)
    have e := l.pot.sm.eg_d 1
    --> e : EG (D 1 (lc β))
    rw [D_Tn, D_T _ hm.ne' hf, (g1_add ht h.s0).p e, ← Q_zero_m (f := f)]
    --> ⊢ Q (g1 t) 0 f (P (g1 s) (D 1 (lc β))) x ≤ Q (g1 t) m f (D 1 f) x
    refine le_trans ?_ (Le.tilt (fun _ _ => le_rfl) h.cvx h.cvx le_rfl hm.le (by fp) (.inr ⟨h.cvx.oi, hx⟩))
    --> ⊢ Q (g1 t) 0 f (P (g1 s) (D 1 (lc β))) x ≤ Q (g1 t) 0 f (D 1 f) x
    rw [← sub_nonneg, ← congrFun ((Q_ker _ 0 hf.lg).sub (by fp) (e.p _))]
    --> ⊢ 0 ≤ Q (g1 t) 0 f (fun x => D 1 f x - P (g1 s) (D 1 (lc β)) x) x
    refine h.cvx.odd_nonneg hx (.sub (by fp) (e.p _)) (fun y => ?_) fun y hy => sub_nonneg.2 (h.slope y hy)
    --> y : ℝ  ⊢ D 1 f (-y) - P (g1 s) (D 1 (lc β)) (-y) = -(D 1 f y - P (g1 s) (D 1 (lc β)) y)
    simp only [P_symm, l.oi.odd, h.cvx.oi.odd, (P_ker _).neg]
    --> ⊢ -D 1 f y - -P (g1 s) (D 1 (lc β)) y = -(D 1 f y - P (g1 s) (D 1 (lc β)) y)
    ring

theorem zero_le (hs : s ≤ 2) : f 0 ≤ 2 := by
  grw [h.up, lc_le (by positivity), ← le_max_right m 1, hs]
  --> ⊢ |0| + 1 / 1 + 2 / 2 ≤ 2
  norm_num

theorem far (hs : s ≤ 2) : 1 - 1 / 10 ^ 40 < D 1 f 20 := by
  have p := h.reg.pos
  --> p : 0 < β
  have e := (cvx_lc p).pot.sm.eg_d 1
  --> e : EG (D 1 (lc β))
  have := (P_ker (g1 s)).mono (f := fun y => 1 - 2 * exp (-10 * y)) (g := D 1 (lc β)) (fun y => by
    --> y : ℝ  ⊢ 1 - 2 * rexp (-10 * y) ≤ D 1 (lc β) y
    rw [D_lc p, le_div_iff₀ (by positivity)]
    --> ⊢ (1 - 2 * rexp (-10 * y)) * (rexp (β * y) + rexp (-β * y)) ≤ rexp (β * y) - rexp (-β * y)
    have a := exp_add (-10 * y) (β * y)
    --> a : rexp (-10 * y + β * y) = rexp (-10 * y) * rexp (β * y)
    have b := exp_add (-10 * y) (-β * y)
    --> b : rexp (-10 * y + -β * y) = rexp (-10 * y) * rexp (-β * y)
    have := exp_pos (-10 * y + β * y)
    --> this : 0 < rexp (-10 * y + β * y)
    have := exp_pos (-10 * y + -β * y)
    --> this : 0 < rexp (-10 * y + -β * y)
    rcases le_total y 0 with k | k
    --> k : y ≤ 0
    · linarith [exp_le_exp.2 (by linarith : -β * y ≤ -10 * y + -β * y)]
    --> k : 0 ≤ y
    · linarith [exp_le_exp.2 (by nlinarith only [h.big, k] : -β * y ≤ -10 * y + β * y)]) 20 (hg := e)
  --> this : P (g1 s) (fun y => 1 - 2 * rexp (-10 * y)) 20 ≤ P (g1 s) (D 1 (lc β)) 20
  lin (P_ker (g1 s)) at this
  --> this : 1 - 2 * P (g1 s) (fun x => rexp (-10 * x)) 20 ≤ P (g1 s) (D 1 (lc β)) 20
  refine lt_of_lt_of_le ?_ (this.trans (h.slope 20 (by norm_num)))
  --> ⊢ 1 - 1 / 10 ^ 40 < 1 - 2 * P (g1 s) (fun x => rexp (-10 * x)) 20
  have : exp (-10 * 20 + (-10) ^ 2 * s / 2) ≤ 0.3678794412 ^ 100 := by
    grw [← exp_neg_one_lt_d9, ← exp_nat_mul, hs]; /-> ⊢ rexp (-10 * 20 + (-10) ^ 2 * 2 / 2) ≤ rexp (↑100 * -1) -/ norm_num
  grw [P_exp h.s0, ← exp_add, this]
  --> ⊢ 1 - 1 / 10 ^ 40 < 1 - 2 * 0.3678794412 ^ 100
  norm_num

theorem magnet (ht : 0 ≤ t) (t1 : t ≤ 1) (hs : s * t ^ 2 ≤ 0.249 ^ 2) :
    0.79 * (t * (1 - t ^ 2 / 2)) ≤ D 1 f (1 / 4) := by
  have p := h.reg.pos
  --> p : 0 < β
  have e := (cvx_lc p).pot.sm.eg_d 1
  --> e : EG (D 1 (lc β))
  have o := (cvx_lc p).oi
  --> o : OI (D 1 (lc β))
  have v : 0.999 ≤ D 1 (lc β) 0.001 := by
    rw [D_lc p, le_div_iff₀ (by positivity)]
    --> ⊢ 0.999 * (rexp (β * 1e-3) + rexp (-β * 1e-3)) ≤ rexp (β * 1e-3) - rexp (-β * 1e-3)
    linarith [add_one_le_exp (β * 0.001), h.big, exp_le_one_iff.2 (by linarith : -β * 0.001 ≤ 0)]
  refine le_trans ?_ (h.slope _ (by norm_num))
  --> ⊢ 0.79 * (t * (1 - t ^ 2 / 2)) ≤ P (g1 s) (D 1 (lc β)) (1 / 4)
  generalize D 1 (lc β) = g at *
  --> g : ℝ → ℝ;  e : EG g;  o : OI g;  v : 0.999 ≤ g 1e-3
  --> ⊢ 0.79 * (t * (1 - t ^ 2 / 2)) ≤ P (g1 s) g (1 / 4)
  have sym : 2 * P (g1 s) g (1 / 4) = ∫ z, dens z * (g (1 / 4 + √s * z) + g (1 / 4 - √s * z)) := by
    rw [← int_std, integral_add (EG.int (by fp)) (EG.int (by fp)), two_mul, P_g1]
    --> ⊢ ∫ (z : ℝ), g (1 / 4 + √s * z) ∂std + ∫ (z : ℝ), g (1 / 4 + √s * z) ∂std = ∫ (a : ℝ), g (1 / 4 + √s * a) ∂std + ∫ (a : ℝ), g (1 / 4 - √s * a) ∂std
    congr 1
    --> ⊢ ∫ (z : ℝ), g (1 / 4 + √s * z) ∂std = ∫ (a : ℝ), g (1 / 4 - √s * a) ∂std
    rw [int_std, int_std, ← integral_neg_eq_self]
    --> ⊢ ∫ (x : ℝ), dens (-x) * g (1 / 4 + √s * -x) = ∫ (z : ℝ), dens z * g (1 / 4 - √s * z)
    simp [dens, sub_eq_add_neg]
  have := gaussZ_pos
  --> this : 0 < gaussZ
  have st : √s * t ≤ 0.249 := le_of_sq_le_sq (by rwa [mul_pow, sq_sqrt h.s0]) (by norm_num)
  have t2 : 0 ≤ 1 - t ^ 2 / 2 := by nlinarith
  have : ∫ z, (Set.Icc (-t) t).indicator (fun _ => 0.3957 * (1 - t ^ 2 / 2) * (0.999 + 0.999)) z ≤
      2 * P (g1 s) g (1 / 4) := by
    rw [sym]
    --> ⊢ … ≤ ∫ (z : ℝ), dens z * (g (1 / 4 + √s * z) + g (1 / 4 - √s * z))
    refine integral_mono_of_nonneg (.of_forall (Set.indicator_nonneg fun _ _ => by positivity))
      (EG.int_dens (by fp)) (.of_forall fun z => Set.indicator_apply_le' (fun hz => ?_) fun _ => ?_)
    --> z : ℝ;  hz : z ∈ Set.Icc (-t) t
    --> ⊢ 0.3957 * (1 - t ^ 2 / 2) * (0.999 + 0.999) ≤ (fun z => dens z * (g (1 / 4 + √s * z) + g (1 / 4 - √s * z))) z
    · have := sqrt_nonneg s
      --> this : 0 ≤ √s
      simp only [dens]
      --> ⊢ … ≤ gaussZ⁻¹ * rexp (-z ^ 2 / 2) * …
      gcongr
      --> ⊢ 0.3957 ≤ gaussZ⁻¹
      · grw [gaussZ_le]; /-> ⊢ 0.3957 ≤ 2.527⁻¹ -/ norm_num
      --> ⊢ 1 - t ^ 2 / 2 ≤ rexp (-z ^ 2 / 2)
      · nlinarith only [add_one_le_exp (-z ^ 2 / 2), hz.1, hz.2]
      --> ⊢ 0.999 ≤ g (1 / 4 + √s * z)
      all_goals exact v.trans (o.mono (by nlinarith only [st, hz.1, hz.2, this]))
    --> z : ℝ;  x✝ : z ∉ Set.Icc (-t) t
    --> ⊢ 0 ≤ (fun z => dens z * (g (1 / 4 + √s * z) + g (1 / 4 - √s * z))) z
    · refine mul_nonneg (by unfold dens; positivity) ?_
      --> ⊢ 0 ≤ g (1 / 4 + √s * z) + g (1 / 4 - √s * z)
      linarith [o.odd (1 / 4 + √s * z), o.mono (by linarith : -(1 / 4 + √s * z) ≤ 1 / 4 - √s * z)]
  --> this : ∫ (z : ℝ), (Set.Icc (-t) t).indicator (fun x => 0.3957 * (1 - t ^ 2 / 2) * (0.999 + 0.999)) z ≤ 2 * P (g1 s) g (1 / 4)
  rw [integral_indicator_const _ measurableSet_Icc, volume_real_Icc_of_le (by linarith), smul_eq_mul] at this
  --> this : (t - -t) * (0.3957 * (1 - t ^ 2 / 2) * (0.999 + 0.999)) ≤ 2 * P (g1 s) g (1 / 4)
  linarith [mul_nonneg ht t2]

end Nice
end SG

end
end

section -- B.Slab


/-! Comparison of a Gaussian step with polynomial certificates on one slab of time. -/
noncomputable section
namespace SG
open Real Set Filter Topology

variable {f g : ℝ → ℝ} {a b d t z m s β M : ℝ}

theorem deriv_left (h : HasDerivAt g d t) (l : a < t) (k : ∀ x ∈ Ioo a t, g x ≤ g t) : 0 ≤ d := by
  refine ge_of_tendsto (hasDerivAt_iff_tendsto_slope_left_right.1 h).1 ?_
  --> ⊢ ∀ᶠ (c : ℝ) in 𝓝[<] t, 0 ≤ slope g t c
  filter_upwards [Ioo_mem_nhdsLT l] with x hx
  --> x : ℝ;  hx : x ∈ Ioo a t  ⊢ 0 ≤ slope g t x
  rw [slope_def_field]
  --> ⊢ 0 ≤ (g x - g t) / (x - t)
  exact div_nonneg_of_nonpos (sub_nonpos.2 (k x hx)) (sub_nonpos.2 hx.2.le)

theorem deriv_right (h : HasDerivAt g d t) (l : t < a) (k : ∀ x ∈ Ioo t a, g x ≤ g t) : d ≤ 0 := by
  refine le_of_tendsto (hasDerivAt_iff_tendsto_slope_left_right.1 h).2 ?_
  --> ⊢ ∀ᶠ (c : ℝ) in 𝓝[>] t, slope g t c ≤ 0
  filter_upwards [Ioo_mem_nhdsGT l] with x hx
  --> x : ℝ;  hx : x ∈ Ioo t a  ⊢ slope g t x ≤ 0
  rw [slope_def_field]
  --> ⊢ (g x - g t) / (x - t) ≤ 0
  exact div_nonpos_of_nonpos_of_nonneg (sub_nonpos.2 (k x hx)) (sub_nonneg.2 hx.1.le)

theorem second_test (h : ∀ x, HasDerivAt f (g x) x) (k : HasDerivAt g d t) (l : IsLocalMax f t) : d ≤ 0 := by
  obtain rfl := deriv_eq h
  --> h : ∀ (x : ℝ), HasDerivAt f (deriv f x) x;  k : HasDerivAt (deriv f) d t
  obtain rfl := k.deriv
  --> k : HasDerivAt (deriv f) (deriv (deriv f) t) t  ⊢ deriv (deriv f) t ≤ 0
  by_contra! c
  --> c : 0 < deriv (deriv f) t  ⊢ False
  have e : f =ᶠ[𝓝 t] fun _ => f t := eventuallyEq_of_isMinFilter_of_isMaxFilter
    (isLocalMin_of_deriv_deriv_pos c l.deriv_eq_zero (h t).continuousAt) l
  --> e : f =ᶠ[𝓝 t] fun x => f t
  simp [e.deriv.deriv_eq] at c

/-- The maximum principle. -/
theorem max_principle {w : ℝ → ℝ → ℝ} (c : Continuous w.uncurry) (ab : a ≤ b) (h0 : ∀ z ∈ II, w a z ≤ M)
    (h : ∀ t ∈ Ioc a b, ∀ z ∈ II, (∀ x ∈ II, w t x ≤ w t z) →
      ∃ g d, HasDerivAt g d t ∧ d ≤ 0 ∧ g t = w t z ∧ ∀ x, g x ≤ w x z) (hz : z ∈ II) : w b z ≤ M := by
  by_contra! bad
  --> bad : M < w b z  ⊢ False
  obtain ⟨ε, ε0, e⟩ := exists_pos_mul_lt (sub_pos.2 bad) (b - a)
  --> ε : ℝ;  ε0 : 0 < ε;  e : (b - a) * ε < w b z - M
  obtain ⟨⟨t, y⟩, ⟨ht, hy⟩, k⟩ := ((isCompact_Icc (a := a) (b := b)).prod isCompact_Icc).exists_isMaxOn
    (f := fun p : ℝ × ℝ => w p.1 p.2 - p.1 * ε) ⟨(b, z), ⟨ab, le_rfl⟩, hz⟩ (Continuous.continuousOn (by fun_prop))
  --> t y : ℝ;  k : IsMaxOn (fun p => w p.1 p.2 - p.1 * ε) (Icc a b ×ˢ Icc (-1) 1) (t, y)
  --> ht : (t, y).1 ∈ Icc a b;  hy : (t, y).2 ∈ Icc (-1) 1
  replace k (s x) (u : s ∈ Icc a b) (v : x ∈ II) : w s x - s * ε ≤ w t y - t * ε := k (mk_mem_prod u v)
  rcases (show a ≤ t from ht.1).eq_or_lt with rfl | l
  --> ht : (a, y).1 ∈ Icc a b;  hy : (a, y).2 ∈ Icc (-1) 1
  --> k : ∀ (s x : ℝ), s ∈ Icc a b → x ∈ II → w s x - s * ε ≤ w a y - a * ε
  · linarith [k b z ⟨ab, le_rfl⟩ hz, h0 y hy]
  --> l : a < t
  obtain ⟨g, d, g1, g2, g3, g4⟩ := h t ⟨l, ht.2⟩ y hy fun x hx => by linarith [k t x ht hx]
  --> g : ℝ → ℝ;  d : ℝ;  g1 : HasDerivAt g d t;  g2 : d ≤ 0;  g3 : g t = w t y
  --> g4 : ∀ (x : ℝ), g x ≤ w x y
  linarith [deriv_left (g1.fun_sub (hasDerivAt_mul_const ε)) l fun x hx => by
    --> x : ℝ;  hx : x ∈ Ioo a t  ⊢ g x - x * ε ≤ g t - t * ε
    linarith [g4 x, k x y ⟨hx.1.le, hx.2.le.trans ht.2⟩ hy]]

theorem has_Tn (hm : m ≠ 0) (hf : Pot f) (hs : 0 < s) (x : ℝ) :
    HasDerivAt (fun s => Tn m s f x) ((Q (g1 s) m f (Gen m 1 f) x - m) / 2) s :=
  sub_div _ m 2 ▸ (heat_T hm hf hs x).sub ((hasDerivAt_const_mul m).div_const 2)

theorem Gen_Tn (hm : m ≠ 0) (hf : Pot f) (x : ℝ) :
    Q (g1 s) m f (Gen m 1 f) x = D 1 (D 1 (Tn m s f)) x + m * D 1 (Tn m s f) x ^ 2 := by
  rw [Q_Gen _ hm hf, Gen, D_Tn]

@[fun_prop] theorem cont_Tn {X : Type*} [TopologicalSpace X] {s x : X → ℝ} (hf : LG f) (hs : Continuous s)
    (hx : Continuous x) : Continuous fun a => Tn m (s a) f (x a) := by unfold Tn; /-> ⊢ Continuous[inst✝, _] fun a => T (g1 (s a)) m f (x a) - m * s a / 2 -/ fun_prop

theorem has_Tn2 (hm : m ≠ 0) (hf : Pot f) {s x : ℝ → ℝ} (h0 : 0 < s t) (hs : HasDerivAt s a t) (hx : HasDerivAt x b t) :
    HasDerivAt (fun t => Tn m (s t) f (x t))
      (a * ((Q (g1 (s t)) m f (Gen m 1 f) (x t) - m) / 2) + b * D 1 (Tn m (s t) f) (x t)) t := by
  have c {O} (h : EG O) := cont_Q1 (m := m) hf.lg h continuous_fst continuous_snd
  --> c : ∀ {O : ℝ → ℝ}, EG O → Continuous fun a => Q (g1 a.1) m f O a.2
  have := (hasStrictFDerivAt_uncurry_coprod (u := (s t, x t)) (f := fun s x => Tn m s f x)
    (f₁ := fun s x => ContinuousLinearMap.toSpanSingleton ℝ ((Q (g1 s) m f (Gen m 1 f) x - m) / 2))
    (f₂ := fun s x => ContinuousLinearMap.toSpanSingleton ℝ (Q (g1 s) m f (D 1 f) x))
    ((continuousAt_const.eventually_lt continuousAt_fst h0).mono fun p h => has_Tn hm hf h p.2)
    (.of_forall fun p => (((hf.t _ m).sm.has _).sub_const _).congr_deriv (congrFun (D_T (g1 p.1) hm hf 1) p.2))
    (ContinuousLinearMap.toSpanSingletonCLE.continuous.comp (((c (by fp)).sub continuous_const).div_const 2)).continuousAt
    (ContinuousLinearMap.toSpanSingletonCLE.continuous.comp (c (by fp))).continuousAt).hasFDerivAt.comp_hasDerivAt t
    (hs.prodMk hx)
  --> this : HasDerivAt ((↿fun s x => Tn m s f x) ∘ fun x_1 => (s x_1, x x_1)) ((((↿fun s x => ContinuousLinearMap.toSpanSingleton ℝ ((Q (g1 s) m f (Gen m 1 f) x - m) / 2)) (s t, x t)).coprod ((↿fun s x => ContinuousLinearMap.toSpanSingleton ℝ (Q (g1 s) m f (D 1 f) x)) (s t, x t))) (a, b)) t
  exact this.congr_deriv (by rw [D_Tn, D_T _ hm hf]; /-> ⊢ (((↿fun s x => ContinuousLinearMap.toSpanSingleton ℝ ((Q (g1 s) m f (Gen m 1 f) x - m) / 2)) (s t, x t)).coprod ((↿fun s x => ContinuousLinearMap.toSpanSingleton ℝ (Q (g1 s) m f (D 1 f) x)) (s t, x t))) (a, b) = … + b * Q (g1 (s t)) m f (D 1 f) (x t) -/ rfl)

/-- Minus the Legendre transform. -/
def Leg (f : ℝ → ℝ) (M : ℝ) : ℝ := sInf ((fun x => f x - x * M) '' Icc (-20) 20)

theorem cont_Leg {X : Type*} [TopologicalSpace X] {f : X → ℝ → ℝ} {M : X → ℝ} (hf : Continuous f.uncurry)
    (hM : Continuous M) : Continuous fun a => Leg (f a) (M a) := isCompact_Icc.continuous_sInf (by fun_prop)

@[fun_prop] theorem cont_Leg' (hf : Continuous f) : Continuous (Leg f) := cont_Leg (by fun_prop) continuous_id

theorem Leg_le (hf : Continuous f) {x : ℝ} (hx : |x| ≤ 20) : Leg f M ≤ f x - x * M :=
  csInf_le (isCompact_Icc.bddBelow_image (by fun_prop)) ⟨x, abs_le.1 hx, rfl⟩

theorem le_Leg (h : ∀ x, |x| ≤ 20 → a ≤ f x - x * M) : a ≤ Leg f M :=
  le_csInf (by simp) (forall_mem_image.2 fun x hx => h x (abs_le.2 hx))

theorem Leg_lip (hf : Continuous f) (a b) : Leg f a - 20 * |a - b| ≤ Leg f b := le_Leg fun x hx => by
  --> ⊢ Leg f a - 20 * |a - b| ≤ f x - x * b
  grw [Leg_le hf hx, ← hx, ← abs_mul, ← neg_le_abs]; /-> ⊢ f x - x * a - -(x * (a - b)) ≤ f x - x * b -/ linarith

theorem Nice.leg_nonneg (h : Nice β m s f) (hM : |M| ≤ 1) : 0 ≤ Leg f M := le_Leg fun x _ => by
  --> ⊢ 0 ≤ f x - x * M
  grw [le_abs_self (x * M), abs_mul, hM, mul_one, sub_nonneg]
  --> ⊢ |x| ≤ f x
  exact abs_le'.2 ⟨h.low x, h.cvx.even x ▸ h.low _⟩

theorem Nice.leg_le (h : Nice β m s f) (hs : s ≤ 2) (M) : Leg f M ≤ 2 :=
  (Leg_le (x := 0) h.reg.pot.lg.1 (by simp)).trans (by simpa using h.zero_le hs)

theorem Nice.inverse (h : Nice β m s f) (hs : s ≤ 2) : ∃ ξ : ℝ → ℝ, ∀ M, |M| ≤ 1 - 1 / 10 ^ 40 →
    |ξ M| ≤ 20 ∧ D 1 f (ξ M) = M ∧ f (ξ M) - ξ M * M = Leg f M ∧ HasDerivAt ξ (D 1 (D 1 f) (ξ M))⁻¹ M := by
  obtain ⟨ξ, e⟩ := h.cvx.strict.injective.hasLeftInverse
  --> ξ : ℝ → ℝ;  e : Function.LeftInverse ξ (D 1 f)
  have hf := h.reg.pot.sm
  --> hf : Sm f
  refine ⟨ξ, fun M hM => ?_⟩
  --> M : ℝ;  hM : |M| ≤ 1 - 1 / 10 ^ 40
  obtain ⟨x, hx, rfl⟩ := intermediate_value_Icc (by simp : (-20 : ℝ) ≤ 20) (hf.eg_d 1).1.continuousOn
    (h.cvx.oi.odd 20 ▸ abs_le.1 (hM.trans (h.far hs).le))
  --> x : ℝ;  hx : x ∈ Icc (-20) 20;  hM : |D 1 f x| ≤ 1 - 1 / 10 ^ 40
  --> ⊢ |ξ (D 1 f x)| ≤ 20 ∧ D 1 f (ξ (D 1 f x)) = D 1 f x ∧ f (ξ (D 1 f x)) - ξ (D 1 f x) * D 1 f x = Leg f (D 1 f x) ∧ HasDerivAt ξ (D 1 (D 1 f) (ξ (D 1 f x)))⁻¹ (D 1 f x)
  rw [e x]
  --> ⊢ |x| ≤ 20 ∧ D 1 f x = D 1 f x ∧ f x - x * D 1 f x = Leg f (D 1 f x) ∧ HasDerivAt ξ (D 1 (D 1 f) x)⁻¹ (D 1 f x)
  refine ⟨abs_le.2 hx, rfl, le_antisymm (le_Leg fun y _ => ?_) (Leg_le hf.eg.1 (abs_le.2 hx)), ?_⟩
  --> y : ℝ;  x✝ : |y| ≤ 20  ⊢ f x - x * D 1 f x ≤ f y - y * D 1 f x
  · have := hf.tangent (y - x) (fun z => by
      --> z : ℝ  ⊢ 0 ≤ D (y - x) (D (y - x) f) z
      der [D_real (y - x)]
      --> ⊢ 0 ≤ (y - x) * ((y - x) * D 1 (D 1 f) z)
      nlinarith only [h.cvx.d2 z, sq_nonneg (y - x)]) x
    --> this : f x + D (y - x) f x ≤ f (x + (y - x))
    rw [add_sub_cancel, D_real] at this
    --> this : f x + (fun x_1 => (y - x) * D 1 f x_1) x ≤ f y
    linarith
  --> ⊢ HasDerivAt ξ (D 1 (D 1 f) x)⁻¹ (D 1 f x)
  · exact ((hasStrictDerivAt_of_hasDerivAt_of_continuousAt (.of_forall (hf.d 1).has)
      ((hf.d 1).eg_d 1).1.continuousAt).to_local_left_inverse (h.cvx.d2 x).ne' (.of_forall e)).hasDerivAt

/-- The lower certificate on a slab: a diffusion with density `rho`, and a martingale `mu` of it. -/
structure LoSlab where
  (om al psi mu dr : Poly)

namespace LoSlab
variable (S S' : LoSlab)

def rho (t z : ℝ) : ℝ := (1 - z ^ 2) * S.psi.d 0 0 t z ^ 2
def rho1 (t z : ℝ) : ℝ := 2 * S.psi.d 0 0 t z * ((1 - z ^ 2) * S.psi.d 0 1 t z - z * S.psi.d 0 0 t z)
def res1 (t z : ℝ) : ℝ := 2 * (1 - z ^ 2) * S.psi.d 0 0 t z * S.psi.d 1 0 t z + S.al.e 0 t ^ 2 *
  ((1 - z ^ 2) * (S.psi.d 0 1 t z ^ 2 + S.psi.d 0 0 t z * S.psi.d 0 2 t z) -
    S.psi.d 0 0 t z * (4 * z * S.psi.d 0 1 t z + S.psi.d 0 0 t z)) - S.dr.d 0 1 t z * S.rho t z - S.dr.d 0 0 t z * S.rho1 t z
def res2 (t z : ℝ) : ℝ := S.rho t z * (S.mu.d 1 0 t z - S.al.e 0 t ^ 2 / 2 * S.mu.d 0 2 t z - S.dr.d 0 0 t z * S.mu.d 0 1 t z)
def gain (t : ℝ) : ℝ := (∫ z in -1..1, S.om.e 0 t * S.al.e 0 t * S.rho t z * S.mu.d 0 1 t z) -
  2 * (∫ z in -1..1, |S.res1 t z|) - 20 * ∫ z in -1..1, |S.res2 t z|
def Lam (t : ℝ) (f : ℝ → ℝ) : ℝ := ∫ z in -1..1, S.rho t z * Leg f (S.mu.d 0 0 t z)

section
variable {X : Type*} [TopologicalSpace X] {t z : X → ℝ} (ht : Continuous t) (hz : Continuous z)
include ht hz
@[fun_prop] theorem cont_rho : Continuous fun x => S.rho (t x) (z x) := by unfold rho; /-> ⊢ Continuous[inst✝, _] fun x => (1 - z x ^ 2) * S.psi.d 0 0 (t x) (z x) ^ 2 -/ fun_prop
@[fun_prop] theorem cont_rho1 : Continuous fun x => S.rho1 (t x) (z x) := by unfold rho1; /-> ⊢ Continuous[inst✝, _] fun x => 2 * S.psi.d 0 0 (t x) (z x) * ((1 - z x ^ 2) * S.psi.d 0 1 (t x) (z x) - z x * S.psi.d 0 0 (t x) (z x)) -/ fun_prop
@[fun_prop] theorem cont_res1 : Continuous fun x => S.res1 (t x) (z x) := by unfold res1; /-> ⊢ Continuous[inst✝, _] fun x => 2 * (1 - z x ^ 2) * S.psi.d 0 0 (t x) (z x) * S.psi.d 1 0 (t x) (z x) + S.al.e 0 (t x) ^ 2 * ((1 - z x ^ 2) * (S.psi.d 0 1 (t x) (z x) ^ 2 + S.psi.d 0 0 (t x) (z x) * S.psi.d 0 2 (t x) (z x)) - S.psi.d 0 0 (t x) (z x) * (4 * z x * S.psi.d 0 1 (t x) (z x) + S.psi.d 0 0 (t x) (z x))) - S.dr.d 0 1 (t x) (z x) * S.rho (t x) (z x) - S.dr.d 0 0 (t x) (z x) * S.rho1 (t x) (z x) -/ fun_prop
@[fun_prop] theorem cont_res2 : Continuous fun x => S.res2 (t x) (z x) := by unfold res2; fun_prop
end

@[fun_prop] theorem cont_gain : Continuous S.gain := by unfold gain; /-> ⊢ Continuous fun t => ((∫ (z : ℝ) in -1..1, S.om.e 0 t * S.al.e 0 t * S.rho t z * S.mu.d 0 1 t z) - 2 * ∫ (z : ℝ) in -1..1, |S.res1 t z|) - 20 * ∫ (z : ℝ) in -1..1, |S.res2 t z| -/ fun_prop

theorem rho_nonneg (t) (hz : z ∈ II) : 0 ≤ S.rho t z := mul_nonneg (by nlinarith [hz.1, hz.2]) (sq_nonneg _)

structure OK (t v y : ℝ) : Prop where
  clock : S.om.e 0 t ^ 2 ≤ v
  mu : ∀ z ∈ II, |S.mu.d 0 0 t z| ≤ 1 - 1 / 10 ^ 40
  mass : ∫ z in -1..1, S.rho t z * (1 - S.mu.d 0 0 t z ^ 2) ≤ y

theorem static {v y} (o : S.OK t v y) (h : Nice β m s f) (hs : s ≤ 2) : ∃ X : ℝ → ℝ, Continuous X ∧ (∀ z, |X z| ≤ 20) ∧
    (∀ z ∈ II, f (X z) - X z * S.mu.d 0 0 t z = Leg f (S.mu.d 0 0 t z)) ∧ S.gain t - m * v / 2 * y ≤
    ∫ z in -1..1, 2 * (1 - z ^ 2) * S.psi.d 0 0 t z * S.psi.d 1 0 t z * (f (X z) - X z * S.mu.d 0 0 t z) +
      S.rho t z * ((D 1 (D 1 f) (X z) + m * D 1 f (X z) ^ 2 - m) / 2 * v - X z * S.mu.d 1 0 t z) := by
  obtain ⟨ξ, hξ⟩ := h.inverse hs
  --> ξ : ℝ → ℝ
  --> hξ : ∀ (M : ℝ), |M| ≤ 1 - 1 / 10 ^ 40 → |ξ M| ≤ 20 ∧ D 1 f (ξ M) = M ∧ f (ξ M) - ξ M * M = Leg f M ∧ HasDerivAt ξ (D 1 (D 1 f) (ξ M))⁻¹ M
  have hf := h.reg.pot.sm
  --> hf : Sm f
  have c0 := hf.eg.1
  --> c0 : Continuous f
  have c1 := (hf.eg_d 1).1
  --> c1 : Continuous (D 1 f)
  have c2 := ((hf.d 1).eg_d 1).1
  --> c2 : Continuous (D 1 (D 1 f))
  obtain ⟨X, cX, bX, eX⟩ : ∃ X : ℝ → ℝ, Continuous X ∧ (∀ z, |X z| ≤ 20) ∧ ∀ z ∈ II, X z = ξ (S.mu.d 0 0 t z) :=
    ⟨IccExtend one_mem_II.1 fun z => ξ (S.mu.d 0 0 t z), .Icc_extend' (continuous_iff_continuousAt.2 fun z =>
      (hξ _ (o.mu z z.2)).2.2.2.continuousAt.comp (f := fun z : II => S.mu.d 0 0 t z) (Continuous.continuousAt (by fun_prop))),
      fun z => (hξ _ (o.mu _ (Subtype.prop _))).1, fun z hz => IccExtend_of_mem _ _ hz⟩
  have k (z) (hz : z ∈ II) := eX z hz ▸ (hξ _ (o.mu z hz)).2
  --> k : ∀ z ∈ II, D 1 f (X z) = S.mu.d 0 0 t z ∧ f (X z) - X z * S.mu.d 0 0 t z = Leg f (S.mu.d 0 0 t z) ∧ HasDerivAt ξ (D 1 (D 1 f) (X z))⁻¹ (S.mu.d 0 0 t z)
  refine ⟨X, cX, bX, fun z hz => (k z hz).2.1, ?_⟩
  --> ⊢ S.gain t - m * v / 2 * y ≤ ∫ (z : ℝ) in -1..1, 2 * (1 - z ^ 2) * S.psi.d 0 0 t z * S.psi.d 1 0 t z * (f (X z) - X z * S.mu.d 0 0 t z) + S.rho t z * ((D 1 (D 1 f) (X z) + m * D 1 f (X z) ^ 2 - m) / 2 * v - X z * S.mu.d 1 0 t z)
  have l0 (z) (hz : z ∈ II) := (h.leg_nonneg ((o.mu z hz).trans (by norm_num))).trans (k z hz).2.1.ge
  --> l0 : ∀ z ∈ II, 0 ≤ f (X z) - X z * S.mu.d 0 0 t z
  have v0 := (sq_nonneg _).trans o.clock
  --> v0 : 0 ≤ v
  have m0 := h.pos
  --> m0 : 0 < m
  generalize hI : (fun z => 2 * (1 - z ^ 2) * S.psi.d 0 0 t z * S.psi.d 1 0 t z * (f (X z) - X z * S.mu.d 0 0 t z) +
      S.rho t z * ((D 1 (D 1 f) (X z) + m * D 1 f (X z) ^ 2 - m) / 2 * v - X z * S.mu.d 1 0 t z)) = I
  --> I : ℝ → ℝ
  --> hI : (fun z => 2 * (1 - z ^ 2) * S.psi.d 0 0 t z * S.psi.d 1 0 t z * (f (X z) - X z * S.mu.d 0 0 t z) + S.rho t z * ((D 1 (D 1 f) (X z) + m * D 1 f (X z) ^ 2 - m) / 2 * v - X z * S.mu.d 1 0 t z)) = I
  --> ⊢ S.gain t - m * v / 2 * y ≤ intervalIntegral I (-1) 1 MeasureTheory.volume
  have cI : Continuous I := by subst I; /-> ⊢ Continuous fun z => 2 * (1 - z ^ 2) * S.psi.d 0 0 t z * S.psi.d 1 0 t z * (f (X z) - X z * S.mu.d 0 0 t z) + S.rho t z * ((D 1 (D 1 f) (X z) + m * D 1 f (X z) ^ 2 - m) / 2 * v - X z * S.mu.d 1 0 t z) -/ fun_prop
  have dX (z) (hz : z ∈ Ioo (-1) 1) := ((k z (Ioo_subset_Icc_self hz)).2.2.comp z (S.mu.has_z 0 0 t z)).congr_of_eventuallyEq
    (f₁ := X) (eventuallyEq_of_mem (Icc_mem_nhds hz.1 hz.2) eX)
  --> dX : ∀ z ∈ Ioo (-1) 1, HasDerivAt X ((D 1 (D 1 f) (X z))⁻¹ * S.mu.d 0 (0 + 1) t z) z
  have dw (z : ℝ) := (hasDerivAt_pow 2 z).const_sub 1
  --> dw : ∀ (z : ℝ), HasDerivAt (fun x => 1 - x ^ 2) (-(↑2 * z ^ (2 - 1))) z
  have d0 (z) : HasDerivAt (S.rho t) (S.rho1 t z) z :=
    ((dw z).fun_mul ((S.psi.has_z 0 0 t z).fun_pow 2)).congr_deriv (by rw [rho1]; /-> z : ℝ  ⊢ -(↑2 * z ^ (2 - 1)) * S.psi.d 0 0 t z ^ 2 + (1 - z ^ 2) * (↑2 * S.psi.d 0 0 t z ^ (2 - 1) * S.psi.d 0 (0 + 1) t z) = 2 * S.psi.d 0 0 t z * ((1 - z ^ 2) * S.psi.d 0 1 t z - z * S.psi.d 0 0 t z) -/ ring)
  have d1 (z) : HasDerivAt (fun z => S.al.e 0 t ^ 2 / 2 * S.rho1 t z - S.dr.d 0 0 t z * S.rho t z)
      (S.res1 t z - 2 * (1 - z ^ 2) * S.psi.d 0 0 t z * S.psi.d 1 0 t z) z :=
    (((((S.psi.has_z 0 0 t z).const_mul 2).fun_mul (((dw z).fun_mul (S.psi.has_z 0 1 t z)).fun_sub
      ((hasDerivAt_id' z).fun_mul (S.psi.has_z 0 0 t z)))).const_mul _).fun_sub
      ((S.dr.has_z 0 0 t z).fun_mul (d0 z))).congr_deriv (by rw [res1]; /-> z : ℝ  ⊢ (long) -/ ring)
  have := intervalIntegral.integral_le_sub_of_hasDeriv_right_of_le (φ := fun z =>
      S.om.e 0 t * S.al.e 0 t * S.rho t z * S.mu.d 0 1 t z - 2 * |S.res1 t z| - 20 * |S.res2 t z| -
        m * v / 2 * (S.rho t z * (1 - S.mu.d 0 0 t z ^ 2)) - I z)
    (g := fun z => (S.al.e 0 t ^ 2 / 2 * S.rho1 t z - S.dr.d 0 0 t z * S.rho t z) * (f (X z) - X z * S.mu.d 0 0 t z) +
      S.al.e 0 t ^ 2 / 2 * S.rho t z * X z * S.mu.d 0 1 t z) one_mem_II.1 (Continuous.continuousOn (by fun_prop))
    (fun z hz => (((d1 z).fun_mul (((hf.has _).comp z (dX z hz)).fun_sub ((dX z hz).fun_mul (S.mu.has_z 0 0 t z)))).fun_add
      ((((d0 z).const_mul _).fun_mul (dX z hz)).fun_mul (S.mu.has_z 0 1 t z))).hasDerivWithinAt)
    (Continuous.integrableOn_Icc (by fun_prop)) fun z hz => ?_
  · intlin at this
    replace this := this.trans (c := 0) (by
      --> ⊢ (S.al.e 0 t ^ 2 / 2 * S.rho1 t 1 - S.dr.d 0 0 t 1 * S.rho t 1) * (f (X 1) - X 1 * S.mu.d 0 0 t 1) + S.al.e 0 t ^ 2 / 2 * S.rho t 1 * X 1 * S.mu.d 0 1 t 1 - ((S.al.e 0 t ^ 2 / 2 * S.rho1 t (-1) - S.dr.d 0 0 t (-1) * S.rho t (-1)) * (f (X (-1)) - X (-1) * S.mu.d 0 0 t (-1)) + S.al.e 0 t ^ 2 / 2 * S.rho t (-1) * X (-1) * S.mu.d 0 1 t (-1)) ≤ 0
      simp only [rho, rho1]
      linear_combination (S.al.e 0 t * S.psi.d 0 0 t 1) ^ 2 * l0 1 one_mem_II +
        (S.al.e 0 t * S.psi.d 0 0 t (-1)) ^ 2 * l0 _ neg_mem_II)
    --> this : ((((∫ (z : ℝ) in -1..1, S.om.e 0 t * S.al.e 0 t * S.rho t z * S.mu.d 0 1 t z) - 2 * ∫ (x : ℝ) in -1..1, |S.res1 t x|) - 20 * ∫ (x : ℝ) in -1..1, |S.res2 t x|) - m * v / 2 * ∫ (x : ℝ) in -1..1, S.rho t x * (1 - S.mu.d 0 0 t x ^ 2)) - ∫ (z : ℝ) in -1..1, I z ≤ 0
    rw [gain]
    --> ⊢ (((∫ (z : ℝ) in -1..1, S.om.e 0 t * S.al.e 0 t * S.rho t z * S.mu.d 0 1 t z) - 2 * ∫ (z : ℝ) in -1..1, |S.res1 t z|) - 20 * ∫ (z : ℝ) in -1..1, |S.res2 t z|) - m * v / 2 * y ≤ …
    linear_combination this + m * v / 2 * o.mass
  --> z : ℝ;  hz : z ∈ Ioo (-1) 1  ⊢ (long)
  replace hz := Ioo_subset_Icc_self hz
  --> hz : z ∈ Icc (-1) 1  ⊢ (long)
  have p := h.cvx.d2 (X z)
  --> p : 0 < D 1 (D 1 f) (X z)  ⊢ (long)
  have r := S.rho_nonneg t hz
  --> r : 0 ≤ S.rho t z  ⊢ (long)
  have e1 : |S.res1 t z * (f (X z) - X z * S.mu.d 0 0 t z)| ≤ |S.res1 t z| * 2 := by
    grw [abs_mul, abs_of_nonneg (l0 z hz), (k z hz).2.1, h.leg_le hs]
  have e2 : X z * S.res2 t z ≤ 20 * |S.res2 t z| := by grw [← bX z, ← abs_mul, ← le_abs_self]
  nth_rw 1 [res2] at e2
  --> e2 : X z * (S.rho t z * (S.mu.d 1 0 t z - S.al.e 0 t ^ 2 / 2 * S.mu.d 0 2 t z - S.dr.d 0 0 t z * S.mu.d 0 1 t z)) ≤ 20 * |S.res2 t z|
  --> ⊢ (long)
  simp only [← hI, (k z hz).1, Function.comp]
  linear_combination (norm := exact le_of_eq (by field)) (abs_le.1 e1).1 + e2 +
    S.rho t z * D 1 (D 1 f) (X z) / 2 * (o.clock + sq_nonneg (S.om.e 0 t - S.al.e 0 t * S.mu.d 0 1 t z / D 1 (D 1 f) (X z)))

theorem jump (h : Nice β m s f) (hs : s ≤ 2) {v y} (o : S'.OK (-1) v y) : S.Lam 1 f ≤ S'.Lam (-1) f +
    2 * (∫ z in -1..1, |S.rho 1 z - S'.rho (-1) z|) + 20 * ∫ z in -1..1, |S.rho 1 z * (S.mu.d 0 0 1 z - S'.mu.d 0 0 (-1) z)| := by
  have c := h.reg.pot.lg.1
  --> c : Continuous f
  have := int_mono (f := fun z => S.rho 1 z * Leg f (S.mu.d 0 0 1 z)) (g := fun z => S'.rho (-1) z * Leg f (S'.mu.d 0 0 (-1) z) +
      2 * |S.rho 1 z - S'.rho (-1) z| + 20 * |S.rho 1 z * (S.mu.d 0 0 1 z - S'.mu.d 0 0 (-1) z)|) fun z hz => by
    --> z : ℝ;  hz : z ∈ II
    --> ⊢ S.rho 1 z * Leg f (S.mu.d 0 0 1 z) ≤ S'.rho (-1) z * Leg f (S'.mu.d 0 0 (-1) z) + 2 * |S.rho 1 z - S'.rho (-1) z| + 20 * …
    have r := S.rho_nonneg 1 hz
    --> r : 0 ≤ S.rho 1 z
    have l := h.leg_nonneg ((o.mu z hz).trans (by norm_num))
    --> l : 0 ≤ Leg f (S'.mu.d 0 0 (-1) z)
    rw [abs_mul, abs_of_nonneg r]
    --> ⊢ S.rho 1 z * Leg f (S.mu.d 0 0 1 z) ≤ … + 20 * (S.rho 1 z * |S.mu.d 0 0 1 z - S'.mu.d 0 0 (-1) z|)
    linear_combination S.rho 1 z * Leg_lip c (S.mu.d 0 0 1 z) (S'.mu.d 0 0 (-1) z) +
      Leg f (S'.mu.d 0 0 (-1) z) * le_abs_self (S.rho 1 z - S'.rho (-1) z) +
      |S.rho 1 z - S'.rho (-1) z| * h.leg_le hs (S'.mu.d 0 0 (-1) z)
  --> this : ∫ (z : ℝ) in -1..1, S.rho 1 z * Leg f (S.mu.d 0 0 1 z) ≤ ∫ (z : ℝ) in -1..1, S'.rho (-1) z * Leg f (S'.mu.d 0 0 (-1) z) + 2 * |S.rho 1 z - S'.rho (-1) z| + 20 * |S.rho 1 z * (S.mu.d 0 0 1 z - S'.mu.d 0 0 (-1) z)|
  intlin at this
  --> this : … ≤ ((∫ (z : ℝ) in -1..1, …) + 2 * ∫ (x : ℝ) in -1..1, |S.rho 1 x - S'.rho (-1) x|) + 20 * ∫ (x : ℝ) in -1..1, |S.rho 1 x * (S.mu.d 0 0 1 x - S'.mu.d 0 0 (-1) x)|
  exact this

theorem final (h : Nice β m s f) (k : ∫ z in -1..1, S.rho 1 z ≤ 1) :
    S.Lam 1 f + (∫ z in -1..1, S.rho 1 z * S.mu.d 0 0 1 z) / 4 ≤ f (1 / 4) := by
  have c := h.reg.pot.lg.1
  --> c : Continuous f
  have := int_mono (f := fun z => S.rho 1 z * Leg f (S.mu.d 0 0 1 z) + 1 / 4 * (S.rho 1 z * S.mu.d 0 0 1 z))
    (g := fun z => f (1 / 4) * S.rho 1 z) fun z hz => by
      --> z : ℝ;  hz : z ∈ II
      --> ⊢ S.rho 1 z * Leg f (S.mu.d 0 0 1 z) + 1 / 4 * (S.rho 1 z * S.mu.d 0 0 1 z) ≤ f (1 / 4) * S.rho 1 z
      have r := S.rho_nonneg 1 hz
      --> r : 0 ≤ S.rho 1 z
      linear_combination S.rho 1 z * Leg_le (M := S.mu.d 0 0 1 z) (x := 1 / 4) c (by norm_num)
  --> this : ∫ (z : ℝ) in -1..1, S.rho 1 z * Leg f (S.mu.d 0 0 1 z) + 1 / 4 * (S.rho 1 z * S.mu.d 0 0 1 z) ≤ ∫ (z : ℝ) in -1..1, f (1 / 4) * S.rho 1 z
  intlin at this
  --> this : (∫ (z : ℝ) in -1..1, S.rho 1 z * Leg f (S.mu.d 0 0 1 z)) + 1 / 4 * ∫ (x : ℝ) in -1..1, S.rho 1 x * S.mu.d 0 0 1 x ≤ f (1 / 4) * ∫ (x : ℝ) in -1..1, S.rho 1 x
  rw [Lam]
  --> ⊢ (∫ (z : ℝ) in -1..1, S.rho 1 z * Leg f (S.mu.d 0 0 1 z)) + … ≤ f (1 / 4)
  nlinarith only [this, k, h.low (1 / 4)]

end LoSlab

/-- The variance `x` is a clock that runs forwards. -/
structure Clock (x x' : ℝ → ℝ) : Prop where
  has : ∀ t, HasDerivAt x (x' t) t
  cont' : Continuous x'
  pos : ∀ t ∈ II, 0 < x' t

variable {x x' y : ℝ → ℝ} {c : ℝ}

theorem Clock.cont (k : Clock x x') : Continuous x := continuous_iff_continuousAt.2 fun t => (k.has t).continuousAt

theorem Clock.strict (k : Clock x x') : StrictMonoOn x II :=
  strictMonoOn_of_deriv_pos (convex_Icc _ _) k.cont.continuousOn fun t ht => (k.has t).deriv ▸ k.pos t (interior_subset ht)

theorem LoSlab.step (S : LoSlab) (k : Clock x x') (cy : Continuous y) (c0 : 0 < c) (x2 : ∀ t ∈ II, c * x t ≤ 2)
    (o : ∀ t ∈ II, S.OK t (c * x' t) (y t)) (ha : a ∈ II) (hb : b ∈ II) (ab : a ≤ b) (h : Nice β m (c * x a) f) :
    S.Lam a f - prim S.gain a ≤ S.Lam b (Tn m (c * x b - c * x a) f) - prim S.gain b +
      c / 2 * m * (prim (y * x') b - prim (y * x') a) := by
  have hf := h.reg.pot
  --> hf : Pot f
  have lg := hf.lg
  --> lg : LG f
  have eg := hf.sm.eg_gen m 1
  --> eg : EG (Gen m 1 f)
  have cx := k.cont
  --> cx : Continuous x
  have cx' := k.cont'
  --> cx' : Continuous x'
  have m0 := h.pos.ne'
  --> m0 : m ≠ 0
  suffices prim S.gain b - c / 2 * m * prim (y * x') b - S.Lam b (Tn m (c * x b - c * x a) f) ≤
      prim S.gain a - c / 2 * m * prim (y * x') a - S.Lam a f by linarith
  have cL : Continuous fun b => S.Lam b (Tn m (c * x b - c * x a) f) :=
    intervalIntegral.continuous_parametric_intervalIntegral_of_continuous' (by
      --> ⊢ Continuous (Function.uncurry fun b z => S.rho b z * Leg (Tn m (c * x b - c * x a) f) (S.mu.d 0 0 b z))
      exact (S.cont_rho continuous_fst continuous_snd).mul
        (cont_Leg (f := fun p : ℝ × ℝ => Tn m (c * x p.1 - c * x a) f) (by fun_prop) (S.mu.cont_d 0 0 continuous_fst continuous_snd))) _ _
  refine max_principle (w := fun b _ => prim S.gain b - c / 2 * m * prim (y * x') b - S.Lam b (Tn m (c * x b - c * x a) f))
    (.sub (by fun_prop) cL.fst') ab (by simp [Tn_zero m0]) (fun t ht _ _ _ => ?_) one_mem_II
  --> t : ℝ;  ht : t ∈ Ioc a b;  x✝¹ : x✝² ∈ II
  --> x✝ : ∀ x_1 ∈ II, prim S.gain t - c / 2 * m * prim (y * x') t - S.Lam t (Tn m (c * x t - c * x a) f) ≤ prim S.gain t - c / 2 * m * prim (y * x') t - S.Lam t (Tn m (c * x t - c * x a) f)
  --> ⊢ ∃ g d, HasDerivAt g d t ∧ d ≤ 0 ∧ g t = prim S.gain t - c / 2 * m * prim (y * x') t - S.Lam t (Tn m (c * x t - c * x a) f) ∧ ∀ (x_1 : ℝ), g x_1 ≤ prim S.gain x_1 - c / 2 * m * prim (y * x') x_1 - S.Lam x_1 (Tn m (c * x x_1 - c * x a) f)
  have tI : t ∈ II := ⟨ha.1.trans ht.1.le, ht.2.trans hb.2⟩
  have p := sub_pos.2 (mul_lt_mul_of_pos_left (k.strict ha tI ht.1) c0)
  --> p : 0 < c * x t - c * x a
  obtain ⟨X, cX, bX, eX, l⟩ := S.static (o t tI) (h.step p.le) (by simpa using x2 t tI)
  --> X : ℝ → ℝ;  cX : Continuous X;  bX : ∀ (z : ℝ), |X z| ≤ 20
  --> eX : ∀ z ∈ II, Tn m (c * x t - c * x a) f (X z) - X z * S.mu.d 0 0 t z = Leg (Tn m (c * x t - c * x a) f) (S.mu.d 0 0 t z)
  --> l : S.gain t - m * (c * x' t) / 2 * y t ≤ ∫ (z : ℝ) in -1..1, 2 * (1 - z ^ 2) * S.psi.d 0 0 t z * S.psi.d 1 0 t z * (Tn m (c * x t - c * x a) f (X z) - X z * S.mu.d 0 0 t z) + S.rho t z * ((D 1 (D 1 (Tn m (c * x t - c * x a) f)) (X z) + m * D 1 (Tn m (c * x t - c * x a) f) (X z) ^ 2 - m) / 2 * (c * x' t) - X z * S.mu.d 1 0 t z)
  simp only [← Gen_Tn m0 hf] at l
  --> l : S.gain t - m * (c * x' t) / 2 * y t ≤ ∫ (z : ℝ) in -1..1, … + S.rho t z * ((Q (g1 (c * x t - c * x a)) m f (Gen m 1 f) (X z) - m) / 2 * (c * x' t) - X z * S.mu.d 1 0 t z)
  let F' (t z : ℝ) := 2 * (1 - z ^ 2) * S.psi.d 0 0 t z * S.psi.d 1 0 t z * (Tn m (c * x t - c * x a) f (X z) - X z * S.mu.d 0 0 t z) +
    S.rho t z * ((Q (g1 (c * x t - c * x a)) m f (Gen m 1 f) (X z) - m) / 2 * (c * x' t) - X z * S.mu.d 1 0 t z)
  have cF : Continuous F'.uncurry := by fun_prop
  obtain ⟨B, hB⟩ := ((isCompact_closedBall t 1).prod (isCompact_uIcc (a := -1) (b := 1))).exists_bound_of_continuousOn cF.continuousOn
  --> B : ℝ;  hB : ∀ x ∈ Metric.closedBall t 1 ×ˢ uIcc (-1) 1, ‖Function.uncurry F' x‖ ≤ B
  have := (intervalIntegral.hasDerivAt_integral_of_dominated_loc_of_deriv_le (μ := MeasureTheory.volume) (F' := F')
    (F := fun t z => S.rho t z * (Tn m (c * x t - c * x a) f (X z) - X z * S.mu.d 0 0 t z))
    (inter_mem (Metric.closedBall_mem_nhds t one_pos)
      ((isOpen_lt continuous_const (by fun_prop : Continuous fun t => c * x t - c * x a)).mem_nhds p))
    (.of_forall fun _ => Continuous.aestronglyMeasurable (by fun_prop)) (Continuous.intervalIntegrable (by fun_prop) _ _)
    (cF.uncurry_left t).aestronglyMeasurable (.of_forall fun z hz u hu => hB (u, z) ⟨hu.1, uIoc_subset_uIcc hz⟩)
    intervalIntegrable_const (.of_forall fun z _ u hu => ((((S.psi.has_t 0 0 u z).fun_pow 2).const_mul _).fun_mul
      (((has_Tn m0 hf hu.2 (X z)).comp u (((k.has u).const_mul c).sub_const _)).fun_sub
        ((S.mu.has_t 0 0 u z).const_mul _))).congr_deriv (by simp only [F', rho, Function.comp]; ring))).2
  --> this : HasDerivAt (fun x_1 => ∫ (t : ℝ) in -1..1, S.rho x_1 t * (Tn m (c * x x_1 - c * x a) f (X t) - X t * S.mu.d 0 0 x_1 t)) (∫ (t_1 : ℝ) in -1..1, F' t t_1) t
  refine ⟨_, _, ((has_prim S.cont_gain t).fun_sub ((has_prim (cy.mul cx') t).const_mul (c / 2 * m))).fun_sub this,
    ?_, congrArg _ (intervalIntegral.integral_congr fun z hz => congrArg _ (eX z (by simpa using hz))), fun u => ?_⟩
  --> ⊢ S.gain t - c / 2 * m * (y * x') t - ∫ (t_1 : ℝ) in -1..1, F' t t_1 ≤ 0
  · rw [sub_nonpos]; /-> ⊢ S.gain t - c / 2 * m * (y * x') t ≤ ∫ (t_1 : ℝ) in -1..1, F' t t_1 -/ exact l.trans_eq' (by rw [Pi.mul_apply]; /-> ⊢ S.gain t - m * (c * x' t) / 2 * y t = S.gain t - c / 2 * m * (y t * x' t) -/ ring)
  --> u : ℝ
  --> ⊢ prim S.gain u - c / 2 * m * prim (y * x') u - ∫ (t : ℝ) in -1..1, S.rho u t * (Tn m (c * x u - c * x a) f (X t) - X t * S.mu.d 0 0 u t) ≤ prim S.gain u - c / 2 * m * prim (y * x') u - S.Lam u (Tn m (c * x u - c * x a) f)
  · have : Continuous (Tn m (c * x u - c * x a) f) := by fun_prop
    exact sub_le_sub_left (int_mono fun z hz => mul_le_mul_of_nonneg_left (Leg_le this (bX z)) (S.rho_nonneg u hz)) _

/-- The upper certificate on a slab: a supersolution `F` in the variable `x / ell`. -/
structure UpSlab where
  (ell F : Poly)

namespace UpSlab
variable (S S' : UpSlab)

def res (v γ t z : ℝ) : ℝ := v / 2 * (S.F.d 0 2 t z + γ * (S.F.d 0 1 t z ^ 2 - S.ell.e 0 t ^ 2)) +
  S.ell.e 0 t * (S.ell.e 1 t * z * S.F.d 0 1 t z - S.ell.e 0 t * S.F.d 1 0 t z)

def Above (t : ℝ) (f : ℝ → ℝ) (A : ℝ) : Prop := ∀ z ∈ II, f (S.ell.e 0 t * z) + A ≤ S.F.d 0 0 t z

structure OK (t v γ ε : ℝ) : Prop where
  pos : 0 < S.ell.e 0 t
  right : S.ell.e 0 t < S.F.d 0 1 t 1
  left : S.ell.e 0 t < -S.F.d 0 1 t (-1)
  res : ∀ z ∈ II, S.res v γ t z ≤ ε * S.ell.e 0 t ^ 2

theorem step {γ : ℝ → ℝ} {ε δ A : ℝ} (k : Clock x x') (cy : Continuous y) (cγ : Continuous γ) (c0 : 0 < c)
    (y1 : ∀ t ∈ II, 0 ≤ y t ∧ y t ≤ 1) (o : ∀ t ∈ II, S.OK t (c * x' t) (γ t) ε) (ha : a ∈ II) (hb : b ∈ II) (ab : a ≤ b)
    (h : Nice β m s f) (hδ : ∀ t ∈ Ioc a b, |m - γ t| ≤ δ) (i : S.Above a f (A - (c / 2 * prim (γ * (y * x')) a + ε * a))) :
    S.Above b (Tn m (c * x b - c * x a) f) (A + c / 2 * m * (prim (y * x') b - prim (y * x') a) - δ * (c * x b - c * x a) -
      (c / 2 * prim (γ * (y * x')) b + ε * b)) := by
  have hf := h.reg.pot
  --> hf : Pot f
  have lg := hf.lg
  --> lg : LG f
  have cx := k.cont
  --> cx : Continuous x
  have cx' := k.cont'
  --> cx' : Continuous x'
  have m0 := h.pos.ne'
  --> m0 : m ≠ 0
  refine fun z hz => sub_nonpos.1 (max_principle (w := fun b z => Tn m (c * x b - c * x a) f (S.ell.e 0 b * z) +
    (A + c / 2 * m * (prim (y * x') b - prim (y * x') a) - δ * (c * x b - c * x a) -
      (c / 2 * prim (γ * (y * x')) b + ε * b)) - S.F.d 0 0 b z) (by fun_prop) ab
    (fun z hz => by simpa [Tn_zero m0] using i z hz) (fun t ht z hz top => ?_) hz)
  --> hz✝ : z✝ ∈ II;  t : ℝ;  ht : t ∈ Ioc a b;  z : ℝ;  hz : z ∈ II
  --> top : ∀ x_1 ∈ II, Tn m (c * x t - c * x a) f (S.ell.e 0 t * x_1) + (A + c / 2 * m * (prim (y * x') t - prim (y * x') a) - δ * (c * x t - c * x a) - (c / 2 * prim (γ * (y * x')) t + ε * t)) - S.F.d 0 0 t x_1 ≤ Tn m (c * x t - c * x a) f (S.ell.e 0 t * z) + (A + c / 2 * m * (prim (y * x') t - prim (y * x') a) - δ * (c * x t - c * x a) - (c / 2 * prim (γ * (y * x')) t + ε * t)) - S.F.d 0 0 t z
  --> ⊢ (long)
  have tI : t ∈ II := ⟨ha.1.trans ht.1.le, ht.2.trans hb.2⟩
  have p := sub_pos.2 (mul_lt_mul_of_pos_left (k.strict ha tI ht.1) c0)
  --> p : 0 < c * x t - c * x a  ⊢ (long)
  have dx := ((k.has t).const_mul c).sub_const (c * x a)
  --> dx : HasDerivAt (fun x_1 => c * x x_1 - c * x a) (c * x' t) t  ⊢ (long)
  refine ⟨_, _, ((has_Tn2 (s := fun t => c * x t - c * x a) m0 hf p dx ((S.ell.has 0 t).mul_const z)).fun_add
    ((((((has_prim (cy.mul cx') t).sub_const _).const_mul _).const_add A).fun_sub (dx.const_mul δ)).fun_sub
      (((has_prim (cγ.mul (cy.mul cx')) t).const_mul _).fun_add (hasDerivAt_const_mul ε)))).fun_sub (S.F.has_t 0 0 t z),
    ?_, rfl, fun _ => le_rfl⟩
  --> ⊢ c * x' t * ((Q (g1 (c * x t - c * x a)) m f (Gen m 1 f) (S.ell.e 0 t * z) - m) / 2) + S.ell.e (0 + 1) t * z * D 1 (Tn m (c * x t - c * x a) f) (S.ell.e 0 t * z) + (c / 2 * m * (y * x') t - δ * (c * x' t) - (c / 2 * (γ * (y * x')) t + ε)) - S.F.d (0 + 1) 0 t z ≤ 0
  rw [Gen_Tn m0 hf]
  --> ⊢ c * x' t * ((D 1 (D 1 (Tn m (c * x t - c * x a) f)) (S.ell.e 0 t * z) + m * … ^ 2 - m) / 2) + S.ell.e (0 + 1) t * z * D 1 (Tn m (c * x t - c * x a) f) (S.ell.e 0 t * z) + … - S.F.d (0 + 1) 0 t z ≤ 0
  have r := (h.step p.le).reg
  --> r : Reg β 1 (Tn m (c * x t - c * x a) f)
  obtain ⟨l0, l1, l2, l3⟩ := o t tI
  --> l0 : 0 < S.ell.e 0 t;  l1 : S.ell.e 0 t < S.F.d 0 1 t 1;  l2 : S.ell.e 0 t < -S.F.d 0 1 t (-1)
  --> l3 : ∀ z ∈ II, S.res (c * x' t) (γ t) t z ≤ ε * S.ell.e 0 t ^ 2
  generalize Tn m (c * x t - c * x a) f = g at r top
  --> g : ℝ → ℝ;  r : Reg β 1 g
  --> top : ∀ x_1 ∈ II, g (S.ell.e 0 t * x_1) + … - S.F.d 0 0 t x_1 ≤ g (S.ell.e 0 t * z) + … - S.F.d 0 0 t z
  --> ⊢ c * x' t * ((D 1 (D 1 g) (S.ell.e 0 t * z) + m * D 1 g (S.ell.e 0 t * z) ^ 2 - m) / 2) + S.ell.e (0 + 1) t * z * D 1 g (S.ell.e 0 t * z) + … - S.F.d (0 + 1) 0 t z ≤ 0
  replace top (u) (hu : u ∈ II) : g (S.ell.e 0 t * u) - S.F.d 0 0 t u ≤ g (S.ell.e 0 t * z) - S.F.d 0 0 t z := by
    linarith only [top u hu]
  have dg {g} (h : Sm g) (u) : HasDerivAt (fun u => g (S.ell.e 0 t * u)) (D 1 g (S.ell.e 0 t * u) * S.ell.e 0 t) u :=
    (h.has _).comp u (hasDerivAt_const_mul _)
  have d1 (u) := (dg r.pot.sm u).fun_sub (S.F.has_z 0 0 t u)
  --> d1 : ∀ (u : ℝ), HasDerivAt (fun i => g (S.ell.e 0 t * i) - S.F.d 0 0 t i) (D 1 g (S.ell.e 0 t * u) * S.ell.e 0 t - S.F.d 0 (0 + 1) t u) u
  have loc : IsLocalMax (fun u => g (S.ell.e 0 t * u) - S.F.d 0 0 t u) z := by
    have := abs_le.1 (r.d1 (S.ell.e 0 t * z))
    --> this : -1 ≤ D 1 g (S.ell.e 0 t * z) ∧ D 1 g (S.ell.e 0 t * z) ≤ 1
    refine mem_of_superset (Icc_mem_nhds (hz.1.lt_of_ne ?_) (hz.2.lt_of_ne ?_)) top <;> rintro rfl
    --> hz : -1 ∈ II
    --> top : ∀ u ∈ II, g (S.ell.e 0 t * u) - S.F.d 0 0 t u ≤ g (S.ell.e 0 t * -1) - S.F.d 0 0 t (-1)
    --> this : -1 ≤ D 1 g (S.ell.e 0 t * -1) ∧ D 1 g (S.ell.e 0 t * -1) ≤ 1  ⊢ False
    · nlinarith only [this.1, l0, l2, deriv_right (d1 _) (by simp) fun u hu => top u (Ioo_subset_Icc_self hu)]
    --> hz : 1 ∈ II
    --> top : ∀ u ∈ II, g (S.ell.e 0 t * u) - S.F.d 0 0 t u ≤ g (S.ell.e 0 t * 1) - S.F.d 0 0 t 1
    --> this : -1 ≤ D 1 g (S.ell.e 0 t * 1) ∧ D 1 g (S.ell.e 0 t * 1) ≤ 1  ⊢ False
    · nlinarith only [this.2, l0, l1, deriv_left (d1 _) (by simp) fun u hu => top u (Ioo_subset_Icc_self hu)]
  have d2 := second_test d1 (((dg (r.pot.sm.d 1) z).mul_const _).fun_sub (S.F.has_z 0 1 t z)) loc
  --> d2 : D 1 (D 1 g) (S.ell.e 0 t * z) * S.ell.e 0 t * S.ell.e 0 t - S.F.d 0 (1 + 1) t z ≤ 0
  have e := l3 z hz
  --> e : S.res (c * x' t) (γ t) t z ≤ ε * S.ell.e 0 t ^ 2
  rw [res, ← sub_eq_zero.1 (loc.hasDerivAt_eq_zero (d1 z))] at e
  --> e : c * x' t / 2 * (S.F.d 0 2 t z + γ t * ((D 1 g (S.ell.e 0 t * z) * S.ell.e 0 t) ^ 2 - S.ell.e 0 t ^ 2)) + S.ell.e 0 t * (S.ell.e 1 t * z * (D 1 g (S.ell.e 0 t * z) * S.ell.e 0 t) - S.ell.e 0 t * S.F.d 1 0 t z) ≤ ε * S.ell.e 0 t ^ 2
  have b1 := r.sq1 (S.ell.e 0 t * z)
  --> b1 : D 1 g (S.ell.e 0 t * z) ^ 2 ≤ 1
  generalize D 1 g (S.ell.e 0 t * z) = M at e b1
  --> M : ℝ
  --> e : c * x' t / 2 * (S.F.d 0 2 t z + γ t * ((M * S.ell.e 0 t) ^ 2 - S.ell.e 0 t ^ 2)) + S.ell.e 0 t * (S.ell.e 1 t * z * (M * S.ell.e 0 t) - S.ell.e 0 t * S.F.d 1 0 t z) ≤ ε * S.ell.e 0 t ^ 2
  --> b1 : M ^ 2 ≤ 1
  --> ⊢ c * x' t * ((D 1 (D 1 g) (S.ell.e 0 t * z) + m * M ^ 2 - m) / 2) + S.ell.e (0 + 1) t * z * M + … - S.F.d (0 + 1) 0 t z ≤ 0
  have w : |(m - γ t) * (M ^ 2 - 1 + y t)| ≤ δ * 2 := by
    grw [abs_mul, ← hδ t ht]
    --> ⊢ |m - γ t| * |M ^ 2 - 1 + y t| ≤ |m - γ t| * 2
    gcongr
    --> ⊢ |M ^ 2 - 1 + y t| ≤ 2
    exact abs_le.2 ⟨by linarith only [sq_nonneg M, y1 t tI], by linarith only [b1, y1 t tI]⟩
  have v := k.pos t tI
  --> v : 0 < x' t
  refine le_of_mul_le_mul_left ?_ (pow_pos l0 2)
  --> ⊢ S.ell.e 0 t ^ 2 * (… - S.F.d (0 + 1) 0 t z) ≤ S.ell.e 0 t ^ 2 * 0
  simp only [Pi.mul_apply]
  --> ⊢ S.ell.e 0 t ^ 2 * (… + (c / 2 * m * (y t * x' t) - δ * (c * x' t) - (c / 2 * (γ t * (y t * x' t)) + ε)) - S.F.d (0 + 1) 0 t z) ≤ S.ell.e 0 t ^ 2 * 0
  linear_combination e + c * x' t / 2 * (d2 + S.ell.e 0 t ^ 2 * le_of_abs_le w)

end UpSlab
end SG

end
end

section -- B.Casc

/-! Levels, paths and cascades. -/
noncomputable section
namespace SG
open Real Finset

structure Lev where
  K : ℕ
  δ : ℝ
  pos : 0 < δ

def ind (j k : ℕ) : ℝ := if k ≤ j then 1 else 0

theorem abs_ind (j k : ℕ) : |ind j k| ≤ 1 := by unfold ind; /-> ⊢ |if k ≤ j then 1 else 0| ≤ 1 -/ split <;> simp

namespace Lev
variable (L : Lev) {j k : ℕ} {p q : ℕ → ℝ}

def β : ℝ := L.δ * (L.K + 2)
def m (j : ℕ) : ℝ := L.δ * ((L.K - j : ℕ) + 1)

theorem β_pos : 0 < L.β := mul_pos L.pos (by positivity)
theorem m_pos (j : ℕ) : 0 < L.m j := mul_pos L.pos (by positivity)
theorem m_ne (j : ℕ) : L.m j ≠ 0 := (L.m_pos j).ne'
theorem le_m (j : ℕ) : L.δ ≤ L.m j := le_mul_of_one_le_right L.pos.le (by simp)
theorem m_le (j : ℕ) : L.m j ≤ L.β := mul_le_mul_of_nonneg_left (by norm_cast; omega) L.pos.le
theorem m_anti (h : j ≤ k) : L.m k ≤ L.m j := mul_le_mul_of_nonneg_left (by norm_cast; omega) L.pos.le
theorem m_zero : L.m 0 = L.β - L.δ := by simp [m, β]; /-> ⊢ L.δ * (↑L.K + 1) = L.δ * (↑L.K + 2) - L.δ -/ ring
theorem m_last : L.m L.K = L.δ := by simp [m]
theorem m_succ (h : j < L.K) : L.m (j + 1) = L.m j - L.δ := by
  rw [m, m, Nat.cast_sub h, Nat.cast_sub h.le]; push_cast; /-> ⊢ L.δ * (↑L.K - (↑j + 1) + 1) = L.δ * (↑L.K - ↑j + 1) - L.δ -/ ring

structure Path (q : ℕ → ℝ) : Prop where
  step : ∀ k, q (k + 1) ≤ q k
  zero : ∀ k, L.K < k → q k = 0

def dot : (ℕ → ℝ) →ₗ[ℝ] (ℕ → ℝ) →ₗ[ℝ] ℝ :=
  L.δ • ∑ k ∈ range (L.K + 1), (LinearMap.mul ℝ ℝ).compl₁₂ (.proj k) (.proj k)

theorem dot_eq (p q : ℕ → ℝ) : L.dot p q = L.δ * ∑ k ∈ range (L.K + 1), p k * q k := by simp [dot]
theorem dot_comm (p q : ℕ → ℝ) : L.dot p q = L.dot q p := by simp only [dot_eq, mul_comm]

theorem dot_ind (h : j ≤ L.K) : L.dot p (ind j) = L.δ * ∑ k ∈ range (j + 1), p k := by
  simp only [dot_eq, ind, mul_ite, mul_one, mul_zero, ← sum_filter]
  --> ⊢ L.δ * ∑ a ∈ range (L.K + 1) with a ≤ j, p a = L.δ * ∑ a ∈ range (j + 1), p a
  congr 2; ext; simp; /-> ⊢ a✝ ≤ j → a✝ ≤ L.K -/ omega

theorem abs_dot {A B : ℝ} (hp : ∀ k, |p k| ≤ A) (hq : ∀ k, |q k| ≤ B) : |L.dot p q| ≤ L.β * (A * B) := by
  have a := (abs_nonneg _).trans (hp 0)
  --> a : 0 ≤ A
  have b := (abs_nonneg _).trans (hq 0)
  --> b : 0 ≤ B
  have := L.pos
  --> this : 0 < L.δ
  grw [dot_eq, abs_mul, abs_of_pos L.pos, abs_sum_le_sum_abs,
    sum_le_card_nsmul _ _ (A * B) fun k _ => by grw [abs_mul, hp, hq], β, mul_assoc, card_range, nsmul_eq_mul]
  --> ⊢ L.δ * (↑(L.K + 1) * (A * B)) ≤ L.δ * ((↑L.K + 2) * (A * B))
  gcongr; /-> ⊢ ↑(L.K + 1) ≤ ↑L.K + 2 -/ simp

theorem path_zero : L.Path 0 := ⟨by simp, by simp⟩
theorem path_ind (h : j ≤ L.K) : L.Path (ind j) := ⟨by grind [ind], by grind [ind]⟩

namespace Path
variable {L}

theorem add (h : L.Path p) (k : L.Path q) : L.Path (p + q) :=
  ⟨fun j => add_le_add (h.1 j) (k.1 j), fun j l => by simp [h.2 j l, k.2 j l]⟩
theorem smul (h : L.Path p) {c : ℝ} (hc : 0 ≤ c) : L.Path (c • p) :=
  ⟨fun j => mul_le_mul_of_nonneg_left (h.1 j) hc, fun j l => by simp [h.2 j l]⟩
theorem sum {ι : Type*} {s : Finset ι} {p : ι → ℕ → ℝ} (h : ∀ i ∈ s, L.Path (p i)) : L.Path (∑ i ∈ s, p i) :=
  sum_induction _ _ (fun _ _ => add) L.path_zero h
theorem anti (h : L.Path p) : Antitone p := antitone_nat_of_succ_le h.1
theorem inc (h : L.Path p) (k : ℕ) : 0 ≤ p k - p (k + 1) := sub_nonneg.2 (h.1 k)
theorem last (h : L.Path p) : p (L.K + 1) = 0 := h.2 _ (by omega)
theorem nonneg (h : L.Path p) (k : ℕ) : 0 ≤ p k := (h.2 (k + L.K + 1) (by omega)).ge.trans (h.anti (by omega))
theorem abs_le (h : L.Path p) {A : ℝ} (l : p 0 ≤ A) (k : ℕ) : |p k| ≤ A := by
  grw [abs_of_nonneg (h.nonneg k), h.anti k.zero_le, l]

theorem decomp (h : L.Path p) : p = ∑ j ∈ range (L.K + 1), (p j - p (j + 1)) • ind j := by
  ext k
  --> k : ℕ  ⊢ p k = (∑ j ∈ range (L.K + 1), (p j - p (j + 1)) • ind j) k
  have (n : ℕ) : ∑ j ∈ range n, (p j - p (j + 1)) * ind j k = p k - p (max k n) := by
    induction n with
    --> ⊢ ∑ j ∈ range 0, (p j - p (j + 1)) * ind j k = p k - p (max k 0)
    | zero => simp
    --> ih : ∑ j ∈ range n, (p j - p (j + 1)) * ind j k = p k - p (max k n)
    --> ⊢ ∑ j ∈ range (n + 1), (p j - p (j + 1)) * ind j k = p k - p (max k (n + 1))
    | succ n ih => rw [sum_range_succ, ih]; /-> ⊢ p k - p (max k n) + (p n - p (n + 1)) * ind n k = p k - p (max k (n + 1)) -/ grind [ind]
  simp [this, h.2 (max k (L.K + 1)) (by omega)]

theorem dot_eq (h : L.Path p) (q : ℕ → ℝ) : L.dot q p = ∑ j ∈ range (L.K + 1), (p j - p (j + 1)) * L.dot q (ind j) := by
  simpa using congrArg (L.dot q) h.decomp

theorem total (h : L.Path p) : ∑ j ∈ range (L.K + 1), (p j - p (j + 1)) = p 0 := by
  rw [sum_range_sub', h.last, sub_zero]

theorem dot_le (h : L.Path p) {ε : ℝ} (k : ∀ j ≤ L.K, L.dot q (ind j) ≤ ε) : L.dot q p ≤ p 0 * ε := by
  rw [h.dot_eq, ← h.total, sum_mul]
  --> ⊢ ∑ j ∈ range (L.K + 1), (p j - p (j + 1)) * (L.dot q) (ind j) ≤ ∑ i ∈ range (L.K + 1), (p i - p (i + 1)) * ε
  exact sum_le_sum fun j hj => mul_le_mul_of_nonneg_left (k j (mem_range_succ_iff.1 hj)) (h.inc j)

end Path
end Lev

variable {V : Type*} [NormedAddCommGroup V] [NormedSpace ℝ V] [FiniteDimensional ℝ V]
  [MeasurableSpace V] [BorelSpace V]

variable (V) in
structure Cas (L : Lev) where
  N : ℕ → Noise V
  f : V → ℝ
  pot0 : Pot f

namespace Cas
variable {L : Lev} (C C' : Cas V L) {j k : ℕ} {O : V → ℝ} {v : V}

def fn : ℕ → V → ℝ
  | 0 => C.f
  | k + 1 => T (C.N k) (L.m k) (fn k)

def ex (j : ℕ) : ℕ → (V → ℝ) → V → ℝ
  | 0, O => O
  | k + 1, O => if j ≤ k then Q (C.N k) (L.m k) (C.fn k) (ex j k O) else O

@[fun_prop] theorem pot (k : ℕ) : Pot (C.fn k) := Nat.rec C.pot0 (fun _ ih => ih.t _ _) k

theorem ex_self : C.ex j j = fun O => O := by ext; /-> x✝¹ : V → ℝ;  x✝ : V  ⊢ C.ex j j x✝¹ x✝ = x✝¹ x✝ -/ cases j <;> simp [ex]
theorem ex_succ (h : j ≤ k) : C.ex j (k + 1) O = Q (C.N k) (L.m k) (C.fn k) (C.ex j k O) := if_pos h

theorem ex_step (h : j < k) : C.ex (j + 1) k (Q (C.N j) (L.m j) (C.fn j) O) = C.ex j k O := by
  induction k, h using Nat.le_induction with
  --> ⊢ C.ex (j + 1) j.succ (Q (C.N j) (L.m j) (C.fn j) O) = C.ex j j.succ O
  | base => rw [ex_self, C.ex_succ le_rfl, ex_self]
  --> h : j.succ ≤ k;  ih : C.ex (j + 1) k (Q (C.N j) (L.m j) (C.fn j) O) = C.ex j k O
  --> ⊢ C.ex (j + 1) (k + 1) (Q (C.N j) (L.m j) (C.fn j) O) = C.ex j (k + 1) O
  | succ k h ih => rw [C.ex_succ h, ih, C.ex_succ (by omega)]

@[fun_prop] theorem eg_ex (j k : ℕ) (hO : EG O) : EG (C.ex j k O) := by
  induction k with
  --> ⊢ EG (C.ex j 0 O)
  | zero => exact hO
  --> ih : EG (C.ex j k O)  ⊢ EG (C.ex j (k + 1) O)
  | succ k ih => unfold ex; /-> ⊢ EG (if j ≤ k then Q (C.N k) (L.m k) (C.fn k) (C.ex j k O) else O) -/ split <;> fp

theorem qk (k : ℕ) : IsKer (Q (C.N k) (L.m k) (C.fn k)) := Q_ker _ _ (by fp)

theorem ker (j k : ℕ) : IsKer (C.ex j k) := by
  have i : IsKer fun O : V → ℝ => O := ⟨fun _ _ => rfl, fun _ _ => rfl, fun _ => rfl, id⟩
  induction k with
  --> ⊢ IsKer (C.ex j 0)
  | zero => exact i
  | succ k ih =>
    --> ih : IsKer (C.ex j k)  ⊢ IsKer (C.ex j (k + 1))
    by_cases h : j ≤ k
    --> h : j ≤ k
    · refine ⟨fun _ _ => ?_, fun _ _ => ?_, fun _ => ?_, fun p => ?_⟩ <;> simp only [C.ex_succ h]
      --> f✝ g✝ : V → ℝ;  x✝¹ : EG f✝;  x✝ : EG g✝
      --> ⊢ Q (C.N k) (L.m k) (C.fn k) (C.ex j k fun x => f✝ x + g✝ x) = fun y => Q (C.N k) (L.m k) (C.fn k) (C.ex j k f✝) y + Q (C.N k) (L.m k) (C.fn k) (C.ex j k g✝) y
      iterate 3 lin ih; lin (C.qk k)
      --> f✝ : V → ℝ;  p : ∀ (x : V), 0 ≤ f✝ x  ⊢ ∀ (y : V), 0 ≤ Q (C.N k) (L.m k) (C.fn k) (C.ex j k f✝) y
      exact (C.qk k).nonneg (ih.nonneg p)
    --> h : ¬j ≤ k
    · rwa [show C.ex j (k + 1) = fun O => O from funext fun O => if_neg h]

theorem D_succ (v : V) (k : ℕ) : D v (C.fn (k + 1)) = Q (C.N k) (L.m k) (C.fn k) (D v (C.fn k)) :=
  D_T _ (L.m_ne k) (C.pot k) v

theorem Gen_succ (v : V) (k : ℕ) :
    Q (C.N k) (L.m k) (C.fn k) (Gen (L.m k) v (C.fn k)) = Gen (L.m k) v (C.fn (k + 1)) :=
  Q_Gen _ (L.m_ne k) (C.pot k) v

theorem reg (h : Reg L.β v C.f) (k : ℕ) : Reg L.β v (C.fn k) :=
  Nat.rec h (fun k ih => ih.t _ (L.m_pos k) (L.m_le k)) k

theorem convex (h : ∀ x, 0 ≤ D v (D v C.f) x) (k : ℕ) : ∀ x, 0 ≤ D v (D v (C.fn k)) x :=
  Nat.rec h (fun k ih x => ((C.qk k).nonneg ih x).trans (Q_D2_le _ (L.m_pos k) (C.pot k) v x)) k

/-- The mean overlap of two replicas that split at stage `k`. -/
def nu (v H : V) (k : ℕ) : ℝ := if k ≤ L.K then C.ex k (L.K + 1) (fun x => D v (C.fn k) x ^ 2) H else 0

theorem nu_eq (h : k ≤ L.K) (v H : V) : C.ex k (L.K + 1) (fun x => D v (C.fn k) x ^ 2) H = C.nu v H k :=
  (if_pos h).symm

theorem sq_succ (v : V) (k : ℕ) (x : V) :
    D v (C.fn (k + 1)) x ^ 2 ≤ Q (C.N k) (L.m k) (C.fn k) (fun x => D v (C.fn k) x ^ 2) x :=
  C.D_succ v k ▸ (C.qk k).sq_le (by fp) x

theorem le_nu (h : k ≤ L.K) (v H : V) : C.ex (k + 1) (L.K + 1) (fun x => D v (C.fn (k + 1)) x ^ 2) H ≤ C.nu v H k := by
  rw [← C.nu_eq h, ← C.ex_step (Nat.lt_succ_of_le h)]
  --> ⊢ … ≤ C.ex (k + 1) L.K.succ (Q (C.N k) (L.m k) (C.fn k) fun x => D v (C.fn k) x ^ 2) H
  exact (C.ker _ _).mono (C.sq_succ v k) H

theorem path_nu (v H : V) : L.Path (C.nu v H) := by
  have z (k) (h : L.K < k) : C.nu v H k = 0 := if_neg h.not_ge
  refine ⟨fun k => ?_, z⟩
  --> k : ℕ  ⊢ C.nu v H (k + 1) ≤ C.nu v H k
  rcases lt_trichotomy k L.K with h | h | h
  --> h : k < L.K
  · exact C.nu_eq h v H ▸ C.le_nu h.le v H
  --> h : k = L.K
  · rw [z _ (by omega), ← C.nu_eq h.le]
    --> ⊢ 0 ≤ C.ex k (L.K + 1) (fun x => D v (C.fn k) x ^ 2) H
    exact (C.ker _ _).nonneg (fun _ => sq_nonneg _) H
  --> h : L.K < k
  · rw [z _ h, z _ (by omega)]

theorem nu_le (h : Reg L.β v C.f) (H : V) : C.nu v H 0 ≤ 1 := by
  simpa [(C.ker _ _).const, nu] using (C.ker 0 (L.K + 1)).mono (C.reg h 0).sq1 H

theorem ex_Gen (h : ∀ x, Gen L.β v C.f x = L.β) (H : V) (hj : j ≤ L.K) :
    C.ex j (L.K + 1) (Gen (L.m j) v (C.fn j)) H = L.β - L.dot (C.nu v H) (ind j) := by
  have e (m) {k} (hk : k ≤ L.K) : C.ex k (L.K + 1) (Gen (m - L.δ) v (C.fn k)) H =
      C.ex k (L.K + 1) (Gen m v (C.fn k)) H - L.δ * C.nu v H k := by
    unfold Gen
    --> ⊢ C.ex k (L.K + 1) (fun x => D v (D v (C.fn k)) x + (m - L.δ) * D v (C.fn k) x ^ 2) H = C.ex k (L.K + 1) (fun x => D v (D v (C.fn k)) x + m * D v (C.fn k) x ^ 2) H - L.δ * C.nu v H k
    lin (C.ker k (L.K + 1))
    --> ⊢ C.ex k (L.K + 1) (D v (D v (C.fn k))) H + (m - L.δ) * C.ex k (L.K + 1) (fun x => D v (C.fn k) x ^ 2) H = C.ex k (L.K + 1) (D v (D v (C.fn k))) H + m * C.ex k (L.K + 1) (fun x => D v (C.fn k) x ^ 2) H - L.δ * C.nu v H k
    rw [C.nu_eq hk]; /-> ⊢ … + (m - L.δ) * C.nu v H k = … + m * C.nu v H k - L.δ * C.nu v H k -/ ring
  rw [L.dot_ind hj]
  --> ⊢ C.ex j (L.K + 1) (Gen (L.m j) v (C.fn j)) H = L.β - L.δ * ∑ k ∈ range (j + 1), C.nu v H k
  induction j with
  --> hj : 0 ≤ L.K
  --> ⊢ C.ex 0 (L.K + 1) (Gen (L.m 0) v (C.fn 0)) H = L.β - L.δ * ∑ k ∈ range (0 + 1), C.nu v H k
  | zero => simp [L.m_zero, e _ hj, show Gen L.β v (C.fn 0) = _ from funext h, (C.ker _ _).const]
  | succ j ih =>
    --> ih : j ≤ L.K → C.ex j (L.K + 1) (Gen (L.m j) v (C.fn j)) H = L.β - L.δ * ∑ k ∈ range (j + 1), C.nu v H k
    --> hj : j + 1 ≤ L.K
    --> ⊢ C.ex (j + 1) (L.K + 1) (Gen (L.m (j + 1)) v (C.fn (j + 1))) H = L.β - L.δ * ∑ k ∈ range (j + 1 + 1), C.nu v H k
    rw [L.m_succ hj, e _ hj, ← Gen_succ, C.ex_step (by omega), ih (by omega), sum_range_succ _ (j + 1)]
    --> ⊢ L.β - L.δ * ∑ k ∈ range (j + 1), C.nu v H k - L.δ * C.nu v H (j + 1) = L.β - L.δ * (∑ x ∈ range (j + 1), C.nu v H x + C.nu v H (j + 1))
    ring

theorem fn_congr (hf : C'.f = C.f) (h : ∀ k < j, C'.N k = C.N k) : C'.fn j = C.fn j := by
  induction j with
  --> h : ∀ k < 0, C'.N k = C.N k  ⊢ C'.fn 0 = C.fn 0
  | zero => exact hf
  --> ih : (∀ k < j, C'.N k = C.N k) → C'.fn j = C.fn j;  h : ∀ k < j + 1, C'.N k = C.N k
  --> ⊢ C'.fn (j + 1) = C.fn (j + 1)
  | succ j ih => rw [fn, fn, ih fun k l => h k (by omega), h j (by omega)]

/-- How a change at stage `j` shows in later stages. -/
theorem outer (h : ∀ k ≥ j, C'.N k = C.N k) (hk : j ≤ k) (H : V) :
    C.ex j k (fun x => exp (L.δ * (C'.fn j x - C.fn j x))) H ≤ exp (L.δ * (C'.fn k H - C.fn k H)) ∧
    exp (L.β * (C'.fn k H - C.fn k H)) ≤ C.ex j k (fun x => exp (L.β * (C'.fn j x - C.fn j x))) H := by
  induction k, hk using Nat.le_induction generalizing H with
  --> ⊢ C.ex j j … H ≤ rexp (L.δ * (C'.fn j H - C.fn j H)) ∧ rexp (L.β * (C'.fn j H - C.fn j H)) ≤ C.ex j j … H
  | base => simp [ex_self]
  | succ k hk ih =>
    --> ih : ∀ (H : V), C.ex j k (fun x => rexp (L.δ * (C'.fn j x - C.fn j x))) H ≤ rexp (L.δ * (C'.fn k H - C.fn k H)) ∧ rexp (L.β * (C'.fn k H - C.fn k H)) ≤ C.ex j k (fun x => rexp (L.β * (C'.fn j x - C.fn j x))) H
    --> ⊢ C.ex j (k + 1) … H ≤ rexp (L.δ * (C'.fn (k + 1) H - C.fn (k + 1) H)) ∧ rexp (L.β * (C'.fn (k + 1) H - C.fn (k + 1) H)) ≤ C.ex j (k + 1) … H
    have e := Q_exp (C.N k) (L.m_ne k) (C.pot k).lg (C'.pot k).lg H
    --> e : Q (C.N k) (L.m k) (C.fn k) (fun x => rexp (L.m k * (C'.fn k x - C.fn k x))) H = rexp (L.m k * (T (C.N k) (L.m k) (C'.fn k) H - T (C.N k) (L.m k) (C.fn k) H))
    simp only [C.ex_succ hk, fn, h k hk]
    --> ⊢ Q (C.N k) (L.m k) (C.fn k) (C.ex j k fun x => rexp (L.δ * (C'.fn j x - C.fn j x))) H ≤ rexp (L.δ * (T (C.N k) (L.m k) (C'.fn k) H - T (C.N k) (L.m k) (C.fn k) H)) ∧ rexp (L.β * (T (C.N k) (L.m k) (C'.fn k) H - T (C.N k) (L.m k) (C.fn k) H)) ≤ Q (C.N k) (L.m k) (C.fn k) (C.ex j k fun x => rexp (L.β * (C'.fn j x - C.fn j x))) H
    exact ⟨((C.qk k).mono (fun x => (ih x).1) H).trans ((C.qk k).jensen_le (by fp) L.pos (L.le_m k) e.le),
      ((C.qk k).jensen_ge (by fp) (L.m_pos k) (L.m_le k) e.ge).trans ((C.qk k).mono (fun x => (ih x).2) H)⟩

/-- Convexity in the amplitudes of the noise. -/
theorem tangent (hf : C'.f = C.f) (hμ : ∀ k, (C'.N k).μ = (C.N k).μ) (hc : ∀ v x, 0 ≤ D v (D v C.f) x)
    (g : ℕ → V → ℝ) (hg : ∀ k, EG (g k))
    (he : ∀ k H, EG fun z => D ((C'.N k).A z - (C.N k).A z) (C.fn k) ((C.N k).go H z))
    (h : ∀ k H, Qz (C.N k) (L.m k) (C.fn k) (fun z => D ((C'.N k).A z - (C.N k).A z) (C.fn k) ((C.N k).go H z)) H =
      Q (C.N k) (L.m k) (C.fn k) (g k) H) (k : ℕ) (H v : V) :
    C.fn k H + D v (C.fn k) H + ∑ j ∈ range k, C.ex j k (g j) H ≤ C'.fn k (H + v) := by
  induction k generalizing H v with
  --> ⊢ C.fn 0 H + D v (C.fn 0) H + ∑ j ∈ range 0, C.ex j 0 (g j) H ≤ C'.fn 0 (H + v)
  | zero => simpa [fn, hf] using C.pot0.sm.tangent v (hc v) H
  | succ k ih =>
    --> ih : ∀ (H v : V), C.fn k H + D v (C.fn k) H + ∑ j ∈ range k, C.ex j k (g j) H ≤ C'.fn k (H + v)
    --> ⊢ C.fn (k + 1) H + D v (C.fn (k + 1)) H + ∑ j ∈ range (k + 1), C.ex j (k + 1) (g j) H ≤ C'.fn (k + 1) (H + v)
    have A := Qz_ker (C.N k) (L.m k) (C.pot k).lg
    --> A : IsKer (Qz (C.N k) (L.m k) (C.fn k))
    have a := A.jensen (by fp) (L.m_pos k) (Qz_exp _ _ (hμ k) (L.m_ne k) (C.pot k).lg (C'.pot k).lg H (H + v)).le
    --> a : Qz (C.N k) (L.m k) (C.fn k) (fun x => C'.fn k ((C'.N k).go (H + v) x) - C.fn k ((C.N k).go H x)) H ≤ T (C'.N k) (L.m k) (C'.fn k) (H + v) - T (C.N k) (L.m k) (C.fn k) H
    have e : EG fun x => D v (C.fn k) x + ∑ j ∈ range k, C.ex j k (g j) x := by fp
    have b := (A.mono (fun z => by
      --> z : V
      --> ⊢ D ((C'.N k).A z - (C.N k).A z) (C.fn k) ((C.N k).go H z) + (D v (C.fn k) ((C.N k).go H z) + ∑ j ∈ range k, C.ex j k (g j) ((C.N k).go H z)) ≤ C'.fn k ((C'.N k).go (H + v) z) - C.fn k ((C.N k).go H z)
      have := ih ((C.N k).go H z) (v + ((C'.N k).A z - (C.N k).A z))
      --> this : C.fn k ((C.N k).go H z) + D (v + ((C'.N k).A z - (C.N k).A z)) (C.fn k) ((C.N k).go H z) + ∑ j ∈ range k, C.ex j k (g j) ((C.N k).go H z) ≤ C'.fn k ((C.N k).go H z + (v + ((C'.N k).A z - (C.N k).A z)))
      rw [D_dir_add, show (C.N k).go H z + (v + ((C'.N k).A z - (C.N k).A z)) = (C'.N k).go (H + v) z by
        simp only [Noise.go]; abel] at this
      --> this : C.fn k ((C.N k).go H z) + (D v (C.fn k) ((C.N k).go H z) + D ((C'.N k).A z - (C.N k).A z) (C.fn k) ((C.N k).go H z)) + … ≤ C'.fn k ((C'.N k).go (H + v) z)
      linarith) H ((he k H).add (e.comp (.go (C.N k) H)))).trans a
    --> b : Qz (C.N k) (L.m k) (C.fn k) (fun x => D ((C'.N k).A x - (C.N k).A x) (C.fn k) ((C.N k).go H x) + (D v (C.fn k) ((C.N k).go H x) + ∑ j ∈ range k, C.ex j k (g j) ((C.N k).go H x))) H ≤ T (C'.N k) (L.m k) (C'.fn k) (H + v) - T (C.N k) (L.m k) (C.fn k) H
    simp only [A.add (he k H) (e.comp (.go (C.N k) H)), h] at b
    --> b : Q (C.N k) (L.m k) (C.fn k) (g k) H + Qz (C.N k) (L.m k) (C.fn k) (fun x => D v (C.fn k) ((C.N k).go H x) + …) H ≤ …
    rw [Qz_go (O := fun x => D v (C.fn k) x + ∑ j ∈ range k, C.ex j k (g j) x)] at b
    --> b : Q (C.N k) (L.m k) (C.fn k) (g k) H + Q (C.N k) (L.m k) (C.fn k) (fun x => D v (C.fn k) x + ∑ j ∈ range k, C.ex j k (g j) x) H ≤ …
    lin (C.qk k) at b
    --> b : Q (C.N k) (L.m k) (C.fn k) (g k) H + (Q (C.N k) (L.m k) (C.fn k) (D v (C.fn k)) H + ∑ i ∈ range k, Q (C.N k) (L.m k) (C.fn k) (C.ex i k (g i)) H) ≤ …
    rw [sum_congr rfl fun j hj => congrFun (C.ex_succ (mem_range_succ_iff.1 hj)) H, sum_range_succ, ex_self,
      D_succ, fn, fn]
    --> ⊢ T (C.N k) (L.m k) (C.fn k) H + Q (C.N k) (L.m k) (C.fn k) (D v (C.fn k)) H + (∑ x ∈ range k, Q (C.N k) (L.m k) (C.fn k) (C.ex x k (g x)) H + Q (C.N k) (L.m k) (C.fn k) ((fun O => O) (g k)) H) ≤ T (C'.N k) (L.m k) (C'.fn k) (H + v)
    linarith

end Cas

/-- Errors of second order add up to nothing. -/
theorem quad_var {ι : Type} [Fintype ι] (g : ℝ → ℝ) (w : ℝ → ι → ℝ) {C R : ℝ} (hR : 0 ≤ R) (hC : 0 ≤ C)
    (hc : Continuous w) (hm : ∀ i, MonotoneOn (w · i) (Set.Ici 0) ∨ AntitoneOn (w · i) (Set.Ici 0))
    (h : ∀ a b, 0 ≤ a → a ≤ b → b ≤ R → g a - C * ∑ i, (w b i - w a i) ^ 2 ≤ g b) : g 0 ≤ g R := by
  suffices ∀ ε > 0, g 0 - C * (ε * ∑ i, |w R i - w 0 i|) ≤ g R from
    le_of_tendsto (x := nhdsWithin 0 (Set.Ioi 0)) (f := fun ε => g 0 - C * (ε * ∑ i, |w R i - w 0 i|))
      ((Continuous.tendsto' (by fun_prop) 0 _ (by simp)).mono_left nhdsWithin_le_nhds)
      (eventually_nhdsWithin_of_forall this)
  --> ⊢ ∀ ε > 0, g 0 - C * (ε * ∑ i, |w R i - w 0 i|) ≤ g R
  intro ε hε
  --> ε : ℝ;  hε : ε > 0
  obtain ⟨η, hη, u⟩ := Metric.uniformContinuousOn_iff_le.1
    ((isCompact_Icc (a := 0) (b := R)).uniformContinuousOn_of_continuous hc.continuousOn) ε hε
  --> η : ℝ;  hη : η > 0;  u : ∀ x ∈ Set.Icc 0 R, ∀ y ∈ Set.Icc 0 R, dist x y ≤ η → dist (w x) (w y) ≤ ε
  suffices ∀ (n : ℕ) b, 0 ≤ b → b ≤ R → b ≤ n * η → g 0 - C * (ε * ∑ i, |w b i - w 0 i|) ≤ g b from
    this ⌈R / η⌉₊ R hR le_rfl ((div_le_iff₀ hη).1 (Nat.le_ceil _))
  --> ⊢ ∀ (n : ℕ) (b : ℝ), 0 ≤ b → b ≤ R → b ≤ ↑n * η → g 0 - C * (ε * ∑ i, |w b i - w 0 i|) ≤ g b
  intro n
  --> n : ℕ  ⊢ ∀ (b : ℝ), 0 ≤ b → b ≤ R → b ≤ ↑n * η → g 0 - C * (ε * ∑ i, |w b i - w 0 i|) ≤ g b
  induction n with
  --> ⊢ ∀ (b : ℝ), 0 ≤ b → b ≤ R → b ≤ ↑0 * η → g 0 - C * (ε * ∑ i, |w b i - w 0 i|) ≤ g b
  | zero => intro b p _ q; /-> b : ℝ;  p : 0 ≤ b;  a✝ : b ≤ R;  q : b ≤ ↑0 * η -/ simp [le_antisymm (by simpa using q) p]
  | succ n ih =>
    --> ih : ∀ (b : ℝ), 0 ≤ b → b ≤ R → b ≤ ↑n * η → g 0 - C * (ε * ∑ i, |w b i - w 0 i|) ≤ g b
    --> ⊢ ∀ (b : ℝ), 0 ≤ b → b ≤ R → b ≤ ↑(n + 1) * η → g 0 - C * (ε * ∑ i, |w b i - w 0 i|) ≤ g b
    intro b p q r
    --> b : ℝ;  p : 0 ≤ b;  q : b ≤ R;  r : b ≤ ↑(n + 1) * η
    obtain ⟨a, a0, ab, an, ba⟩ : ∃ a, 0 ≤ a ∧ a ≤ b ∧ a ≤ n * η ∧ b - a ≤ η :=
      ⟨min b (n * η), by positivity, min_le_left .., min_le_right ..,
        sub_le_comm.1 (le_min (by linarith) (by push_cast at r; /-> r : b ≤ (↑n + 1) * η  ⊢ b - η ≤ ↑n * η -/ linarith))⟩
    have : ∑ i, ((w b i - w a i) ^ 2 + ε * |w a i - w 0 i|) ≤ ∑ i, ε * |w b i - w 0 i| := sum_le_sum fun i _ => by
      --> i : ι;  x✝ : i ∈ univ  ⊢ (w b i - w a i) ^ 2 + ε * |w a i - w 0 i| ≤ ε * |w b i - w 0 i|
      have d : |w b i - w a i| ≤ ε := (dist_le_pi_dist _ _ i).trans
        (u b ⟨p, q⟩ a ⟨a0, ab.trans q⟩ (by rwa [dist_eq, abs_of_nonneg (by linarith)]))
      have : |w b i - w 0 i| = |w b i - w a i| + |w a i - w 0 i| := by
        rw [← sub_add_sub_cancel _ (w a i), abs_add_eq_add_abs_iff]
        --> ⊢ 0 ≤ w b i - w a i ∧ 0 ≤ w a i - w 0 i ∨ w b i - w a i ≤ 0 ∧ w a i - w 0 i ≤ 0
        exact (hm i).imp (fun k => ⟨sub_nonneg.2 (k a0 p ab), sub_nonneg.2 (k Set.self_mem_Ici a0 a0)⟩)
          fun k => ⟨sub_nonpos.2 (k a0 p ab), sub_nonpos.2 (k Set.self_mem_Ici a0 a0)⟩
      rw [this, ← sq_abs]
      --> ⊢ |w b i - w a i| ^ 2 + ε * |w a i - w 0 i| ≤ ε * (|w b i - w a i| + |w a i - w 0 i|)
      nlinarith only [d, abs_nonneg (w b i - w a i)]
    simp only [sum_add_distrib, ← mul_sum] at this
    --> this : ∑ x, (w b x - w a x) ^ 2 + ε * ∑ i, |w a i - w 0 i| ≤ ε * ∑ i, |w b i - w 0 i|
    linear_combination ih a a0 (ab.trans q) an + h a b a0 ab q + C * this

end SG

end
end

section -- B.Multi



/-! The free energy with a cascade of Gaussian fields in many directions. -/
noncomputable section
namespace SG
open Real Finset

variable {L : Lev} {E : Type} [Fintype E] [DecidableEq E] {q q' r U : E → ℕ → ℝ} {j : ℕ} {H : E → ℝ}

def Lev.Sys (L : Lev) (q : E → ℕ → ℝ) : Prop := ∀ e, L.Path (q e)

theorem Lev.sys_zero (L : Lev) : L.Sys (0 : E → ℕ → ℝ) := fun _ => L.path_zero
theorem Lev.Sys.add (h : L.Sys q) (k : L.Sys r) : L.Sys (q + r) := fun e => (h e).add (k e)
theorem Lev.Sys.smul (h : L.Sys q) {c : ℝ} (hc : 0 ≤ c) : L.Sys (c • q) := fun e => (h e).smul hc
theorem Lev.Sys.sum {ι : Type*} {s : Finset ι} {p : ι → E → ℕ → ℝ} (h : ∀ i ∈ s, L.Sys (p i)) :
    L.Sys (∑ i ∈ s, p i) := sum_induction _ _ (fun _ _ => .add) L.sys_zero h
theorem Lev.Path.single {p : ℕ → ℝ} (h : L.Path p) (e : E) : L.Sys (Pi.single e p) := fun i => by
  --> ⊢ L.Path (Pi.single e p i)
  by_cases k : i = e <;> simp [k, h, L.path_zero]
theorem Lev.Sys.seg (h : L.Sys q) (k : L.Sys q') (s : r ∈ segment ℝ q q') : L.Sys r := by
  obtain ⟨a, b, ha, hb, -, rfl⟩ := s
  --> a b : ℝ;  ha : 0 ≤ a;  hb : 0 ≤ b  ⊢ L.Sys (a • q + b • q')
  exact (h.smul ha).add (k.smul hb)

def var (q : E → ℕ → ℝ) (j : ℕ) (e : E) : ℝ := q e j - q e (j + 1)

theorem var_add (q r : E → ℕ → ℝ) (j e) : var (q + r) j e = var q j e + var r j e := by simp [var]; /-> ⊢ q e j + r e j - (q e (j + 1) + r e (j + 1)) = q e j - q e (j + 1) + (r e j - r e (j + 1)) -/ ring
theorem var_smul (c : ℝ) (q : E → ℕ → ℝ) (j e) : var (c • q) j e = c * var q j e := by simp [var]; /-> ⊢ c * q e j - c * q e (j + 1) = c * (q e j - q e (j + 1)) -/ ring
theorem Lev.Sys.nonneg (h : L.Sys q) (j e) : 0 ≤ var q j e := (h e).inc j

def bump (j : ℕ) (d : E → ℝ) (e : E) : ℕ → ℝ := d e • ind j

theorem ind_sub (j k : ℕ) : ind j k - ind j (k + 1) = if k = j then 1 else 0 := by grind [ind]

theorem var_bump (q : E → ℕ → ℝ) (j k d) : var (q + bump j d) k = if k = j then var q k + d else var q k := by
  ext e
  --> e : E  ⊢ var (q + bump j d) k e = (if k = j then var q k + d else var q k) e
  rw [var_add, show var (bump j d) k e = d e * (ind j k - ind j (k + 1)) from (mul_sub ..).symm, ind_sub]
  --> ⊢ (var q k e + d e * if k = j then 1 else 0) = (if k = j then var q k + d else var q k) e
  split <;> simp

theorem Lev.Sys.bump (h : L.Sys q) (hj : j ≤ L.K) {d : E → ℝ} (hd : ∀ e, 0 ≤ var q j e + d e) :
    L.Sys (q + bump j d) := fun e => by
  --> ⊢ L.Path ((q + SG.bump j d) e)
  refine ⟨fun k => sub_nonneg.1 (?_ : 0 ≤ var (q + SG.bump j d) k e), fun k l => ?_⟩
  --> k : ℕ  ⊢ 0 ≤ var (q + SG.bump j d) k e
  · by_cases l : k = j <;> simp [var_bump, l, hd, h.nonneg]
  --> k : ℕ;  l : L.K < k  ⊢ (q + SG.bump j d) e k = 0
  · simp [SG.bump, ind, (h e).2 k l, (hj.trans_lt l).not_ge]

variable (L E) in
structure Top where
  f : (E → ℝ) → ℝ
  pot : Pot f
  reg0 : ∀ e, Reg L.β (bas e) f
  gen : ∀ e x, Gen L.β (bas e) f x = L.β
  cvx : ∀ v x, 0 ≤ D v (D v f) x

def energy (v : E → ℝ) : (E → ℝ) →L[ℝ] ℝ := ∑ e, v e • .proj e

theorem energy_apply (v H : E → ℝ) : energy v H = ∑ e, v e * H e := by simp [energy]
@[simp] theorem energy_bas (v : E → ℝ) (e : E) : energy v (bas e) = v e := by
  simp [energy_apply, bas, Pi.single_apply]

def mkTop (L : Lev) {C : Type} [Fintype C] [Nonempty C] (v : C → E → ℝ) (h : ∀ σ e, v σ e ^ 2 = 1) : Top L E where
  f := lse L.β fun σ => energy (v σ)
  pot := pot_lse L.β_pos _
  reg0 e := reg_lse L.β_pos _ (by simp [h])
  gen e x := by rw [Gen, D2_lse' L.β_pos _ (by simp [h])]; /-> ⊢ (fun x => L.β * (1 - D (bas e) (lse L.β fun σ => energy (v σ)) x ^ 2)) x + L.β * D (bas e) (lse L.β fun σ => energy (v σ)) x ^ 2 = L.β -/ ring
  cvx u x := by
    --> ⊢ 0 ≤ D u (D u (lse L.β fun σ => energy (v σ))) x
    generalize (fun σ => energy (v σ)) = A
    --> A : C → (E → ℝ) →L[ℝ] ℝ  ⊢ 0 ≤ D u (D u (lse L.β A)) x
    rw [D2_lse L.β_pos, D_lse L.β_pos]
    --> ⊢ 0 ≤ L.β * (∑ σ, (A σ) u ^ 2 * wgt L.β A σ x - (∑ σ, (A σ) u * wgt L.β A σ x) ^ 2)
    refine mul_nonneg L.β_pos.le (sub_nonneg.2 ?_)
    --> ⊢ (∑ σ, (A σ) u * wgt L.β A σ x) ^ 2 ≤ ∑ σ, (A σ) u ^ 2 * wgt L.β A σ x
    simp only [mul_comm _ (wgt ..)]
    --> ⊢ (∑ x_1, wgt L.β A x_1 x * (A x_1) u) ^ 2 ≤ ∑ x_1, wgt L.β A x_1 x * (A x_1) u ^ 2
    exact Real.pow_arith_mean_le_arith_mean_pow_of_even _ _ _ (fun _ _ => exp_nonneg _) (sum_wgt L.β_pos A x) even_two

theorem amp_le {x y G β : ℝ} (hx : 0 ≤ x) (hy : 0 ≤ y) (h : G ≤ β) :
    (y - x) * G / 2 - β / 2 * (√y - √x) ^ 2 ≤ (√y - √x) * √x * G := by
  linear_combination (√y - √x) ^ 2 / 2 * h + G / 2 * (sq_sqrt hx - sq_sqrt hy)

namespace Top
variable (W : Top L E)

def cas (q : E → ℕ → ℝ) : Cas (E → ℝ) L := ⟨fun j => gs (var q j), W.f, W.pot⟩
def F (H : E → ℝ) (q : E → ℕ → ℝ) : ℝ := (W.cas q).fn (L.K + 1) H - L.β / 2 * ∑ e, q e 0
def nu (H : E → ℝ) (q : E → ℕ → ℝ) (e : E) : ℕ → ℝ := (W.cas q).nu (bas e) H
/-- Minus twice the gradient of `F`. -/
def grad (H : E → ℝ) (q : E → ℕ → ℝ) : (E → ℕ → ℝ) →ₗ[ℝ] ℝ := ∑ e, L.dot (W.nu H q e) ∘ₗ .proj e

theorem cas_N (q j) : (W.cas q).N j = gs (var q j) := rfl
theorem grad_eq (H q U) : W.grad H q U = ∑ e, L.dot (W.nu H q e) (U e) := by simp [grad]
@[simp] theorem grad_single (H q e p) : W.grad H q (Pi.single e p) = L.dot (W.nu H q e) p := by
  simp [grad_eq, Pi.single_apply, apply_ite]
theorem reg (q k e) : Reg L.β (bas e) ((W.cas q).fn k) := (W.cas q).reg (W.reg0 e) k
theorem path_nu (H q e) : L.Path (W.nu H q e) := Cas.path_nu ..
theorem nu_le (H q e) : W.nu H q e 0 ≤ 1 := (W.cas q).nu_le (W.reg0 e) H
theorem abs_nu (H q e k) : |W.nu H q e k| ≤ 1 := (W.path_nu H q e).abs_le (W.nu_le ..) k

theorem gen_le (q j k e x) : Gen (L.m j) (bas e) ((W.cas q).fn k) x ≤ L.β := by
  grw [Gen, L.m_le, (W.reg q k e).two]

theorem stage_le (q q' : E → ℕ → ℝ) (k : ℕ) (H v : E → ℝ) :
    (W.cas q).fn k H + D v ((W.cas q).fn k) H + ∑ j ∈ range k, ∑ e, (√(var q' j e) - √(var q j e)) * √(var q j e) *
      (W.cas q).ex j k (Gen (L.m j) (bas e) ((W.cas q).fn j)) H ≤ (W.cas q').fn k (H + v) := by
  have a (k z) : ((W.cas q').N k).A z - ((W.cas q).N k).A z =
      ∑ e, ((√(var q' k e) - √(var q k e)) * z e) • bas e := by
    ext; /-> x✝ : E  ⊢ (((W.cas q').N k).A z - ((W.cas q).N k).A z) x✝ = (∑ e, ((√(var q' k e) - √(var q k e)) * z e) • bas e) x✝ -/ simp [cas_N, gs, bas, Pi.single_apply, sub_mul]
  have := (W.cas q).tangent (W.cas q') rfl (fun _ => rfl) W.cvx
    (fun j x => ∑ e, (√(var q' j e) - √(var q j e)) * √(var q j e) * Gen (L.m j) (bas e) ((W.cas q).fn j) x)
    (by fp) (by simp only [a, D_dir_sum]; fp) (fun k H => by
      --> ⊢ Qz ((W.cas q).N k) (L.m k) ((W.cas q).fn k) (fun z => D (((W.cas q').N k).A z - ((W.cas q).N k).A z) ((W.cas q).fn k) (((W.cas q).N k).go H z)) H = Q ((W.cas q).N k) (L.m k) ((W.cas q).fn k) (fun x => ∑ e, (√(var q' k e) - √(var q k e)) * √(var q k e) * Gen (L.m k) (bas e) ((W.cas q).fn k) x) H
      simp only [a, D_dir_sum, mul_assoc]
      --> ⊢ Qz ((W.cas q).N k) (L.m k) ((W.cas q).fn k) (fun z => ∑ x, (√(var q' k x) - √(var q k x)) * (z x * D (bas x) ((W.cas q).fn k) (((W.cas q).N k).go H z))) H = Q ((W.cas q).N k) (L.m k) ((W.cas q).fn k) (fun x => ∑ x_1, (√(var q' k x_1) - √(var q k x_1)) * (√(var q k x_1) * Gen (L.m k) (bas x_1) ((W.cas q).fn k) x)) H
      lin (Qz_ker ((W.cas q).N k) (L.m k) ((W.cas q).pot k).lg)
      --> ⊢ ∑ x, (√(var q' k x) - √(var q k x)) * Qz ((W.cas q).N k) (L.m k) ((W.cas q).fn k) (fun x_1 => x_1 x * D (bas x) ((W.cas q).fn k) (((W.cas q).N k).go H x_1)) H = …
      lin ((W.cas q).qk k)
      --> ⊢ … = ∑ x, (√(var q' k x) - √(var q k x)) * (√(var q k x) * Q ((W.cas q).N k) (L.m k) ((W.cas q).fn k) (Gen (L.m k) (bas x) ((W.cas q).fn k)) H)
      simp (disch := fp) only [cas_N, Qz_ibp, ← sq]
      --> ⊢ ∑ x, (√(var q' k x) - √(var q k x)) * (√(var q k x) * Q (gs (var q k)) (L.m k) ((W.cas q).fn k) (fun y => D (bas x) (D (bas x) ((W.cas q).fn k)) y + L.m k * D (bas x) ((W.cas q).fn k) y ^ 2) H) = ∑ x, (√(var q' k x) - √(var q k x)) * (√(var q k x) * Q (gs (var q k)) (L.m k) ((W.cas q).fn k) … H)
      rfl) k H v
  --> this : (W.cas q).fn k H + D v ((W.cas q).fn k) H + ∑ j ∈ range k, (W.cas q).ex j k (fun x => ∑ e, (√(var q' j e) - √(var q j e)) * √(var q j e) * Gen (L.m j) (bas e) ((W.cas q).fn j) x) H ≤ (W.cas q').fn k (H + v)
  simpa (disch := fp) only [((W.cas q).ker _ _).sum, ((W.cas q).ker _ _).mul] using this

theorem basic (hq : L.Sys q) (hq' : L.Sys q') (H : E → ℝ) : W.F H q - W.grad H q (q' - q) / 2 -
    L.β / 2 * ∑ e, ∑ j ∈ range (L.K + 1), (√(var q' j e) - √(var q j e)) ^ 2 ≤ W.F H q' := by
  have a := W.stage_le q q' (L.K + 1) H 0
  --> a : (W.cas q).fn (L.K + 1) H + D 0 ((W.cas q).fn (L.K + 1)) H + ∑ j ∈ range (L.K + 1), ∑ e, (√(var q' j e) - √(var q j e)) * √(var q j e) * (W.cas q).ex j (L.K + 1) (Gen (L.m j) (bas e) ((W.cas q).fn j)) H ≤ (W.cas q').fn (L.K + 1) (H + 0)
  have b := sum_le_sum fun e (_ : e ∈ univ) => sum_le_sum fun j (_ : j ∈ range (L.K + 1)) =>
    amp_le (hq.nonneg j e) (hq'.nonneg j e) (((W.cas q).ker j (L.K + 1)).mono (W.gen_le q j j e) H)
  --> b : ∑ i, ∑ i_1 ∈ range (L.K + 1), ((var q' i_1 i - var q i_1 i) * (W.cas q).ex i_1 (L.K + 1) (Gen (L.m i_1) (bas i) ((W.cas q).fn i_1)) H / 2 - (W.cas q).ex i_1 (L.K + 1) (fun x => L.β) H / 2 * (√(var q' i_1 i) - √(var q i_1 i)) ^ 2) ≤ ∑ i, ∑ i_1 ∈ range (L.K + 1), (√(var q' i_1 i) - √(var q i_1 i)) * √(var q i_1 i) * (W.cas q).ex i_1 (L.K + 1) (Gen (L.m i_1) (bas i) ((W.cas q).fn i_1)) H
  have c {r} (hr : L.Sys r) (e) : ∑ j ∈ range (L.K + 1), var r j e *
      (W.cas q).ex j (L.K + 1) (Gen (L.m j) (bas e) ((W.cas q).fn j)) H = L.β * r e 0 - L.dot (W.nu H q e) (r e) := by
    rw [(hr e).dot_eq, ← (hr e).total, mul_sum, ← sum_sub_distrib]
    --> ⊢ … = ∑ x ∈ range (L.K + 1), (L.β * (r e x - r e (x + 1)) - (r e x - r e (x + 1)) * (L.dot (W.nu H q e)) (ind x))
    refine sum_congr rfl fun j hj => ?_
    --> j : ℕ;  hj : j ∈ range (L.K + 1)
    --> ⊢ … = L.β * (r e j - r e (j + 1)) - (r e j - r e (j + 1)) * (L.dot (W.nu H q e)) (ind j)
    rw [(W.cas q).ex_Gen (W.gen e) H (mem_range_succ_iff.1 hj), var, nu]; /-> ⊢ (r e j - r e (j + 1)) * (L.β - (L.dot ((W.cas q).nu (bas e) H)) (ind j)) = L.β * (r e j - r e (j + 1)) - (r e j - r e (j + 1)) * (L.dot ((W.cas q).nu (bas e) H)) (ind j) -/ ring
  simp only [((W.cas q).ker _ _).const, sub_mul (var q' _ _), sum_sub_distrib, ← sum_div, c hq, c hq', ← mul_sum] at b
  --> b : (L.β * ∑ i, q' i 0 - ∑ x, (L.dot (W.nu H q x)) (q' x) - (L.β * ∑ i, q i 0 - ∑ x, (L.dot (W.nu H q x)) (q x))) / 2 - L.β / 2 * ∑ i, ∑ i_1 ∈ range (L.K + 1), … ≤ …
  rw [sum_comm, D_dir_zero, add_zero H] at a
  --> a : (W.cas q).fn (L.K + 1) H + 0 + ∑ y, ∑ x ∈ range (L.K + 1), (√(var q' x y) - √(var q x y)) * √(var q x y) * (W.cas q).ex x (L.K + 1) (Gen (L.m x) (bas y) ((W.cas q).fn x)) H ≤ (W.cas q').fn (L.K + 1) H
  rw [F, F, map_sub, grad_eq, grad_eq]
  --> ⊢ (W.cas q).fn (L.K + 1) H - L.β / 2 * ∑ e, q e 0 - (∑ e, (L.dot (W.nu H q e)) (q' e) - ∑ e, (L.dot (W.nu H q e)) (q e)) / 2 - … ≤ (W.cas q').fn (L.K + 1) H - L.β / 2 * ∑ e, q' e 0
  linarith

/-- Comparison along a path on which each variance is monotone. -/
theorem along (H : E → ℝ) (p : ℝ → E → ℕ → ℝ) (g : ℝ → ℝ) {R : ℝ} (hR : 0 ≤ R) (hc : Continuous p)
    (hs : ∀ a, 0 ≤ a → a ≤ R → L.Sys (p a))
    (hm : ∀ j e, MonotoneOn (fun a => var (p a) j e) (Set.Ici 0) ∨ AntitoneOn (fun a => var (p a) j e) (Set.Ici 0))
    (h : ∀ a b, 0 ≤ a → a ≤ b → b ≤ R → W.grad H (p a) (p b - p a) ≤ g b - g a) :
    W.F H (p 0) + g 0 / 2 ≤ W.F H (p R) + g R / 2 := by
  refine quad_var (fun a => W.F H (p a) + g a / 2) (fun a (i : E × Fin (L.K + 1)) => √(var (p a) i.2 i.1)) hR
    (half_pos L.β_pos).le (by unfold var; /-> ⊢ Continuous fun a i => √(p a i.1 ↑i.2 - p a i.1 (↑i.2 + 1)) -/ fun_prop)
    (fun i => (hm i.2 i.1).imp sqrt_monotone.comp_monotoneOn sqrt_monotone.comp_antitoneOn) fun a b x y z => ?_
  --> a b : ℝ;  x : 0 ≤ a;  y : a ≤ b;  z : b ≤ R
  --> ⊢ W.F H (p a) + g a / 2 - L.β / 2 * ∑ i, (√(var (p b) (↑i.2) i.1) - √(var (p a) (↑i.2) i.1)) ^ 2 ≤ W.F H (p b) + g b / 2
  have := W.basic (hs a x (y.trans z)) (hs b (x.trans y) z) H
  --> this : W.F H (p a) - (W.grad H (p a)) (p b - p a) / 2 - L.β / 2 * ∑ e, ∑ j ∈ range (L.K + 1), (√(var (p b) j e) - √(var (p a) j e)) ^ 2 ≤ W.F H (p b)
  simp only [Fintype.sum_prod_type, sum_range] at this ⊢
  --> this : … - L.β / 2 * ∑ x, ∑ i, (√(var (p b) (↑i) x) - √(var (p a) (↑i) x)) ^ 2 ≤ W.F H (p b)
  --> ⊢ W.F H (p a) + g a / 2 - L.β / 2 * ∑ x, ∑ x_1, (√(var (p b) (↑x_1) x) - √(var (p a) (↑x_1) x)) ^ 2 ≤ W.F H (p b) + g b / 2
  linarith [h a b x y z]

theorem compare (hq : L.Sys q) (hq' : L.Sys q') {B : ℝ} (h : ∀ r ∈ segment ℝ q q', W.grad H r (q' - q) ≤ B) :
    W.F H q ≤ W.F H q' + B / 2 := by
  have s (a : ℝ) (x : 0 ≤ a) (y : a ≤ 1) : q + a • (q' - q) ∈ segment ℝ q q' :=
    (segment_eq_image' ℝ q q').ge ⟨a, ⟨x, y⟩, rfl⟩
  simpa using W.along H (fun a => q + a • (q' - q)) (· * B) zero_le_one (by fun_prop)
    (fun a x y => hq.seg hq' (s a x y)) (fun j e => by
      --> j : ℕ;  e : E
      --> ⊢ MonotoneOn (fun a => var (q + a • (q' - q)) j e) (Set.Ici 0) ∨ AntitoneOn (fun a => var (q + a • (q' - q)) j e) (Set.Ici 0)
      simp only [var_add, var_smul]
      --> ⊢ MonotoneOn (fun a => var q j e + a * var (q' - q) j e) (Set.Ici 0) ∨ AntitoneOn (fun a => var q j e + a * var (q' - q) j e) (Set.Ici 0)
      refine (le_total 0 (var (q' - q) j e)).imp ?_ ?_ <;> exact fun k a _ b _ l => by nlinarith only [k, l])
    fun a b x y z => by
      --> a b : ℝ;  x : 0 ≤ a;  y : a ≤ b;  z : b ≤ 1
      --> ⊢ (W.grad H (q + a • (q' - q))) (q + b • (q' - q) - (q + a • (q' - q))) ≤ b * B - a * B
      rw [add_sub_add_left_eq_sub, ← sub_smul, map_smul, ← sub_mul]
      --> ⊢ (b - a) • (W.grad H (q + a • (q' - q))) (q' - q) ≤ (b - a) * B
      exact mul_le_mul_of_nonneg_left (h _ (s a x (y.trans z))) (sub_nonneg.2 y)

theorem compare_abs (hq : L.Sys q) (hq' : L.Sys q') {B ε : ℝ}
    (h : ∀ r ∈ segment ℝ q q', |W.grad H r (q' - q) - B| ≤ ε) : |W.F H q' - W.F H q + B / 2| ≤ ε / 2 := by
  have a := W.compare (H := H) (B := B + ε) hq hq' fun r s => by linarith [abs_le.1 (h r s)]
  --> a : W.F H q ≤ W.F H q' + (B + ε) / 2
  have b := W.compare (H := H) (B := ε - B) hq' hq fun r s => by
    --> r : E → ℕ → ℝ;  s : r ∈ segment ℝ q' q  ⊢ (W.grad H r) (q - q') ≤ ε - B
    rw [← neg_sub, map_neg]; /-> ⊢ -(W.grad H r) (q' - q) ≤ ε - B -/ linarith [abs_le.1 (h r (segment_symm ℝ q q' ▸ s))]
  --> b : W.F H q' ≤ W.F H q + (ε - B) / 2
  exact abs_le.2 ⟨by linarith, by linarith⟩

/-- A change of variances that changes the free energy by at most `R / 2`. -/
def Small (R : ℝ) (U : E → ℕ → ℝ) : Prop := ∀ H r, |W.grad H r U| ≤ R

theorem small_single (e : E) {p : ℕ → ℝ} {A : ℝ} (h : ∀ k, |p k| ≤ A) : W.Small (L.β * A) (Pi.single e p) :=
  fun H r => by simpa using L.abs_dot (W.abs_nu H r e) h

namespace Small
variable {W} {R R' : ℝ}

theorem mono (h : W.Small R U) (k : R ≤ R') : W.Small R' U := fun H r => (h H r).trans k
theorem add (h : W.Small R U) (k : W.Small R' q) : W.Small (R + R') (U + q) := fun H r => by
  --> ⊢ |(W.grad H r) (U + q)| ≤ R + R'
  grw [map_add, abs_add_le, h H r, k H r]
theorem sub (h : W.Small R U) (k : W.Small R' q) : W.Small (R + R') (U - q) := fun H r => by
  --> ⊢ |(W.grad H r) (U - q)| ≤ R + R'
  grw [map_sub, abs_sub, h H r, k H r]
theorem smul (h : W.Small R U) {c : ℝ} (hc : 0 ≤ c) : W.Small (c * R) (c • U) := fun H r => by
  --> ⊢ |(W.grad H r) (c • U)| ≤ c * R
  grw [map_smul, smul_eq_mul, abs_mul, h H r, abs_of_nonneg hc]
theorem sum {ι : Type*} (s : Finset ι) {U : ι → E → ℕ → ℝ} (h : ∀ i, W.Small R (U i)) :
    W.Small (#s * R) (∑ i ∈ s, U i) := fun H r => by
  --> ⊢ |(W.grad H r) (∑ i ∈ s, U i)| ≤ ↑(#s) * R
  grw [map_sum, abs_sum_le_sum_abs, sum_le_card_nsmul _ _ _ fun i _ => h i H r, nsmul_eq_mul]
theorem lip (h : W.Small R (q' - q)) (hq : L.Sys q) (hq' : L.Sys q') (H) : |W.F H q' - W.F H q| ≤ R / 2 := by
  simpa using W.compare_abs (B := 0) hq hq' fun r _ => by rw [sub_zero]; /-> r : E → ℕ → ℝ;  x✝ : r ∈ segment ℝ q q'  ⊢ |(W.grad H r) (q' - q)| ≤ R -/ exact h H r

end Small

theorem lip_H (H q e) (t : ℝ) : |W.F (H + t • bas e) q - W.F H q| ≤ |t| := by
  have := (W.reg q (L.K + 1) e).line H
  --> this : Reg L.β 1 fun t => (W.cas q).fn (L.K + 1) (H + t • bas e)
  simpa [F] using this.pot.sm.lip this.d1 0 t

theorem F_bump (H q j d) : W.F H (q + bump j d) - W.F H q =
    (W.cas (q + bump j d)).fn (L.K + 1) H - (W.cas q).fn (L.K + 1) H - L.β / 2 * ∑ e, d e := by
  simp [F, bump, ind, sum_add_distrib]; /-> ⊢ … - L.β / 2 * (∑ x, q x 0 + ∑ x, d x) - ((W.cas q).fn (L.K + 1) H - L.β / 2 * ∑ x, q x 0) = (W.cas (q + bump j d)).fn (L.K + 1) H - (W.cas q).fn (L.K + 1) H - L.β / 2 * ∑ x, d x -/ ring

theorem N_bump (q d) {k : ℕ} (h : k ≠ j) : (W.cas (q + bump j d)).N k = (W.cas q).N k := by
  simp [cas_N, var_bump, h]

/-- First order expansion in one variance, uniformly in the system. -/
theorem expand (hq : L.Sys q) (H e) (hj : j ≤ L.K) {s ε : ℝ} (hs : 0 ≤ s) (k : Tiny L.β ε s) (hε : ε ≤ L.β / 2) :
    |W.F H (q + Pi.single e (s • ind j)) - W.F H q + s / 2 * L.dot (W.nu H q e) (ind j)| ≤ 2 * ε * s := by
  have : Pi.single e (s • ind j) = bump j (Pi.single e s) := by
    ext i : 1; /-> i : E  ⊢ Pi.single e (s • ind j) i = bump j (Pi.single e s) i -/ by_cases h : i = e <;> simp [bump, h]
  rw [this, F_bump, Fintype.sum_pi_single']
  --> ⊢ |(W.cas (q + bump j (Pi.single e s))).fn (L.K + 1) H - (W.cas q).fn (L.K + 1) H - L.β / 2 * s + …| ≤ 2 * ε * s
  obtain ⟨lo, up⟩ := (W.cas q).outer _ (fun k h => W.N_bump (j := j) q (Pi.single e s) (by omega))
    (by omega : j + 1 ≤ L.K + 1) H
  --> lo : (W.cas q).ex (j + 1) (L.K + 1) (fun x => rexp (L.δ * ((W.cas (q + bump j (Pi.single e s))).fn (j + 1) x - (W.cas q).fn (j + 1) x))) H ≤ rexp (L.δ * ((W.cas (q + bump j (Pi.single e s))).fn (L.K + 1) H - (W.cas q).fn (L.K + 1) H))
  --> up : rexp (L.β * ((W.cas (q + bump j (Pi.single e s))).fn (L.K + 1) H - (W.cas q).fn (L.K + 1) H)) ≤ (W.cas q).ex (j + 1) (L.K + 1) (fun x => rexp (L.β * ((W.cas (q + bump j (Pi.single e s))).fn (j + 1) x - (W.cas q).fn (j + 1) x))) H
  set C' := W.cas (q + bump j (Pi.single e s))
  --> ⊢ |C'.fn (L.K + 1) H - (W.cas q).fn (L.K + 1) H - L.β / 2 * s + …| ≤ 2 * ε * s
  have u (x) : |C'.fn (j + 1) x - (W.cas q).fn (j + 1) x - s * (Gen (L.m j) (bas e) ((W.cas q).fn (j + 1)) x / 2)| ≤ ε * s := by
    have := ((W.reg q (j + 1) e).line x).small (L.m_pos j) (L.m_le j) hs k
    --> this : |T (g1 s) (L.m j) (fun t => (W.cas q).fn (j + 1) (x + t • bas e)) 0 - (W.cas q).fn (j + 1) (x + 0 • bas e) - s * (Gen (L.m j) 1 (fun t => (W.cas q).fn (j + 1) (x + t • bas e)) 0 / 2)| ≤ ε * s
    rw [← T_single e s x 0 ((W.cas q).pot _).lg] at this
    --> this : |T (gs (Pi.single e s)) (L.m j) ((W.cas q).fn (j + 1)) (x + 0 • bas e) - … - …| ≤ ε * s
    simp (disch := fp) only [Gen, D_line, zero_smul, add_zero] at this
    --> this : |T (gs (Pi.single e s)) (L.m j) ((W.cas q).fn (j + 1)) x - (W.cas q).fn (j + 1) x - s * ((D (bas e) (D (bas e) ((W.cas q).fn (j + 1))) x + L.m j * D (bas e) ((W.cas q).fn (j + 1)) x ^ 2) / 2)| ≤ ε * s
    rwa [Cas.fn, (W.cas q).fn_congr C' rfl fun k h => W.N_bump q _ h.ne, cas_N, var_bump, if_pos rfl,
      add_comm (var q j), (gs_add (by simpa) (hq.nonneg j)).tt (L.m_ne j) (by fp)]
  clear_value C'
  have hb := L.β_pos
  --> hb : 0 < L.β
  have A := (W.cas q).ker (j + 1) (L.K + 1)
  --> A : IsKer ((W.cas q).ex (j + 1) (L.K + 1))
  have mean := A.abs_le u H
  --> mean : |(W.cas q).ex (j + 1) (L.K + 1) (fun x => C'.fn (j + 1) x - (W.cas q).fn (j + 1) x - s * (Gen (L.m j) (bas e) ((W.cas q).fn (j + 1)) x / 2)) H| ≤ (W.cas q).ex (j + 1) (L.K + 1) (fun x => ε * s) H
  replace lo := A.jensen (by fp) L.pos lo
  --> lo : (W.cas q).ex (j + 1) (L.K + 1) (fun x => C'.fn (j + 1) x - (W.cas q).fn (j + 1) x) H ≤ C'.fn (L.K + 1) H - (W.cas q).fn (L.K + 1) H
  replace up := ((add_one_le_exp _).trans up).trans (A.mono
    (g := fun x => L.β * (C'.fn (j + 1) x - (W.cas q).fn (j + 1) x + ε * s) + 1) (fun x => by
      --> x : E → ℝ
      --> ⊢ rexp (L.β * (C'.fn (j + 1) x - (W.cas q).fn (j + 1) x)) ≤ L.β * (C'.fn (j + 1) x - (W.cas q).fn (j + 1) x + ε * s) + 1
      have g0 : 0 ≤ Gen (L.m j) (bas e) ((W.cas q).fn (j + 1)) x :=
        add_nonneg ((W.reg ..).d2_nonneg x) (mul_nonneg (L.m_pos j).le (sq_nonneg _))
      have g1 := W.gen_le q j (j + 1) e x
      --> g1 : Gen (L.m j) (bas e) ((W.cas q).fn (j + 1)) x ≤ L.β
      have u := abs_le.1 (u x)
      --> u : -(ε * s) ≤ … ∧ C'.fn (j + 1) x - (W.cas q).fn (j + 1) x - s * (Gen (L.m j) (bas e) ((W.cas q).fn (j + 1)) x / 2) ≤ ε * s
      generalize C'.fn (j + 1) x - (W.cas q).fn (j + 1) x = w at u ⊢
      --> w : ℝ;  u : -(ε * s) ≤ w - … ∧ w - … ≤ ε * s  ⊢ rexp (L.β * w) ≤ L.β * (w + ε * s) + 1
      have w1 : |w| ≤ s * L.β := abs_le.2 ⟨by nlinarith only [u.1, g0, hs, hε, hb], by nlinarith only [u.2, g1, hs, hε]⟩
      have w2 : |L.β * w| ≤ s * L.β ^ 2 := by grw [abs_mul, w1, abs_of_pos hb]; /-> ⊢ L.β * (s * L.β) ≤ s * L.β ^ 2 -/ linarith
      have r : L.β * √s ≤ 1 := le_of_sq_le_sq (by rw [mul_pow, sq_sqrt hs]; linarith [k.1]) zero_le_one
      have r2 : s * L.β ^ 3 ≤ ε := by
        linear_combination k.2 + L.β ^ 2 * √s * r + 8 * L.β ^ 2 * sqrt_nonneg s - L.β ^ 3 * sq_sqrt hs
      have := (abs_le.1 (abs_exp_sub_one_sub_id_le (w2.trans k.1))).2
      --> this : rexp (L.β * w) - 1 - L.β * w ≤ (L.β * w) ^ 2
      grw [← sq_abs, w2] at this
      --> this : rexp (L.β * w) - 1 - L.β * w ≤ (s * L.β ^ 2) ^ 2
      linear_combination this + s * L.β * r2) H)
  --> up : L.β * … + 1 ≤ (W.cas q).ex (j + 1) (L.K + 1) (fun x => L.β * (C'.fn (j + 1) x - (W.cas q).fn (j + 1) x + ε * s) + 1) H
  lin A at mean lo up
  --> mean : |(W.cas q).ex (j + 1) (L.K + 1) (C'.fn (j + 1)) H - (W.cas q).ex (j + 1) (L.K + 1) ((W.cas q).fn (j + 1)) H - s * ((W.cas q).ex (j + 1) (L.K + 1) (Gen (L.m j) (bas e) ((W.cas q).fn (j + 1))) H / 2)| ≤ ε * s
  --> lo : (W.cas q).ex (j + 1) (L.K + 1) (C'.fn (j + 1)) H - (W.cas q).ex (j + 1) (L.K + 1) ((W.cas q).fn (j + 1)) H ≤ …
  --> up : … ≤ L.β * ((W.cas q).ex (j + 1) (L.K + 1) (C'.fn (j + 1)) H - (W.cas q).ex (j + 1) (L.K + 1) ((W.cas q).fn (j + 1)) H + ε * s) + 1
  rw [← Cas.Gen_succ, Cas.ex_step _ (by omega), (W.cas q).ex_Gen (W.gen e) H hj, ← nu, abs_le] at mean
  --> mean : -(ε * s) ≤ … - s * ((L.β - (L.dot (W.nu H q e)) (ind j)) / 2) ∧ (W.cas q).ex (j + 1) (L.K + 1) (C'.fn (j + 1)) H - (W.cas q).ex (j + 1) (L.K + 1) ((W.cas q).fn (j + 1)) H - s * ((L.β - (L.dot (W.nu H q e)) (ind j)) / 2) ≤ ε * s
  rw [add_le_add_iff_right, mul_le_mul_iff_right₀ hb] at up
  --> up : C'.fn (L.K + 1) H - (W.cas q).fn (L.K + 1) H ≤ … + ε * s
  exact abs_le.2 ⟨by linarith, by linarith⟩

end Top
end SG

end
end

section -- B.Parisi


/-! The Parisi functional of one spin, and its concavity. -/
noncomputable section
namespace SG
open Real Finset

def sg (b : Bool) : ℝ := if b then 1 else -1
@[simp] theorem sg_sq (b : Bool) : sg b ^ 2 = 1 := by cases b <;> simp [sg]

def clamp (a d : ℝ) : ℝ := max (-a) (min a d)

theorem clamp_le {a : ℝ} (h : 0 ≤ a) (d : ℝ) : -a ≤ clamp a d ∧ clamp a d ≤ a := by grind [clamp]
theorem clamp_of_abs {a d : ℝ} (h : |d| ≤ a) : clamp a d = d := by grind [clamp]
theorem clamp_of_ge {a d : ℝ} (h : 0 ≤ a) (k : a ≤ d) : clamp a d = a := by grind [clamp]
theorem clamp_of_le {a d : ℝ} (k : a ≤ -d) : clamp a d = -a := by grind [clamp]
theorem clamp_mono {x x' y y' : ℝ} (a : ℝ) (h : x ≤ x') (k : y ≤ y') :
    x + clamp a (y - x) ≤ x' + clamp a (y' - x') := by
  simp only [clamp, add_max, add_min, add_sub_cancel]; /-> ⊢ max (x + -a) (min (x + a) y) ≤ max (x' + -a) (min (x' + a) y') -/ gcongr

namespace Lev
variable (L : Lev) {q q' : ℕ → ℝ} {h : ℝ} {j k : ℕ}

def cas (q : ℕ → ℝ) : Cas ℝ L := ⟨fun j => g1 (q j - q (j + 1)), lc L.β, (reg_lc L.β_pos).pot⟩
def phi (h : ℝ) (q : ℕ → ℝ) : ℝ := (L.cas q).fn (L.K + 1) h - L.β / 2 * q 0
def ov (h : ℝ) (q : ℕ → ℝ) : ℕ → ℝ := (L.cas q).nu 1 h

theorem cas_N (q j) : (L.cas q).N j = g1 (q j - q (j + 1)) := rfl
theorem reg (q k) : Reg L.β 1 ((L.cas q).fn k) := (L.cas q).reg (reg_lc L.β_pos) k
theorem cvx (q k) : Cvx ((L.cas q).fn k) := Nat.rec (cvx_lc L.β_pos) (fun k ih => ih.t (L.m_pos k) _) k
theorem path_ov (h q) : L.Path (L.ov h q) := Cas.path_nu ..
theorem ov_le (h q) : L.ov h q 0 ≤ 1 := (L.cas q).nu_le (reg_lc L.β_pos) h

def unit : Top L Unit := mkTop L (fun b _ => sg b) fun _ _ => sg_sq _

theorem var_unit (q : ℕ → ℝ) (k : ℕ) : var (fun _ => q) k = Pi.single () (q k - q (k + 1)) := rfl

theorem fn_unit (q k) : (L.cas q).fn k = fun t => (L.unit.cas fun _ => q).fn k (0 + t • bas ()) := by
  induction k with
  --> ⊢ (L.cas q).fn 0 = fun t => (L.unit.cas fun x => q).fn 0 (0 + t • bas ())
  | zero => ext; /-> x✝ : ℝ  ⊢ (L.cas q).fn 0 x✝ = (L.unit.cas fun x => q).fn 0 (0 + x✝ • bas ()) -/ simp [Cas.fn, cas, Top.cas, unit, mkTop, lc, lse, sg]
  --> ih : (L.cas q).fn k = fun t => (L.unit.cas fun x => q).fn k (0 + t • bas ())
  --> ⊢ (L.cas q).fn (k + 1) = fun t => (L.unit.cas fun x => q).fn (k + 1) (0 + t • bas ())
  | succ k ih => ext; /-> x✝ : ℝ  ⊢ (L.cas q).fn (k + 1) x✝ = (L.unit.cas fun x => q).fn (k + 1) (0 + x✝ • bas ()) -/ rw [Cas.fn, Cas.fn, ih, Top.cas_N, var_unit, T_single _ _ _ _ (by fp), cas_N]

theorem F_unit (h q) : L.unit.F (0 + h • bas ()) q = L.phi h (q ()) := by simp [phi, fn_unit, Top.F]

theorem nu_unit (h q) : L.unit.nu (0 + h • bas ()) q () = L.ov h (q ()) := by
  have (q j k) {O} (hO : EG O) : (L.cas q).ex j k (fun t => O (0 + t • bas ())) =
      fun t => (L.unit.cas fun _ => q).ex j k O (0 + t • bas ()) := by
    induction k with
    --> ⊢ ((L.cas q).ex j 0 fun t => O (0 + t • bas ())) = fun t => (L.unit.cas fun x => q).ex j 0 O (0 + t • bas ())
    | zero => rfl
    | succ k ih =>
      --> ih : ((L.cas q).ex j k fun t => O (0 + t • bas ())) = fun t => (L.unit.cas fun x => q).ex j k O (0 + t • bas ())
      --> ⊢ ((L.cas q).ex j (k + 1) fun t => O (0 + t • bas ())) = fun t => (L.unit.cas fun x => q).ex j (k + 1) O (0 + t • bas ())
      simp only [Cas.ex, ih]
      --> ⊢ (if j ≤ k then Q ((L.cas q).N k) (L.m k) ((L.cas q).fn k) fun t => (L.unit.cas fun x => q).ex j k O (0 + t • bas ()) else fun t => O (0 + t • bas ())) = fun t => (if j ≤ k then Q ((L.unit.cas fun x => q).N k) (L.m k) ((L.unit.cas fun x => q).fn k) ((L.unit.cas fun x => q).ex j k O) else O) (0 + t • bas ())
      split
      --> h✝ : j ≤ k
      --> ⊢ (Q ((L.cas q).N k) (L.m k) ((L.cas q).fn k) …) = fun t => Q ((L.unit.cas fun x => q).N k) (L.m k) ((L.unit.cas fun x => q).fn k) ((L.unit.cas fun x => q).ex j k O) (0 + t • bas ())
      · ext; /-> ⊢ Q ((L.cas q).N k) (L.m k) ((L.cas q).fn k) (fun t => …) x✝ = Q ((L.unit.cas fun x => q).N k) (L.m k) ((L.unit.cas fun x => q).fn k) ((L.unit.cas fun x => q).ex j k O) (0 + x✝ • bas ()) -/ simp (disch := fp) only [Q, Top.cas_N, var_unit, P_single, cas_N, fn_unit]
      --> h✝ : ¬j ≤ k  ⊢ (fun t => O (0 + t • bas ())) = fun t => O (0 + t • bas ())
      · rfl
  --> this : ∀ (q : ℕ → ℝ) (j k : ℕ) {O : (Unit → ℝ) → ℝ}, EG O → ((L.cas q).ex j k fun t => O (0 + t • bas ())) = fun t => (L.unit.cas fun x => q).ex j k O (0 + t • bas ())
  ext k
  --> k : ℕ  ⊢ L.unit.nu (0 + h • bas ()) q () k = L.ov h (q ()) k
  simp (disch := fp) only [Top.nu, ov, Cas.nu, fn_unit, D_line]
  --> ⊢ (if k ≤ L.K then (L.unit.cas q).ex k (L.K + 1) (fun x => D (bas ()) ((L.unit.cas q).fn k) x ^ 2) (0 + h • bas ()) else 0) = if k ≤ L.K then (L.cas (q ())).ex k (L.K + 1) (fun x => D (bas ()) ((L.unit.cas fun x => q ()).fn k) (0 + x • bas ()) ^ 2) h else 0
  rw [this (O := fun x => D (bas ()) _ x ^ 2) _ _ _ (by fp)]

theorem compare (hq : L.Path q) (hq' : L.Path q') {B : ℝ}
    (k : ∀ r ∈ segment ℝ q q', L.dot (L.ov h r) (q' - q) ≤ B) : L.phi h q ≤ L.phi h q' + B / 2 := by
  have := L.unit.compare (H := 0 + h • bas ()) (B := B) (fun _ => hq) (fun _ => hq') (by
    --> ⊢ ∀ r ∈ segment ℝ (fun x => q) fun x => q', (L.unit.grad (0 + h • bas ()) r) ((fun x => q') - fun x => q) ≤ B
    rintro _ ⟨a, b, ha, hb, e, rfl⟩
    --> a b : ℝ;  ha : 0 ≤ a;  hb : 0 ≤ b;  e : a + b = 1
    --> ⊢ (L.unit.grad (0 + h • bas ()) ((a • fun x => q) + b • fun x => q')) ((fun x => q') - fun x => q) ≤ B
    rw [Top.grad_eq, Fintype.sum_unique, nu_unit]
    --> ⊢ (L.dot (L.ov h (((a • fun x => q) + b • fun x => q') ()))) (((fun x => q') - fun x => q) default) ≤ B
    exact k _ ⟨a, b, ha, hb, e, rfl⟩)
  --> this : (L.unit.F (0 + h • bas ()) fun x => q) ≤ (L.unit.F (0 + h • bas ()) fun x => q') + B / 2
  simpa only [F_unit] using this

theorem lip (hq : L.Path q) (hq' : L.Path q') {A : ℝ} (k : ∀ j, |q' j - q j| ≤ A) :
    L.phi h q ≤ L.phi h q' + L.β * A / 2 :=
  L.compare hq hq' fun r _ => le_of_abs_le (one_mul A ▸ L.abs_dot ((L.path_ov h r).abs_le (L.ov_le h r)) k)

theorem expand (hq : L.Path q) (h) (hj : j ≤ L.K) {s ε : ℝ} (hs : 0 ≤ s) (k : Tiny L.β ε s) (hε : ε ≤ L.β / 2) :
    |L.phi h (q + s • ind j) - L.phi h q + s / 2 * L.dot (L.ov h q) (ind j)| ≤ 2 * ε * s := by
  have := L.unit.expand (fun _ => hq) (0 + h • bas ()) () hj hs k hε
  --> this : |(L.unit.F (0 + h • bas ()) ((fun x => q) + Pi.single () (s • ind j)) - L.unit.F (0 + h • bas ()) fun x => q) + s / 2 * (L.dot (L.unit.nu (0 + h • bas ()) (fun x => q) ())) (ind j)| ≤ 2 * ε * s
  rwa [F_unit, F_unit, nu_unit] at this

theorem phi_zero (h) : L.phi h 0 = lc L.β h := by
  have (k : ℕ) : (L.cas 0).fn k = lc L.β := Nat.rec rfl (fun k ih => by simpa [Cas.fn, cas_N, T1_zero (L.m_ne k)]) k
  simp [phi, this]

theorem ov_flat (hk : k < L.K) (e : q k = q (k + 1)) : L.ov h q (k + 1) = L.ov h q k := by
  rw [ov, ← Cas.nu_eq _ hk, ← Cas.nu_eq _ hk.le, ← Cas.ex_step (j := k) _ (by omega)]
  --> ⊢ (L.cas q).ex k.succ (L.K + 1) (fun x => D 1 ((L.cas q).fn k.succ) x ^ 2) h = (L.cas q).ex (k + 1) (L.K + 1) (Q ((L.cas q).N k) (L.m k) ((L.cas q).fn k) fun x => D 1 ((L.cas q).fn k) x ^ 2) h
  simp [Cas.fn, cas_N, e, T1_zero (L.m_ne k)]

/-- The overlap grows at the level that is raised most. -/
theorem ov_mono (hq : L.Path q) (hq' : L.Path q') (hh : h ^ 2 ≤ q L.K) (hj : j ≤ L.K)
    (hd : ∀ k, q' k - q k ≤ q' j - q j) : L.ov h q j ≤ L.ov h q' j := by
  obtain ⟨d, d0, dj, e⟩ : ∃ d : ℕ → ℝ, (∀ k, 0 ≤ d k) ∧ d j = 0 ∧
      ∀ k, d (k + 1) + (q k - q (k + 1)) = q' k - q' (k + 1) + d k :=
    ⟨fun k => q' j - q j - (q' k - q k), fun k => sub_nonneg.2 (hd k), sub_self _, fun k => by ring⟩
  have a (k) : Le (T (g1 (d k)) (L.m k) ((L.cas q).fn k)) ((L.cas q').fn k) := by
    induction k with
    | zero =>
      --> ⊢ Le (T (g1 (d 0)) (L.m 0) ((L.cas q).fn 0)) ((L.cas q').fn 0)
      have := Le.t (s := d 0) (fun _ _ => le_rfl) (cvx_lc L.β_pos) (cvx_lc L.β_pos) (L.m_pos 0) (L.m_le 0)
      --> this : Le (T (g1 (d 0)) (L.m 0) (lc L.β)) (T (g1 (d 0)) L.β (lc L.β))
      rwa [T_lc L.β_pos (d0 0), Le, D_add_const] at this
    | succ k ih =>
      --> ih : Le (T (g1 (d k)) (L.m k) ((L.cas q).fn k)) ((L.cas q').fn k)
      --> ⊢ Le (T (g1 (d (k + 1))) (L.m (k + 1)) ((L.cas q).fn (k + 1))) ((L.cas q').fn (k + 1))
      refine fun x hx => (Le.t (fun _ _ => le_rfl) (L.cvx ..) (L.cvx ..) (L.m_pos _) (L.m_anti k.le_succ) x hx).trans ?_
      --> x : ℝ;  hx : 0 ≤ x
      --> ⊢ D 1 (T (g1 (d (k + 1))) (L.m k) ((L.cas q).fn (k + 1))) x ≤ D 1 ((L.cas q').fn (k + 1)) x
      rw [Cas.fn, cas_N, ← (g1_add (d0 _) (hq.inc k)).tt (L.m_ne k) (by fp), e,
        (g1_add (hq'.inc k) (d0 _)).tt (L.m_ne k) (by fp)]
      --> ⊢ D 1 (T (g1 (q' k - q' (k + 1))) (L.m k) (T (g1 (d k)) (L.m k) ((L.cas q).fn k))) x ≤ D 1 ((L.cas q').fn (k + 1)) x
      exact ih.t ((L.cvx ..).t (L.m_pos k) _) (L.cvx ..) (L.m_pos k) le_rfl x hx
  have i (k) : Inc ((L.cas q).ex j k fun x => D 1 ((L.cas q).fn j) x ^ 2) := by
    induction k with
    --> ⊢ Inc ((L.cas q).ex j 0 fun x => D 1 ((L.cas q).fn j) x ^ 2)
    | zero => exact (L.cvx ..).inc
    --> ih : Inc ((L.cas q).ex j k fun x => D 1 ((L.cas q).fn j) x ^ 2)
    --> ⊢ Inc ((L.cas q).ex j (k + 1) fun x => D 1 ((L.cas q).fn j) x ^ 2)
    | succ k ih => rw [Cas.ex]; split; /-> h✝ : j ≤ k  ⊢ Inc (Q ((L.cas q).N k) (L.m k) ((L.cas q).fn k) ((L.cas q).ex j k fun x => D 1 ((L.cas q).fn j) x ^ 2)) -/ exacts [ih.q (L.cvx ..) (L.m_pos k).le _, (L.cvx ..).inc]
  have b (k) (hk : j ≤ k) (x) : Q (g1 (d k)) (L.m k) ((L.cas q).fn k) ((L.cas q).ex j k fun x => D 1 ((L.cas q).fn j) x ^ 2) x ≤
      (L.cas q').ex j k (fun x => D 1 ((L.cas q').fn j) x ^ 2) x := by
    induction k, hk using Nat.le_induction generalizing x with
    | base =>
      --> ⊢ Q (g1 (d j)) (L.m j) ((L.cas q).fn j) ((L.cas q).ex j j fun x => D 1 ((L.cas q).fn j) x ^ 2) x ≤ (L.cas q').ex j j … x
      have := a j _ (abs_nonneg x)
      --> this : D 1 (T (g1 (d j)) (L.m j) ((L.cas q).fn j)) |x| ≤ D 1 ((L.cas q').fn j) |x|
      rw [dj, T1_zero (L.m_ne j)] at this
      --> this : D 1 ((L.cas q).fn j) |x| ≤ D 1 ((L.cas q').fn j) |x|
      have := pow_le_pow_left₀ ((L.cvx ..).oi.nonneg (abs_nonneg x)) this 2
      --> this : D 1 ((L.cas q).fn j) |x| ^ 2 ≤ D 1 ((L.cas q').fn j) |x| ^ 2
      rcases abs_choice x with k | k <;> simpa [k, dj, Cas.ex_self, (L.cvx _ _).oi.odd] using this
    | succ k hk ih =>
      --> ih : ∀ (x : ℝ), Q (g1 (d k)) (L.m k) ((L.cas q).fn k) ((L.cas q).ex j k fun x => D 1 ((L.cas q).fn j) x ^ 2) x ≤ (L.cas q').ex j k (fun x => D 1 ((L.cas q').fn j) x ^ 2) x
      --> ⊢ Q (g1 (d (k + 1))) (L.m (k + 1)) ((L.cas q).fn (k + 1)) ((L.cas q).ex j (k + 1) fun x => D 1 ((L.cas q).fn j) x ^ 2) x ≤ (L.cas q').ex j (k + 1) … x
      refine (Le.tilt (fun _ _ => le_rfl) (L.cvx ..) (L.cvx ..) (L.m_pos _).le (L.m_anti k.le_succ) (by fp)
        (.inl (i _).ei)).trans ?_
      --> ⊢ Q (g1 (d (k + 1))) (L.m k) ((L.cas q).fn (k + 1)) … x ≤ …
      rw [Cas.ex_succ _ hk, Cas.ex_succ _ hk, Cas.fn, cas_N, ← (g1_add (d0 _) (hq.inc k)).q (L.m_ne k) (by fp) (by fp), e,
        (g1_add (hq'.inc k) (d0 _)).q (L.m_ne k) (by fp) (by fp)]
      --> ⊢ Q (g1 (q' k - q' (k + 1))) (L.m k) (T (g1 (d k)) (L.m k) ((L.cas q).fn k)) (Q (g1 (d k)) (L.m k) ((L.cas q).fn k) ((L.cas q).ex j k fun x => D 1 ((L.cas q).fn j) x ^ 2)) x ≤ Q ((L.cas q').N k) (L.m k) ((L.cas q').fn k) ((L.cas q').ex j k fun x => D 1 ((L.cas q').fn j) x ^ 2) x
      exact ((a k).tilt ((L.cvx ..).t (L.m_pos k) _) (L.cvx ..) (L.m_pos k).le le_rfl (by fp)
        (.inl ((i k).q (L.cvx ..) (L.m_pos k).le _).ei)).trans (((L.cas q').qk k).mono ih x)
  rw [ov, ov, ← Cas.nu_eq _ hj, ← Cas.nu_eq _ hj]
  --> ⊢ (L.cas q).ex j (L.K + 1) (fun x => D 1 ((L.cas q).fn j) x ^ 2) h ≤ (L.cas q').ex j (L.K + 1) (fun x => D 1 ((L.cas q').fn j) x ^ 2) h
  refine le_trans ?_ (b _ (by omega) h)
  --> ⊢ … ≤ Q (g1 (d (L.K + 1))) (L.m (L.K + 1)) ((L.cas q).fn (L.K + 1)) ((L.cas q).ex j (L.K + 1) fun x => D 1 ((L.cas q).fn j) x ^ 2) h
  rw [Cas.ex_succ _ hj, show L.m (L.K + 1) = L.m L.K by simp [m], Cas.fn, cas_N,
    ← (g1_add (d0 _) (hq.inc _)).q (L.m_ne _) (by fp) (by fp)]
  --> ⊢ Q (g1 (q L.K - q (L.K + 1))) (L.m L.K) ((L.cas q).fn L.K) ((L.cas q).ex j L.K fun x => D 1 ((L.cas q).fn j) x ^ 2) h ≤ Q (g1 (d (L.K + 1) + (q L.K - q (L.K + 1)))) (L.m L.K) ((L.cas q).fn L.K) ((L.cas q).ex j L.K fun x => D 1 ((L.cas q).fn j) x ^ 2) h
  exact (i _).mono_var (L.cvx ..) (L.m_pos _).le (by simpa [hq.last]) (by simp [d0])

/-- Concavity, where the first variance is at least the square of the field. -/
theorem concave (hq : L.Path q) (hq' : L.Path q') (hh : h ^ 2 ≤ q L.K) (hh' : h ^ 2 ≤ q' L.K) :
    L.phi h q' + L.dot (L.ov h q) q' / 2 ≤ L.phi h q + L.dot (L.ov h q) q / 2 := by
  obtain ⟨p, hp⟩ : ∃ p : ℝ → ℕ → ℝ, ∀ a k, p a k = q k + clamp a (q' k - q k) := ⟨_, fun _ _ => rfl⟩
  have pp {a} (ha : 0 ≤ a) : L.Path (p a) := ⟨fun k => by simpa only [hp] using clamp_mono a (hq.1 k) (hq'.1 k),
    fun k l => by simp [hp, hq.2 k l, hq'.2 k l, clamp, ha]⟩
  have ph {a} (ha : 0 ≤ a) : h ^ 2 ≤ p a L.K := by simpa [hp, clamp, ha] using clamp_mono a hh hh'
  have key (S : Finset ℕ) : ∀ a b, 0 ≤ a → a ≤ b → (∀ k ≤ L.K, k ∉ S → |q' k - q k| ≤ a ∨ b ≤ |q' k - q k|) →
      L.phi h (p b) + L.dot (L.ov h q) (p b) / 2 ≤ L.phi h (p a) + L.dot (L.ov h q) (p a) / 2 := by
    induction S using Finset.induction with
    | empty =>
      --> ⊢ ∀ (a b : ℝ), 0 ≤ a → a ≤ b → (∀ k ≤ L.K, k ∉ ∅ → |q' k - q k| ≤ a ∨ b ≤ |q' k - q k|) → …
      intro a b ha ab c
      --> a b : ℝ;  ha : 0 ≤ a;  ab : a ≤ b;  c : ∀ k ≤ L.K, k ∉ ∅ → |q' k - q k| ≤ a ∨ b ≤ |q' k - q k|
      suffices L.phi h (p b) ≤ L.phi h (p a) + L.dot (L.ov h q) (p a - p b) / 2 by rw [map_sub] at this; /-> this : L.phi h (p b) ≤ L.phi h (p a) + ((L.dot (L.ov h q)) (p a) - (L.dot (L.ov h q)) (p b)) / 2 -/ linarith
      refine L.compare (pp (ha.trans ab)) (pp ha) ?_
      --> ⊢ ∀ r ∈ segment ℝ (p b) (p a), (L.dot (L.ov h r)) (p a - p b) ≤ (L.dot (L.ov h q)) (p a - p b)
      rintro r ⟨u, v, hu, hv, uv, e⟩
      --> r : ℕ → ℝ;  u v : ℝ;  hu : 0 ≤ u;  hv : 0 ≤ v;  uv : u + v = 1;  e : u • p b + v • p a = r
      obtain ⟨x, y⟩ := convex_Icc a b ⟨ab, le_rfl⟩ ⟨le_rfl, ab⟩ hu hv uv
      --> x : a ≤ u • b + v • a;  y : u • b + v • a ≤ b
      have z := ha.trans x
      --> z : 0 ≤ u • b + v • a
      replace c (k) : |q' k - q k| ≤ a ∨ b ≤ q' k - q k ∨ b ≤ -(q' k - q k) := by
        rcases le_or_gt k L.K with l | l
        --> l : k ≤ L.K
        exacts [(c k l (by simp)).imp id le_abs.1, by simp [hq.2 k l, hq'.2 k l, ha]]
      obtain rfl : r = p (u • b + v • a) := by
        ext k
        --> k : ℕ  ⊢ r k = p (u • b + v • a) k
        simp only [← e, Pi.add_apply, Pi.smul_apply, hp]
        --> ⊢ u • (q k + clamp b (q' k - q k)) + v • (q k + clamp a (q' k - q k)) = q k + clamp (u • b + v • a) (q' k - q k)
        rcases c k with l | l | l <;> [rw [clamp_of_abs l, clamp_of_abs (l.trans ab), clamp_of_abs (l.trans x)];
          rw [clamp_of_ge (ha.trans ab) l, clamp_of_ge ha (ab.trans l), clamp_of_ge z (y.trans l)];
          rw [clamp_of_le l, clamp_of_le (ab.trans l), clamp_of_le (y.trans l)]] <;>
        · simp only [smul_eq_mul, eq_sub_of_add_eq uv]; ring
      --> ⊢ (L.dot (L.ov h (p (u • b + v • a)))) (p a - p b) ≤ (L.dot (L.ov h q)) (p a - p b)
      generalize u • b + v • a = t at *
      --> t : ℝ;  x : a ≤ t;  y : t ≤ b;  z : 0 ≤ t;  e : u • p b + v • p a = p t
      --> ⊢ (L.dot (L.ov h (p t))) (p a - p b) ≤ (L.dot (L.ov h q)) (p a - p b)
      rw [dot_eq, dot_eq]
      --> ⊢ L.δ * ∑ k ∈ range (L.K + 1), L.ov h (p t) k * (p a - p b) k ≤ L.δ * ∑ k ∈ range (L.K + 1), L.ov h q k * (p a - p b) k
      refine mul_le_mul_of_nonneg_left (sum_le_sum fun k hk => ?_) L.pos.le
      --> k : ℕ;  hk : k ∈ range (L.K + 1)  ⊢ L.ov h (p t) k * (p a - p b) k ≤ L.ov h q k * (p a - p b) k
      rw [mem_range_succ_iff] at hk
      --> hk : k ≤ L.K
      rw [Pi.sub_apply, hp, hp]
      --> ⊢ L.ov h (p t) k * (q k + clamp a (q' k - q k) - (q k + clamp b (q' k - q k))) ≤ L.ov h q k * (q k + clamp a (q' k - q k) - (q k + clamp b (q' k - q k)))
      rcases c k with l | l | l
      --> l : |q' k - q k| ≤ a
      · simp [clamp_of_abs l, clamp_of_abs (l.trans ab)]
      --> l : b ≤ q' k - q k
      · rw [clamp_of_ge (ha.trans ab) l, clamp_of_ge ha (ab.trans l)]
        --> ⊢ L.ov h (p t) k * (q k + a - (q k + b)) ≤ L.ov h q k * (q k + a - (q k + b))
        exact mul_le_mul_of_nonpos_right (L.ov_mono hq (pp z) hh hk fun i => by
          --> i : ℕ  ⊢ p t i - q i ≤ p t k - q k
          rw [hp, hp, clamp_of_ge z (y.trans l)]; simp [clamp_le z]) (by linarith)
      --> l : b ≤ -(q' k - q k)
      · rw [clamp_of_le l, clamp_of_le (ab.trans l)]
        --> ⊢ L.ov h (p t) k * (q k + -a - (q k + -b)) ≤ L.ov h q k * (q k + -a - (q k + -b))
        exact mul_le_mul_of_nonneg_right (L.ov_mono (pp z) hq (ph z) hk fun i => by
          --> i : ℕ  ⊢ q i - p t i ≤ q k - p t k
          rw [hp, hp, clamp_of_le (y.trans l)]; linarith [clamp_le z (q' i - q i)]) (by linarith)
    | insert i S _ ih =>
      --> i : ℕ;  a✝ : i ∉ S
      --> ih : ∀ (a b : ℝ), 0 ≤ a → a ≤ b → (∀ k ≤ L.K, k ∉ S → |q' k - q k| ≤ a ∨ b ≤ |q' k - q k|) → L.phi h (p b) + (L.dot (L.ov h q)) (p b) / 2 ≤ L.phi h (p a) + (L.dot (L.ov h q)) (p a) / 2
      --> ⊢ ∀ (a b : ℝ), 0 ≤ a → a ≤ b → (∀ k ≤ L.K, k ∉ insert i S → |q' k - q k| ≤ a ∨ b ≤ |q' k - q k|) → …
      intro a b ha ab c
      --> a b : ℝ;  ha : 0 ≤ a;  ab : a ≤ b
      --> c : ∀ k ≤ L.K, k ∉ insert i S → |q' k - q k| ≤ a ∨ b ≤ |q' k - q k|
      replace c (k) (hk : k ≤ L.K) (l : k ∉ S) := (em (k = i)).imp id fun n => c k hk (by simp [n, l])
      --> c : ∀ k ≤ L.K, k ∉ S → k = i ∨ |q' k - q k| ≤ a ∨ b ≤ |q' k - q k|
      by_cases! n : |q' i - q i| ≤ a ∨ b ≤ |q' i - q i|
      --> n : |q' i - q i| ≤ a ∨ b ≤ |q' i - q i|
      · exact ih a b ha ab fun k hk l => (c k hk l).elim (· ▸ n) id
      --> n : a < |q' i - q i| ∧ |q' i - q i| < b
      exact (ih _ b (abs_nonneg _) n.2.le fun k hk l => (c k hk l).elim (· ▸ .inl le_rfl) (.imp_left n.1.le.trans')).trans
        (ih a _ ha n.1.le fun k hk l => (c k hk l).elim (· ▸ .inr le_rfl) (.imp_right n.2.le.trans))
  have := key (range (L.K + 1)) 0 _ le_rfl (add_nonneg (hq'.nonneg 0) (hq.nonneg 0)) fun k l => by simp [l]
  --> this : L.phi h (p (q' 0 + q 0)) + (L.dot (L.ov h q)) (p (q' 0 + q 0)) / 2 ≤ L.phi h (p 0) + (L.dot (L.ov h q)) (p 0) / 2
  rwa [show p 0 = q by ext; simp [hp, clamp], show p (q' 0 + q 0) = q' from funext fun k => by
    --> this : L.phi h (p (q' 0 + q 0)) + (L.dot (L.ov h q)) (p (q' 0 + q 0)) / 2 ≤ L.phi h q + (L.dot (L.ov h q)) q / 2
    --> k : ℕ  ⊢ p (q' 0 + q 0) k = q' k
    rw [hp, clamp_of_abs (by grw [abs_sub, hq.abs_le le_rfl, hq'.abs_le le_rfl]), add_sub_cancel]] at this

/-- The normalised solution of the Parisi equation. -/
def fnn (q : ℕ → ℝ) : ℕ → ℝ → ℝ
  | 0 => lc L.β
  | k + 1 => Tn (L.m k) (q k - q (k + 1)) (fnn q k)

theorem fnn_eq (q) (hk : k ≤ L.K) : L.fnn q (k + 1) =
    fun x => (L.cas q).fn (k + 1) x - (L.β * q 0 - L.m k * q (k + 1) - L.δ * ∑ j ∈ range (k + 1), q j) / 2 := by
  induction k with
  --> hk : 0 ≤ L.K
  --> ⊢ L.fnn q (0 + 1) = fun x => (L.cas q).fn (0 + 1) x - (L.β * q 0 - L.m 0 * q (0 + 1) - L.δ * ∑ j ∈ range (0 + 1), q j) / 2
  | zero => ext; simp only [fnn, Tn, Cas.fn, cas, m_zero, zero_add, sum_range_one]; /-> x✝ : ℝ  ⊢ T (g1 (q 0 - q 1)) (L.β - L.δ) (lc L.β) x✝ - (L.β - L.δ) * (q 0 - q 1) / 2 = T (g1 (q 0 - q 1)) (L.β - L.δ) (lc L.β) x✝ - (L.β * q 0 - (L.β - L.δ) * q 1 - L.δ * q 0) / 2 -/ ring
  | succ k ih =>
    --> ih : k ≤ L.K → L.fnn q (k + 1) = fun x => (L.cas q).fn (k + 1) x - (L.β * q 0 - L.m k * q (k + 1) - L.δ * ∑ j ∈ range (k + 1), q j) / 2
    --> hk : k + 1 ≤ L.K
    --> ⊢ L.fnn q (k + 1 + 1) = fun x => (L.cas q).fn (k + 1 + 1) x - (L.β * q 0 - L.m (k + 1) * q (k + 1 + 1) - L.δ * ∑ j ∈ range (k + 1 + 1), q j) / 2
    ext
    --> x✝ : ℝ  ⊢ L.fnn q (k + 1 + 1) x✝ = (L.cas q).fn (k + 1 + 1) x✝ - …
    rw [fnn, ih (by omega), Tn, T_sub_const _ (L.m_ne _) (by fp), ← cas_N, ← Cas.fn, sum_range_succ _ (k + 1), L.m_succ hk]
    --> ⊢ (fun H => (L.cas q).fn (k + 1).succ H - (L.β * q 0 - L.m k * q (k + 1) - L.δ * ∑ j ∈ range (k + 1), q j) / 2) x✝ - (L.m k - L.δ) * (q (k + 1) - q (k + 1 + 1)) / 2 = (L.cas q).fn (k + 1 + 1) x✝ - (L.β * q 0 - (L.m k - L.δ) * q (k + 1 + 1) - L.δ * (∑ x ∈ range (k + 1), q x + q (k + 1))) / 2
    ring

theorem phi_eq (hq : L.Path q) (h) : L.phi h q = L.fnn q (L.K + 1) h - L.dot q (ind L.K) / 2 := by
  rw [L.fnn_eq q le_rfl, L.dot_ind le_rfl, hq.last, phi]; /-> ⊢ (L.cas q).fn (L.K + 1) h - L.β / 2 * q 0 = (fun x => (L.cas q).fn (L.K + 1) x - (L.β * q 0 - L.m L.K * 0 - L.δ * ∑ j ∈ range (L.K + 1), q j) / 2) h - (L.δ * ∑ k ∈ range (L.K + 1), q k) / 2 -/ ring

theorem Tn_lc {s : ℝ} (hs : 0 ≤ s) : Tn L.β s (lc L.β) = lc L.β := by ext; /-> ⊢ Tn L.β s (lc L.β) x✝ = lc L.β x✝ -/ simp [Tn, T_lc L.β_pos hs]

theorem nice (hβ : 10 ^ 9 ≤ L.β) (hq : L.Path q) {s : ℝ} (hs : q 0 ≤ s) (k) : Nice L.β (L.m k) (s - q k) (L.fnn q k) := by
  induction k with
  | zero =>
    --> ⊢ Nice L.β (L.m 0) (s - q 0) (L.fnn q 0)
    simpa [L.Tn_lc (sub_nonneg.2 hs), fnn] using ((Nice.start hβ).step (sub_nonneg.2 hs)).anti (L.m_pos 0) (L.m_le 0)
  --> ih : Nice L.β (L.m k) (s - q k) (L.fnn q k)
  --> ⊢ Nice L.β (L.m (k + 1)) (s - q (k + 1)) (L.fnn q (k + 1))
  | succ k ih => simpa [fnn] using (ih.step (hq.inc k)).anti (L.m_pos _) (L.m_anti k.le_succ)

theorem magnet (hβ : 10 ^ 9 ≤ L.β) (hq : L.Path q) {t : ℝ} (ht : 0 ≤ t) (t1 : t ≤ 1) (hs : q 0 * t ^ 2 ≤ 0.249 ^ 2) :
    0.79 * (t * (1 - t ^ 2 / 2)) ≤ D 1 ((L.cas q).fn (L.K + 1)) (1 / 4) := by
  have := (L.nice hβ hq le_rfl (L.K + 1)).magnet ht t1 (by rwa [hq.last, sub_zero])
  --> this : 0.79 * (t * (1 - t ^ 2 / 2)) ≤ D 1 (L.fnn q (L.K + 1)) (1 / 4)
  rwa [L.fnn_eq q le_rfl, D_sub_const] at this

end Lev
end SG

end
end

section -- B.Curve

/-! The curve of overlaps, along which the certificates are given. -/
noncomputable section
namespace SG
open Real Finset

/-- The variance of the field on a spin. -/
def tot (b : Bool) : ℝ := cond b 1 2
theorem tot_ge (b) : 1 ≤ tot b := by cases b <;> simp [tot]
theorem tot_le (b) : tot b ≤ 2 := by cases b <;> simp [tot]
theorem tot_pos (b) : 0 < tot b := one_pos.trans_le (tot_ge b)

/-- How two points `(x, y)` of the curve, and the integrals `J` of `y dx` up to them, are related. -/
structure Adv (x y J x' y' J' : ℝ) : Prop where
  mx : x ≤ x'
  my : y ≤ y'
  area : J' - J ≤ y' * (x' - x)
  elast : (y' - y) * x' ≤ 4 * (x' - x) * y'

/-- `r b` is one minus the overlap of species `b`. -/
structure Curve (X : Type) [LinearOrder X] [BoundedOrder X] where
  r : Bool → X → ℝ
  J : Bool → X → ℝ
  r0 : ∀ b, r b ⊥ = 0
  r1 : ∀ b, r b ⊤ = 1
  J0 : ∀ b, J b ⊥ = 0
  JJ : ∀ u, J false u + J true u = r false u * r true u
  adv : ∀ b {u v}, u ≤ v → Adv (r (!b) u) (r b u) (J b u) (r (!b) v) (r b v) (J b v)
  surj : ∀ b y, 0 ≤ y → y ≤ 1 → ∃ u, r b u = y

variable {X : Type} [LinearOrder X] [BoundedOrder X] {L : Lev} {u v : ℕ → X}

structure Lev.Walk (L : Lev) (u : ℕ → X) : Prop where
  mono : Monotone u
  top : ∀ k, L.K < k → u k = ⊤

theorem Lev.walk (L : Lev) (h : Monotone u) : ∃ v, L.Walk v ∧ ∀ k ≤ L.K, v k = u k :=
  ⟨fun k => if k ≤ L.K then u k else ⊤, ⟨fun j k l => by
    --> ⊢ (if j ≤ L.K then u j else ⊤) ≤ if k ≤ L.K then u k else ⊤
    by_cases c : k ≤ L.K; simp [c, l.trans c, h l]; simp [c], fun k l => if_neg l.not_ge⟩, fun k l => if_pos l⟩

namespace Curve
variable (C : Curve X)

theorem mono (b) : Monotone (C.r b) := fun _ _ h => (C.adv b h).my
theorem nonneg (b w) : 0 ≤ C.r b w := C.r0 b ▸ C.mono b bot_le
theorem le_one (b w) : C.r b w ≤ 1 := C.r1 b ▸ C.mono b le_top

def s (b : Bool) (w : X) : ℝ := tot b * C.r (!b) w
def q (b : Bool) (u : ℕ → X) (k : ℕ) : ℝ := tot b - C.s b (u k)
def val (L : Lev) (b : Bool) (u : ℕ → X) : ℝ := L.phi (1 / 4) (C.q b u) + L.dot (C.q b u) (ind L.K) / 2 +
  tot b / 2 * (L.δ * (∑ k ∈ range (L.K + 1), C.J b (u k) + C.J b ⊤))

theorem s_mono (b) : Monotone (C.s b) := (C.mono _).const_mul (tot_pos b).le
theorem s_top (b) : C.s b ⊤ = tot b := by simp [s, C.r1]
theorem s_bot (b) : C.s b ⊥ = 0 := by simp [s, C.r0]
theorem q_le (b u k) : C.q b u k ≤ tot b := sub_le_self _ (C.s_bot b ▸ C.s_mono b bot_le)

theorem path (h : L.Walk u) (b) : L.Path (C.q b u) :=
  ⟨fun k => sub_le_sub_left (C.s_mono b (h.1 k.le_succ)) _, fun k l => by simp [q, h.2 k l, s_top]⟩

theorem select {p : ℕ → ℝ} (hp : L.Path p) (p1 : p 0 ≤ 1) (b) : ∃ u, L.Walk u ∧ ∀ k, C.r b (u k) = 1 - p k := by
  choose! g hg using C.surj b
  --> g : ℝ → X;  hg : ∀ (y : ℝ), 0 ≤ y → y ≤ 1 → C.r b (g y) = y
  have e (k) := hg (1 - p k) (by linarith [hp.anti k.zero_le]) (by linarith [hp.nonneg k])
  --> e : ∀ (k : ℕ), C.r b (g (1 - p k)) = 1 - p k
  obtain ⟨u, w, h⟩ := L.walk (u := fun k => g (1 - p k)) fun j k l => (hp.anti l).eq_or_lt.elim (by simp [·])
    fun l => ((C.mono b).reflect_lt (by simpa [e])).le
  --> u : ℕ → X;  w : L.Walk u;  h : ∀ k ≤ L.K, u k = g (1 - p k)
  refine ⟨u, w, fun k => (le_or_gt k L.K).elim (fun l => h k l ▸ e k) fun l => by simp [w.2 k l, hp.2 k l, C.r1]⟩

/-- Carries an invariant along a walk. -/
theorem run (big : 10 ^ 9 ≤ L.β) (h : L.Walk u) (b) (Inv : X → (ℝ → ℝ) → ℝ → Prop) (ok : ℝ → X → X → Prop)
    (ok0 : ok L.β ⊥ (u 0)) (oks : ∀ k ≤ L.K, ok (L.m k) (u k) (u (k + 1))) (start : Inv ⊥ (lc L.β) 0)
    (step : ∀ {v w m f A}, v ≤ w → Nice L.β m (C.s b v) f → ok m v w → Inv v f A →
      Inv w (Tn m (C.s b w - C.s b v) f) (A + m * (C.J b w - C.J b v))) :
    ∃ m f A, Nice L.β m (tot b) f ∧ Inv ⊤ f A ∧ C.val L b u = f (1 / 4) + tot b / 2 * A := by
  have n (k) : Nice L.β (L.m k) (C.s b (u k)) (L.fnn (C.q b u) k) := by
    simpa [q] using L.nice big (C.path h b) (C.q_le b u 0) k
  have st (k) (l : k ≤ L.K) {A} (i : Inv (u k) (L.fnn (C.q b u) k) A) :
      Inv (u (k + 1)) (L.fnn (C.q b u) (k + 1)) (A + L.m k * (C.J b (u (k + 1)) - C.J b (u k))) := by
    simpa [Lev.fnn, q] using step (h.1 k.le_succ) (n k) (oks k l) i
  have i := step bot_le (C.s_bot b ▸ Nice.start big) ok0 start
  --> i : Inv (u 0) (Tn L.β (C.s b (u 0) - C.s b ⊥) (lc L.β)) (0 + L.β * (C.J b (u 0) - C.J b ⊥))
  rw [L.Tn_lc (sub_nonneg.2 (C.s_mono b bot_le)), C.J0] at i
  --> i : Inv (u 0) (lc L.β) (0 + L.β * (C.J b (u 0) - 0))
  have (k : ℕ) (l : k ≤ L.K) : Inv (u (k + 1)) (L.fnn (C.q b u) (k + 1))
      (L.δ * ∑ j ∈ range (k + 1), C.J b (u j) + L.m k * C.J b (u (k + 1))) := by
    induction k with
    --> l : 0 ≤ L.K
    --> ⊢ Inv (u (0 + 1)) (L.fnn (C.q b u) (0 + 1)) (L.δ * ∑ j ∈ range (0 + 1), C.J b (u j) + L.m 0 * C.J b (u (0 + 1)))
    | zero => exact cast (congrArg _ (by rw [L.m_zero, sum_range_one]; ring)) (st 0 l i)
    --> ih : k ≤ L.K → Inv (u (k + 1)) (L.fnn (C.q b u) (k + 1)) (L.δ * ∑ j ∈ range (k + 1), C.J b (u j) + L.m k * C.J b (u (k + 1)))
    --> l : k + 1 ≤ L.K
    --> ⊢ Inv (u (k + 1 + 1)) (L.fnn (C.q b u) (k + 1 + 1)) (L.δ * ∑ j ∈ range (k + 1 + 1), C.J b (u j) + L.m (k + 1) * C.J b (u (k + 1 + 1)))
    | succ k ih => exact cast (congrArg _ (by rw [L.m_succ l, sum_range_succ _ (k + 1)]; ring)) (st _ l (ih (by omega)))
  have e := h.2 _ L.K.lt_add_one
  --> e : u (L.K + 1) = ⊤
  refine ⟨_, _, _, C.s_top b ▸ e ▸ n _, e ▸ this _ le_rfl, ?_⟩
  --> ⊢ C.val L b u = L.fnn (C.q b u) (L.K + 1) (1 / 4) + tot b / 2 * (L.δ * ∑ j ∈ range (L.K + 1), C.J b (u j) + L.m L.K * C.J b ⊤)
  rw [val, L.phi_eq (C.path h b), L.m_last]; /-> ⊢ L.fnn (C.q b u) (L.K + 1) (1 / 4) - (L.dot (C.q b u)) (ind L.K) / 2 + (L.dot (C.q b u)) (ind L.K) / 2 + tot b / 2 * (L.δ * (∑ k ∈ range (L.K + 1), C.J b (u k) + C.J b ⊤)) = L.fnn (C.q b u) (L.K + 1) (1 / 4) + tot b / 2 * (… + L.δ * C.J b ⊤) -/ ring

/-- A certificate that `E` is below the value of every walk. -/
def HasLo (β : ℝ) (b : Bool) (E : ℝ) : Prop := ∃ G : X → (ℝ → ℝ) → ℝ, 0 ≤ G ⊥ (lc β) ∧
  (∀ v w, v ≤ w → ∀ m f, Nice β m (C.s b v) f →
    G v f ≤ G w (Tn m (C.s b w - C.s b v) f) + tot b / 2 * m * (C.J b w - C.J b v)) ∧
  ∀ m f, Nice β m (tot b) f → G ⊤ f + E ≤ f (1 / 4)

theorem le_val (big : 10 ^ 9 ≤ L.β) {b E} (lo : C.HasLo L.β b E) (h : L.Walk u) : E ≤ C.val L b u := by
  obtain ⟨G, g0, gs, g1⟩ := lo
  --> G : X → (ℝ → ℝ) → ℝ;  g0 : 0 ≤ G ⊥ (lc L.β)
  --> gs : ∀ (v w : X), v ≤ w → ∀ (m : ℝ) (f : ℝ → ℝ), Nice L.β m (C.s b v) f → G v f ≤ G w (Tn m (C.s b w - C.s b v) f) + tot b / 2 * m * (C.J b w - C.J b v)
  --> g1 : ∀ (m : ℝ) (f : ℝ → ℝ), Nice L.β m (tot b) f → G ⊤ f + E ≤ f (1 / 4)
  obtain ⟨m, f, A, n, i, e⟩ := C.run big h b (fun v f A => 0 ≤ G v f + tot b / 2 * A) (fun _ _ _ => True) trivial
    (by simp) (by simpa) fun l n _ i => by linarith [gs _ _ l _ _ n]
  --> m : ℝ;  f : ℝ → ℝ;  A : ℝ;  n : Nice L.β m (tot b) f;  i : 0 ≤ G ⊤ f + tot b / 2 * A
  --> e : C.val L b u = f (1 / 4) + tot b / 2 * A
  linarith [g1 m f n]

/-- A certificate that `U` is above the value of the walk that follows `γ`. -/
def HasUp (β : ℝ) (γ : X → ℝ) (b : Bool) (U : ℝ) : Prop := ∃ G : X → (ℝ → ℝ) → ℝ → Prop, G ⊥ (lc β) 0 ∧
  (∀ v w, v ≤ w → ∀ m δ f A, Nice β m (C.s b v) f → (∀ x, v < x → x ≤ w → |m - γ x| ≤ δ) → G v f A →
    G w (Tn m (C.s b w - C.s b v) f) (A + tot b / 2 * m * (C.J b w - C.J b v) - δ * (C.s b w - C.s b v))) ∧
  ∀ f A, G ⊤ f A → f (1 / 4) + A ≤ U

/-- The properties of the order parameter. -/
structure Order (β : ℝ) (γ : X → ℝ) : Prop where
  nonneg : ∀ w, 0 ≤ γ w
  le : ∀ w, γ w ≤ β
  cut : ∀ m ≤ β, ∃ c, ∀ w, w ≤ c ↔ m ≤ γ w
  jump : ∃ c, (∀ w ≤ c, 0.3 ≤ γ w) ∧ (∀ w > c, γ w ≤ 0) ∧ ∀ b, 0.6 ≤ C.r b c ∧ C.r b c ≤ 0.65
  mid : ∃ c, ∀ b, 0.825 < C.r b c ∧ C.r b c ≤ 0.9375

theorem val_le (big : 10 ^ 9 ≤ L.β) {γ b U} (o : C.Order L.β γ) (up : C.HasUp L.β γ b U) (h : L.Walk u)
    (c : ∀ k ≤ L.K, ∀ w, w ≤ u k ↔ L.m k ≤ γ w) : C.val L b u ≤ U + L.δ * tot b := by
  obtain ⟨G, g0, gs, g1⟩ := up
  --> G : X → (ℝ → ℝ) → ℝ → Prop;  g0 : G ⊥ (lc L.β) 0
  --> gs : ∀ (v w : X), v ≤ w → ∀ (m δ : ℝ) (f : ℝ → ℝ) (A : ℝ), Nice L.β m (C.s b v) f → (∀ (x : X), v < x → x ≤ w → |m - γ x| ≤ δ) → G v f A → G w (Tn m (C.s b w - C.s b v) f) (A + tot b / 2 * m * (C.J b w - C.J b v) - δ * (C.s b w - C.s b v))
  --> g1 : ∀ (f : ℝ → ℝ) (A : ℝ), G ⊤ f A → f (1 / 4) + A ≤ U
  obtain ⟨m, f, A, n, i, e⟩ := C.run big h b (fun v f A => G v f (tot b / 2 * A - L.δ * C.s b v))
    (fun m v w => ∀ x, v < x → x ≤ w → |m - γ x| ≤ L.δ)
    (fun x _ l => by rw [abs_of_nonneg (sub_nonneg.2 (o.le x))]; /-> x : X;  x✝ : ⊥ < x;  l : x ≤ u 0  ⊢ L.β - γ x ≤ L.δ -/ linarith [(c 0 (by simp) x).1 l, L.m_zero])
    (fun k hk x a l => by
      --> k : ℕ;  hk : k ≤ L.K;  x : X;  a : u k < x;  l : x ≤ u (k + 1)  ⊢ |L.m k - γ x| ≤ L.δ
      rw [← not_le, c k hk] at a
      --> a : ¬L.m k ≤ γ x
      rw [abs_of_nonneg (by linarith)]
      --> ⊢ L.m k - γ x ≤ L.δ
      rcases hk.eq_or_lt with rfl | hk
      --> hk : L.K ≤ L.K;  a : ¬L.m L.K ≤ γ x;  l : x ≤ u (L.K + 1)  ⊢ L.m L.K - γ x ≤ L.δ
      · linarith [L.m_last, o.nonneg x]
      --> hk : k < L.K
      · linarith [L.m_succ hk, (c _ hk x).1 l])
    (by simpa [s_bot]) fun l n o i => cast (congrArg _ (by ring)) (gs _ _ l _ _ _ _ n o i)
  --> m : ℝ;  f : ℝ → ℝ;  A : ℝ;  n : Nice L.β m (tot b) f;  i : G ⊤ f (tot b / 2 * A - L.δ * C.s b ⊤)
  --> e : C.val L b u = f (1 / 4) + tot b / 2 * A
  rw [s_top] at i
  --> i : G ⊤ f (tot b / 2 * A - L.δ * tot b)
  linarith [g1 _ _ i]

theorem JJ_top : C.J false ⊤ = 1 - C.J true ⊤ := by simp [eq_sub_iff_add_eq, C.JJ, C.r1]

/-- The total of the two values is the Parisi functional. -/
theorem val_add (u : ℕ → X) : C.val L false u + 2 * C.val L true u =
    L.phi (1 / 4) (C.q false u) + 2 * L.phi (1 / 4) (C.q true u) + L.dot (C.q true u) (C.q false u) / 2 + L.β := by
  have (k : ℕ) : C.q true u k * C.q false u k =
      C.q false u k + 2 * (C.q true u k + (C.J false (u k) + C.J true (u k)) - 1) := by
    simp [C.JJ, q, s, tot]; /-> ⊢ (1 - C.r false (u k)) * (2 - 2 * C.r true (u k)) = 2 - 2 * C.r true (u k) + 2 * (1 - C.r false (u k) + C.r false (u k) * C.r true (u k) - 1) -/ ring
  simp only [val, L.dot_ind le_rfl]
  --> ⊢ L.phi (1 / 4) (C.q false u) + (L.δ * ∑ k ∈ range (L.K + 1), C.q false u k) / 2 + tot false / 2 * (L.δ * (∑ k ∈ range (L.K + 1), C.J false (u k) + C.J false ⊤)) + 2 * (L.phi (1 / 4) (C.q true u) + (L.δ * ∑ k ∈ range (L.K + 1), C.q true u k) / 2 + tot true / 2 * (L.δ * (∑ k ∈ range (L.K + 1), C.J true (u k) + C.J true ⊤))) = …
  simp [L.dot_eq, this, sum_add_distrib, ← mul_sum, tot, JJ_top, Lev.β]
  --> ⊢ L.phi 4⁻¹ (C.q false u) + … + L.δ * (… + (1 - C.J true ⊤)) + 2 * (L.phi 4⁻¹ (C.q true u) + … + 2⁻¹ * …) = L.phi 4⁻¹ (C.q false u) + 2 * L.phi 4⁻¹ (C.q true u) + L.δ * (∑ k ∈ range (L.K + 1), C.q false u k + 2 * (∑ k ∈ range (L.K + 1), C.q true u k + (∑ k ∈ range (L.K + 1), C.J false (u k) + ∑ k ∈ range (L.K + 1), C.J true (u k)) - (↑L.K + 1))) / 2 + L.δ * (↑L.K + 2)
  ring

end Curve
end SG

end
end

section -- B.Glue


/-! Joins the slabs into a curve. -/
noncomputable section
namespace SG
open Finset

/-- A time `t` in slab `j`. -/
structure Pt (n : ℕ) where
  j : ℕ
  t : ℝ
  hj : j ≤ n
  ht : t ∈ II

variable {n : ℕ} {u v : Pt n}

namespace Pt

instance : LinearOrder (Pt n) := .lift' (fun p => toLex (p.j, p.t)) (by rintro ⟨⟩ ⟨⟩; /-> t✝¹ : ℝ;  hj✝¹ : j✝¹ ≤ n;  ht✝¹ : t✝¹ ∈ II;  t✝ : ℝ;  hj✝ : j✝ ≤ n;  ht✝ : t✝ ∈ II  ⊢ (fun p => toLex (p.j, p.t)) { j := j✝¹, t := t✝¹, hj := hj✝¹, ht := ht✝¹ } = (fun p => toLex (p.j, p.t)) { j := j✝, t := t✝, hj := hj✝, ht := ht✝ } → { j := j✝¹, t := t✝¹, hj := hj✝¹, ht := ht✝¹ } = { j := j✝, t := t✝, hj := hj✝, ht := ht✝ } -/ simp)

theorem le_iff : u ≤ v ↔ u.j < v.j ∨ u.j = v.j ∧ u.t ≤ v.t := Prod.Lex.toLex_le_toLex

theorem le (h : u.j ≤ v.j) (k : u.t ≤ v.t) : u ≤ v := le_iff.2 (h.lt_or_eq.imp_right (⟨·, k⟩))

instance : BoundedOrder (Pt n) where
  top := ⟨n, 1, le_rfl, one_mem_II⟩
  bot := ⟨0, -1, n.zero_le, neg_mem_II⟩
  le_top u := le u.hj u.ht.2
  bot_le u := le u.j.zero_le u.ht.1

@[elab_as_elim] theorem glue {R : Pt n → Pt n → Prop} (h : u ≤ v)
    (slab : ∀ j a b hj ha hb, a ≤ b → R ⟨j, a, hj, ha⟩ ⟨j, b, hj, hb⟩)
    (joint : ∀ j (h : j < n), R ⟨j, 1, h.le, one_mem_II⟩ ⟨j + 1, -1, h, neg_mem_II⟩)
    (trans : ∀ u v w, u ≤ v → v ≤ w → R u v → R v w → R u w) : R u v := by
  obtain ⟨⟨i, a, hi, ha⟩, j, b, hj, hb⟩ := u, v
  --> i : ℕ;  a : ℝ;  hi : i ≤ n;  ha : a ∈ II;  j : ℕ;  b : ℝ;  hj : j ≤ n;  hb : b ∈ II
  --> h : { j := i, t := a, hj := hi, ht := ha } ≤ { j := j, t := b, hj := hj, ht := hb }
  --> ⊢ R { j := i, t := a, hj := hi, ht := ha } { j := j, t := b, hj := hj, ht := hb }
  induction j generalizing b <;> obtain l | ⟨⟨⟩, l⟩ := le_iff.1 h
  any_goals exact slab _ _ _ _ _ _ l
  --> hj : 0 ≤ n;  h : { j := i, t := a, hj := hi, ht := ha } ≤ { j := 0, t := b, hj := hj, ht := hb }
  --> l : { j := i, t := a, hj := hi, ht := ha }.j < { j := 0, t := b, hj := hj, ht := hb }.j
  --> ⊢ R { j := i, t := a, hj := hi, ht := ha } { j := 0, t := b, hj := hj, ht := hb }
  · cases l
  --> a✝ : ∀ (b : ℝ) (hj : n✝ ≤ n) (hb : b ∈ II), { j := i, t := a, hj := hi, ht := ha } ≤ { j := n✝, t := b, hj := hj, ht := hb } → R { j := i, t := a, hj := hi, ht := ha } { j := n✝, t := b, hj := hj, ht := hb }
  --> hj : n✝ + 1 ≤ n
  --> h : { j := i, t := a, hj := hi, ht := ha } ≤ { j := n✝ + 1, t := b, hj := hj, ht := hb }
  --> l : { j := i, t := a, hj := hi, ht := ha }.j < { j := n✝ + 1, t := b, hj := hj, ht := hb }.j
  --> ⊢ R { j := i, t := a, hj := hi, ht := ha } { j := n✝ + 1, t := b, hj := hj, ht := hb }
  rename_i j ih
  --> ih : ∀ (b : ℝ) (hj : j ≤ n) (hb : b ∈ II), { j := i, t := a, hj := hi, ht := ha } ≤ { j := j, t := b, hj := hj, ht := hb } → R { j := i, t := a, hj := hi, ht := ha } { j := j, t := b, hj := hj, ht := hb }
  --> hj : j + 1 ≤ n
  --> h : { j := i, t := a, hj := hi, ht := ha } ≤ { j := j + 1, t := b, hj := hj, ht := hb }
  --> l : { j := i, t := a, hj := hi, ht := ha }.j < { j := j + 1, t := b, hj := hj, ht := hb }.j
  --> ⊢ R { j := i, t := a, hj := hi, ht := ha } { j := j + 1, t := b, hj := hj, ht := hb }
  have l := Nat.le_of_lt_succ l
  --> l : { j := i, t := a, hj := hi, ht := ha }.j ≤ j
  refine trans _ _ _ ?_ ?_ (ih 1 (by omega) one_mem_II (le l ha.2)) (trans _ _ _ ?_ ?_ (joint j hj) (slab _ _ _ _ _ _ hb.1))
  --> ⊢ { j := i, t := a, hj := hi, ht := ha } ≤ { j := j, t := 1, hj := ⋯, ht := one_mem_II }
  exacts [le l ha.2, by simp [le_iff], by simp [le_iff], le le_rfl hb.1]

theorem mono (g : ℕ → ℝ → ℝ) (joint : ∀ j < n, g j 1 ≤ g (j + 1) (-1)) (h : u ≤ v) :
    (∀ w, u ≤ w → w ≤ v → ∃ d, HasDerivAt (g w.j) d w.t ∧ 0 ≤ d) → g u.j u.t ≤ g v.j v.t := by
  refine glue h (fun j a b hj ha hb l k => ?_) (fun j h _ => joint j h) fun u v w a b c d k =>
    (c fun x p q => k x p (q.trans b)).trans (d fun x p => k x (a.trans p))
  --> j : ℕ;  a b : ℝ;  hj : j ≤ n;  ha : a ∈ II;  hb : b ∈ II;  l : a ≤ b
  --> k : ∀ (w : Pt n), { j := j, t := a, hj := hj, ht := ha } ≤ w → w ≤ { j := j, t := b, hj := hj, ht := hb } → ∃ d, HasDerivAt (g w.j) d w.t ∧ 0 ≤ d
  --> ⊢ g { j := j, t := a, hj := hj, ht := ha }.j { j := j, t := a, hj := hj, ht := ha }.t ≤ g { j := j, t := b, hj := hj, ht := hb }.j { j := j, t := b, hj := hj, ht := hb }.t
  choose! d d1 d2 using fun t (h : t ∈ Set.Icc a b) => k ⟨j, t, hj, ha.1.trans h.1, h.2.trans hb.2⟩ (le le_rfl h.1) (le le_rfl h.2)
  --> d : ℝ → ℝ
  --> d1 : ∀ (t : ℝ) (h : t ∈ Set.Icc a b), HasDerivAt (g { j := j, t := t, hj := hj, ht := ⋯ }.j) (d t) { j := j, t := t, hj := hj, ht := ⋯ }.t
  --> d2 : ∀ t ∈ Set.Icc a b, 0 ≤ d t
  exact monotoneOn_of_hasDerivWithinAt_nonneg (convex_Icc a b) (fun t h => (d1 t h).continuousAt.continuousWithinAt)
    (fun t h => (d1 t (interior_subset h)).hasDerivWithinAt) (fun t h => d2 t (interior_subset h)) ⟨le_rfl, l⟩ ⟨l, le_rfl⟩ l

theorem cut {g : ℕ → ℝ → ℝ} (c : ∀ j, Continuous (g j)) (a : Antitone fun w : Pt n => g w.j w.t) {m} (h : m ≤ g 0 (-1)) :
    ∃ c : Pt n, ∀ w, w ≤ c ↔ m ≤ g w.j w.t := by
  let j := n.findGreatest fun j => m ≤ g j (-1)
  obtain ⟨t, ⟨t1, t2⟩, t3⟩ := (isCompact_Icc.inter_right (isClosed_le continuous_const (c j))).exists_isGreatest
    ⟨_, neg_mem_II, Nat.findGreatest_spec (P := fun j => m ≤ g j (-1)) n.zero_le h⟩
  --> t : ℝ;  t3 : t ∈ upperBounds (Set.Icc (-1) 1 ∩ {b | m ≤ g j b});  t1 : t ∈ Set.Icc (-1) 1
  --> t2 : t ∈ {b | m ≤ g j b}
  refine ⟨⟨j, t, Nat.findGreatest_le n, t1⟩, fun w => ⟨fun l => le_trans t2 (a l), fun l => le_iff.2 ?_⟩⟩
  --> w : Pt n;  l : m ≤ g w.j w.t
  --> ⊢ w.j < { j := j, t := t, hj := ⋯, ht := t1 }.j ∨ w.j = { j := j, t := t, hj := ⋯, ht := t1 }.j ∧ w.t ≤ { j := j, t := t, hj := ⋯, ht := t1 }.t
  have : w.j ≤ j := Nat.le_findGreatest w.hj (l.trans (@a ⟨_, _, w.hj, neg_mem_II⟩ w (le le_rfl w.ht.1)))
  exact this.lt_or_eq.imp_right fun (e : w.j = j) => ⟨e, t3 ⟨w.ht, e ▸ l⟩⟩

end Pt

structure Track (n : ℕ) (r : Bool → ℕ → Poly) : Prop where
  ne : n ≠ 0
  pos : ∀ b, ∀ j ≤ n, ∀ t ∈ II, 0 < (r b j).e 1 t
  start : ∀ b, (r b 0).e 0 (-1) = 0
  joint : ∀ b, ∀ j < n, (r b (j + 1)).e 0 (-1) = (r b j).e 0 1
  top : ∀ b, (r b n).e 0 1 = 1
  elast : ∀ b, ∀ j ≤ n, ∀ t ∈ II, (r b j).e 1 t * (r (!b) j).e 0 t ≤ 4 * (r (!b) j).e 1 t * (r b j).e 0 t

def area (r : Bool → ℕ → Poly) (b : Bool) (j : ℕ) (t : ℝ) : ℝ :=
  ∑ i ∈ range j, prim ((r b i).e 0 * (r (!b) i).e 1) 1 + prim ((r b j).e 0 * (r (!b) j).e 1) t

theorem has_area (r b j t) : HasDerivAt (area r b j) ((r b j).e 0 t * (r (!b) j).e 1 t) t :=
  (has_prim (by fun_prop) t).const_add _

theorem area_succ (r b j) : area r b (j + 1) (-1) = area r b j 1 := by simp [area, sum_range_succ]

def LoSlab.loss (S S' : LoSlab) : ℝ :=
  2 * (∫ z in -1..1, |S.rho 1 z - S'.rho (-1) z|) + 20 * ∫ z in -1..1, |S.rho 1 z * (S.mu.d 0 0 1 z - S'.mu.d 0 0 (-1) z)|

structure Gamma (n k : ℕ) (β : ℝ) (γ : ℕ → Poly) : Prop where
  lt : k < n
  neg : ∀ j ≤ n, ∀ t ∈ II, 0 ≤ -(γ j).e 1 t
  joint : ∀ j < n, (γ (j + 1)).e 0 (-1) ≤ (γ j).e 0 1
  start : (γ 0).e 0 (-1) = β
  first : β ≤ (γ 0).e 0 1
  before : 0.3 ≤ (γ k).e 0 1
  after : (γ (k + 1)).e 0 (-1) ≤ 0
  top : 0 ≤ (γ n).e 0 1

theorem Gamma.anti {k β γ} (g : Gamma n k β γ) : Antitone fun w : Pt n => (γ w.j).e 0 w.t := fun _ _ l =>
  neg_le_neg_iff.1 (Pt.mono (fun j t => -(γ j).e 0 t) (by simpa using g.joint) l fun w _ _ =>
    ⟨_, (Poly.has ..).neg, g.neg _ w.hj _ w.ht⟩)

namespace Track
variable {r : Bool → ℕ → Poly} (h : Track n r) {β : ℝ}
include h

theorem clock (b) {j} (l : j ≤ n) : Clock ((r b j).e 0) ((r b j).e 1) := ⟨Poly.has _ 0, by fun_prop, h.pos b j l⟩

theorem mono (b) (l : u ≤ v) : (r b u.j).e 0 u.t ≤ (r b v.j).e 0 v.t :=
  Pt.mono (fun j => (r b j).e 0) (fun j l => (h.joint b j l).ge) l fun w _ _ => ⟨_, Poly.has .., (h.pos b _ w.hj _ w.ht).le⟩

theorem nonneg (b) (u : Pt n) : 0 ≤ (r b u.j).e 0 u.t := (h.start b).ge.trans (h.mono b bot_le)

theorem area_add (u : Pt n) : area r false u.j u.t + area r true u.j u.t = (r false u.j).e 0 u.t * (r true u.j).e 0 u.t := by
  have (c : ℝ) := Pt.mono (fun j t => c * (area r false j t + area r true j t - (r false j).e 0 t * (r true j).e 0 t))
    (by simp +contextual [area_succ, h.joint]) (show ⟨0, -1, _, _⟩ ≤ u from bot_le) fun w _ _ =>
      ⟨_, (((has_area ..).add (has_area ..)).sub ((Poly.has ..).mul (Poly.has ..))).const_mul c, by simp [mul_comm, add_comm]⟩
  simp only [h.start, show ∀ b, area r b 0 (-1) = 0 by simp [area]] at this
  --> this : ∀ (c : ℝ), c * (0 + 0 - 0 * 0) ≤ c * (area r false u.j u.t + area r true u.j u.t - (r false u.j).e 0 u.t * (r true u.j).e 0 u.t)
  linarith [this 1, this (-1)]

theorem adv (b) (l : u ≤ v) : Adv ((r (!b) u.j).e 0 u.t) ((r b u.j).e 0 u.t) (area r b u.j u.t)
    ((r (!b) v.j).e 0 v.t) ((r b v.j).e 0 v.t) (area r b v.j v.t) := by
  refine ⟨h.mono _ l, h.mono _ l, ?_, ?_⟩
  --> ⊢ area r b v.j v.t - area r b u.j u.t ≤ (r b v.j).e 0 v.t * ((r (!b) v.j).e 0 v.t - (r (!b) u.j).e 0 u.t)
  · linarith [Pt.mono (fun j t => (r b v.j).e 0 v.t * (r (!b) j).e 0 t - area r b j t) (by simp +contextual [area_succ, h.joint]) l
      fun w _ l => ⟨_, ((Poly.has ..).const_mul _).sub (has_area ..),
        sub_nonneg.2 (mul_le_mul_of_nonneg_right (h.mono b l) (h.pos _ _ w.hj _ w.ht).le)⟩]
  --> ⊢ ((r b v.j).e 0 v.t - (r b u.j).e 0 u.t) * (r (!b) v.j).e 0 v.t ≤ 4 * ((r (!b) v.j).e 0 v.t - (r (!b) u.j).e 0 u.t) * (r b v.j).e 0 v.t
  have y0 := h.nonneg b v
  --> y0 : 0 ≤ (r b v.j).e 0 v.t
  rcases (h.nonneg (!b) u).eq_or_lt with e | p
  --> e : 0 = (r (!b) u.j).e 0 u.t
  · rw [← e]; /-> ⊢ … ≤ 4 * ((r (!b) v.j).e 0 v.t - 0) * (r b v.j).e 0 v.t -/ nlinarith [h.nonneg b u, h.nonneg (!b) v]
  --> p : 0 < (r (!b) u.j).e 0 u.t
  have q {w} (l : u ≤ w) := p.trans_le (h.mono _ l)
  --> q : ∀ {w : Pt n}, u ≤ w → 0 < (r (!b) w.j).e 0 w.t
  have := Pt.mono (fun j t => -(r b j).e 0 t / (r (!b) j).e 0 t ^ 4) (by simp +contextual [h.joint]) l fun w l _ =>
    ⟨_, (Poly.has ..).fun_neg.fun_div ((Poly.has ..).fun_pow 4) (pow_pos (q l) 4).ne', div_nonneg (by
      --> w : Pt n;  l : u ≤ w;  x✝ : w ≤ v
      --> ⊢ 0 ≤ -(r b w.j).e (0 + 1) w.t * (r (!b) w.j).e 0 w.t ^ 4 - -(r b w.j).e 0 w.t * (↑4 * (r (!b) w.j).e 0 w.t ^ (4 - 1) * (r (!b) w.j).e (0 + 1) w.t)
      have := q l
      --> this : 0 < (r (!b) w.j).e 0 w.t
      linear_combination (r (!b) w.j).e 0 w.t ^ 3 * h.elast b _ w.hj _ w.ht) (sq_nonneg _)⟩
  --> this : -(r b u.j).e 0 u.t / (r (!b) u.j).e 0 u.t ^ 4 ≤ -(r b v.j).e 0 v.t / (r (!b) v.j).e 0 v.t ^ 4
  specialize q l
  --> q : 0 < (r (!b) v.j).e 0 v.t
  generalize (r (!b) u.j).e 0 u.t = x, (r (!b) v.j).e 0 v.t = x' at *
  --> x x' : ℝ;  p : 0 < x;  q : 0 < x';  this : -(r b u.j).e 0 u.t / x ^ 4 ≤ -(r b v.j).e 0 v.t / x' ^ 4
  --> ⊢ ((r b v.j).e 0 v.t - (r b u.j).e 0 u.t) * x' ≤ 4 * (x' - x) * (r b v.j).e 0 v.t
  rw [div_le_div_iff₀ (by positivity) (by positivity)] at this
  --> this : -(r b u.j).e 0 u.t * x' ^ 4 ≤ -(r b v.j).e 0 v.t * x ^ 4
  have s : 0 ≤ (r b v.j).e 0 v.t * (x - x') ^ 2 * (x ^ 2 + 2 * x * x' + 3 * x' ^ 2) := by positivity
  exact le_of_mul_le_mul_left (by linear_combination this + s) (pow_pos q 3)

theorem surj (b y) (l : u ≤ v) : (r b u.j).e 0 u.t ≤ y → y ≤ (r b v.j).e 0 v.t → ∃ w : Pt n, (r b w.j).e 0 w.t = y := by
  refine Pt.glue l (fun j a c hj ha hc l p q => ?_) (fun j l p q => ⟨⟨j, 1, l.le, one_mem_II⟩, p.antisymm (q.trans_eq (h.joint b j l))⟩)
    fun u v w _ _ c d p q => (le_total _ _).elim (c p) (d · q)
  --> j : ℕ;  a c : ℝ;  hj : j ≤ n;  ha : a ∈ II;  hc : c ∈ II;  l : a ≤ c
  --> p : (r b { j := j, t := a, hj := hj, ht := ha }.j).e 0 { j := j, t := a, hj := hj, ht := ha }.t ≤ y
  --> q : y ≤ (r b { j := j, t := c, hj := hj, ht := hc }.j).e 0 { j := j, t := c, hj := hj, ht := hc }.t
  obtain ⟨t, k, e⟩ := intermediate_value_Icc l ((r b j).cont_e 0).continuousOn ⟨p, q⟩
  --> t : ℝ;  k : t ∈ Set.Icc a c;  e : (r b j).e 0 t = y
  exact ⟨⟨j, t, hj, ha.1.trans k.1, k.2.trans hc.2⟩, e⟩

def curve : Curve (Pt n) where
  r b w := (r b w.j).e 0 w.t
  J b w := area r b w.j w.t
  r0 := h.start
  r1 := h.top
  J0 b := show area r b 0 (-1) = 0 by simp [area]
  JJ := h.area_add
  adv b := h.adv b
  surj b y p q := h.surj b y (le_top (a := ⊥)) ((h.start b).trans_le p) (q.trans (h.top b).ge)

@[simp] theorem curve_r (b w) : h.curve.r b w = (r b w.j).e 0 w.t := rfl
@[simp] theorem curve_J (b w) : h.curve.J b w = area r b w.j w.t := rfl

theorem s_le (b w) : h.curve.s b w ≤ 2 := (h.curve.s_mono b le_top).trans (h.curve.s_top b ▸ tot_le b)

theorem order {k i γ} (g : Gamma n k β γ) (a : ∀ b, 0.6 ≤ (r b k).e 0 1 ∧ (r b k).e 0 1 ≤ 0.65) (l : i ≤ n)
    (c : ∀ b, 0.825 < (r b i).e 0 1 ∧ (r b i).e 0 1 ≤ 0.9375) : h.curve.Order β fun w => (γ w.j).e 0 w.t where
  nonneg _ := g.top.trans (g.anti le_top)
  le _ := (g.anti bot_le).trans_eq g.start
  cut _ l := Pt.cut (fun j => (γ j).cont_e 0) g.anti (l.trans g.start.ge)
  jump := ⟨⟨k, 1, g.lt.le, one_mem_II⟩, fun _ l => g.before.trans (g.anti l), fun w l =>
    (g.anti (Pt.le (u := ⟨k + 1, -1, g.lt, neg_mem_II⟩) (not_le.1 fun e => l.not_ge (Pt.le e w.ht.2)) w.ht.1)).trans g.after, a⟩
  mid := ⟨⟨i, 1, l, one_mem_II⟩, c⟩

theorem twice {b m f w} (k : Nice β m (h.curve.s b u) f) (p : u ≤ v) (q : v ≤ w) :
    Nice β m (h.curve.s b v) (Tn m (h.curve.s b v - h.curve.s b u) f) ∧ Tn m (h.curve.s b w - h.curve.s b u) f =
      Tn m (h.curve.s b w - h.curve.s b v) (Tn m (h.curve.s b v - h.curve.s b u) f) := by
  have p := sub_nonneg.2 (h.curve.s_mono b p)
  --> p : 0 ≤ h.curve.s b v - h.curve.s b u
  simpa [Tn_add k.pos.ne' k.reg.pot.lg (sub_nonneg.2 (h.curve.s_mono b q)) p] using k.step p

theorem hasLo {b E} (S : ℕ → LoSlab) (ok : ∀ j < n, ∀ t ∈ II, (S j).OK t (tot b * (r (!b) (j + 1)).e 1 t) ((r b (j + 1)).e 0 t))
    (mass : ∫ z in -1..1, (S (n - 1)).rho 1 z ≤ 1)
    (hE : E ≤ ∑ j ∈ range n, prim (S j).gain 1 - ∑ j ∈ range (n - 1), (S j).loss (S (j + 1)) +
      (∫ z in -1..1, (S (n - 1)).rho 1 z * (S (n - 1)).mu.d 0 0 1 z) / 4) : h.curve.HasLo β b E := by
  have t0 := tot_pos b
  --> t0 : 0 < tot b
  refine ⟨fun w f => match w.j with
    | 0 => 0
    | j + 1 => (S j).Lam w.t f - prim (S j).gain w.t - ∑ i ∈ range j, (prim (S i).gain 1 - (S i).loss (S (i + 1))),
    le_rfl, fun v w l => ?_, fun m f k => ?_⟩
  swap
  --> m : ℝ;  f : ℝ → ℝ;  k : Nice β m (tot b) f
  --> ⊢ (fun w f => match w.j with | 0 => 0 | j.succ => (S j).Lam w.t f - prim (S j).gain w.t - ∑ i ∈ range j, (prim (S i).gain 1 - (S i).loss (S (i + 1)))) ⊤ f + E ≤ f (1 / 4)
  · obtain ⟨n, rfl⟩ := Nat.exists_eq_add_one_of_ne_zero h.ne
    --> h : Track (n + 1) r
    --> ok : ∀ j < n + 1, ∀ t ∈ II, (S j).OK t (tot b * (r (!b) (j + 1)).e 1 t) ((r b (j + 1)).e 0 t)
    --> mass : ∫ (z : ℝ) in -1..1, (S (n + 1 - 1)).rho 1 z ≤ 1
    --> hE : E ≤ ∑ j ∈ range (n + 1), prim (S j).gain 1 - ∑ j ∈ range (n + 1 - 1), (S j).loss (S (j + 1)) + (∫ (z : ℝ) in -1..1, (S (n + 1 - 1)).rho 1 z * (S (n + 1 - 1)).mu.d 0 0 1 z) / 4
    simp only [Nat.add_sub_cancel, sum_range_succ] at hE
    --> hE : E ≤ ∑ j ∈ range n, prim (S j).gain 1 + prim (S n).gain 1 - ∑ x ∈ range n, (S x).loss (S (x + 1)) + (∫ (z : ℝ) in -1..1, (S n).rho 1 z * (S n).mu.d 0 0 1 z) / 4
    simp only [Top.top, sum_sub_distrib]
    --> ⊢ (S n).Lam 1 f - prim (S n).gain 1 - (∑ x ∈ range n, prim (S x).gain 1 - ∑ x ∈ range n, (S x).loss (S (x + 1))) + E ≤ f (1 / 4)
    linarith [(S n).final k mass]
  --> v w : Pt n;  l : v ≤ w  ⊢ (long)
  refine Pt.glue l (fun j a c hj ha hc l m f k => ?_) (fun j l m f k => ?_) fun u v w p q c d m f k => ?_
  --> j : ℕ;  a c : ℝ;  hj : j ≤ n;  ha : a ∈ II;  hc : c ∈ II;  l : a ≤ c;  m : ℝ;  f : ℝ → ℝ
  --> k : Nice β m (h.curve.s b { j := j, t := a, hj := hj, ht := ha }) f  ⊢ (long)
  · rcases j with _ | j
    --> hj : 0 ≤ n;  k : Nice β m (h.curve.s b { j := 0, t := a, hj := hj, ht := ha }) f  ⊢ (long)
    · have := k.pos
      --> this : 0 < m  ⊢ (long)
      have := sub_nonneg.2 (Pt.mono (area r b) (by simp [area_succ]) (@Pt.le n ⟨0, a, hj, ha⟩ ⟨0, c, hj, hc⟩ le_rfl l)
        fun w _ _ => ⟨_, has_area .., mul_nonneg (h.nonneg b w) (h.pos _ _ w.hj _ w.ht).le⟩)
      --> this : 0 ≤ area r b { j := 0, t := c, hj := hj, ht := hc }.j { j := 0, t := c, hj := hj, ht := hc }.t - area r b { j := 0, t := a, hj := hj, ht := ha }.j { j := 0, t := a, hj := hj, ht := ha }.t
      --> ⊢ (long)
      dsimp at this ⊢; /-> this : 0 ≤ area r b 0 c - area r b 0 a  ⊢ 0 ≤ 0 + tot b / 2 * m * (area r b 0 c - area r b 0 a) -/ positivity
    --> hj : j + 1 ≤ n;  k : Nice β m (h.curve.s b { j := j + 1, t := a, hj := hj, ht := ha }) f  ⊢ (long)
    · have := (S j).step (h.clock _ hj) (Poly.cont_e ..) t0 (fun t l => h.s_le b ⟨_, t, hj, l⟩) (ok j hj) ha hc l k
      --> this : (S j).Lam a f - prim (S j).gain a ≤ (S j).Lam c (Tn m (tot b * (r (!b) (j + 1)).e 0 c - tot b * (r (!b) (j + 1)).e 0 a) f) - prim (S j).gain c + tot b / 2 * m * (prim ((r b (j + 1)).e 0 * (r (!b) (j + 1)).e 1) c - prim ((r b (j + 1)).e 0 * (r (!b) (j + 1)).e 1) a)
      --> ⊢ (long)
      dsimp [Curve.s, area]; linarith
  --> j : ℕ;  l : j < n;  m : ℝ;  f : ℝ → ℝ
  --> k : Nice β m (h.curve.s b { j := j, t := 1, hj := ⋯, ht := one_mem_II }) f  ⊢ (long)
  · have o := ok j l _ neg_mem_II
    --> o : (S j).OK (-1) (tot b * (r (!b) (j + 1)).e 1 (-1)) ((r b (j + 1)).e 0 (-1))  ⊢ (long)
    simp only [Curve.s, curve_r, curve_J, h.joint _ j l, area_succ, sub_self, Tn_zero k.pos.ne', prim_start]
    --> ⊢ (match j with | 0 => 0 | j.succ => (S j).Lam 1 f - prim (S j).gain 1 - ∑ i ∈ range j, (prim (S i).gain 1 - (S i).loss (S (i + 1)))) ≤ (S j).Lam (-1) f - 0 - ∑ i ∈ range j, (prim (S i).gain 1 - (S i).loss (S (i + 1))) + tot b / 2 * m * 0
    rcases j with _ | j
    --> l : 0 < n;  k : Nice β m (h.curve.s b { j := 0, t := 1, hj := ⋯, ht := one_mem_II }) f
    --> o : (S 0).OK (-1) (tot b * (r (!b) (0 + 1)).e 1 (-1)) ((r b (0 + 1)).e 0 (-1))
    --> ⊢ (match 0 with | 0 => 0 | j.succ => …) ≤ (S 0).Lam (-1) f - 0 - ∑ i ∈ range 0, … + tot b / 2 * m * 0
    · simpa [LoSlab.Lam] using intervalIntegral.integral_nonneg one_mem_II.1 fun z hz =>
        mul_nonneg ((S 0).rho_nonneg (-1) hz) (k.leg_nonneg ((o.mu z hz).trans (by norm_num)))
    --> l : j + 1 < n;  k : Nice β m (h.curve.s b { j := j + 1, t := 1, hj := ⋯, ht := one_mem_II }) f
    --> o : (S (j + 1)).OK (-1) (tot b * (r (!b) (j + 1 + 1)).e 1 (-1)) ((r b (j + 1 + 1)).e 0 (-1))
    --> ⊢ (match j + 1 with | 0 => 0 | j.succ => …) ≤ (S (j + 1)).Lam (-1) f - 0 - ∑ i ∈ range (j + 1), … + tot b / 2 * m * 0
    · rw [sum_range_succ, LoSlab.loss]
      --> ⊢ … ≤ (S (j + 1)).Lam (-1) f - 0 - (∑ x ∈ range j, (prim (S x).gain 1 - (S x).loss (S (x + 1))) + (prim (S j).gain 1 - ((2 * ∫ (z : ℝ) in -1..1, |(S j).rho 1 z - (S (j + 1)).rho (-1) z|) + 20 * ∫ (z : ℝ) in -1..1, |(S j).rho 1 z * ((S j).mu.d 0 0 1 z - (S (j + 1)).mu.d 0 0 (-1) z)|))) + tot b / 2 * m * 0
      dsimp; /-> ⊢ (S j).Lam 1 f - prim (S j).gain 1 - ∑ i ∈ range j, (prim (S i).gain 1 - (S i).loss (S (i + 1))) ≤ (S (j + 1)).Lam (-1) f - 0 - (∑ x ∈ range j, (prim (S x).gain 1 - (S x).loss (S (x + 1))) + (prim (S j).gain 1 - ((2 * ∫ (z : ℝ) in -1..1, |(S j).rho 1 z - (S (j + 1)).rho (-1) z|) + 20 * ∫ (z : ℝ) in -1..1, |(S j).rho 1 z * ((S j).mu.d 0 0 1 z - (S (j + 1)).mu.d 0 0 (-1) z)|))) + tot b / 2 * m * 0 -/ linarith [(S j).jump _ k (h.s_le ..) o]
  --> l : v✝ ≤ w✝;  u : Pt n;  p : u ≤ v;  q : v ≤ w;  m : ℝ;  f : ℝ → ℝ;  k : Nice β m (h.curve.s b u) f
  --> ⊢ (fun w f => match w.j with | 0 => 0 | j.succ => (S j).Lam w.t f - prim (S j).gain w.t - ∑ i ∈ range j, (prim (S i).gain 1 - (S i).loss (S (i + 1)))) u f ≤ (fun w f => match w.j with | 0 => 0 | j.succ => (S j).Lam w.t f - prim (S j).gain w.t - ∑ i ∈ range j, (prim (S i).gain 1 - (S i).loss (S (i + 1)))) w (Tn m (h.curve.s b w - h.curve.s b u) f) + tot b / 2 * m * (h.curve.J b w - h.curve.J b u)
  · obtain ⟨k', e⟩ := h.twice k p q
    --> k' : Nice β m (h.curve.s b v) (Tn m (h.curve.s b v - h.curve.s b u) f)
    --> e : Tn m (h.curve.s b w - h.curve.s b u) f = Tn m (h.curve.s b w - h.curve.s b v) (Tn m (h.curve.s b v - h.curve.s b u) f)
    rw [e]; /-> ⊢ … ≤ … w (Tn m (h.curve.s b w - h.curve.s b v) (Tn m (h.curve.s b v - h.curve.s b u) f)) + … -/ linarith [c m f k, d m _ k']

theorem hasUp {b U k γ} (g : Gamma n k β γ) (S : ℕ → UpSlab) (ε l : ℕ → ℝ) (l₀ : ℝ)
    (ok : ∀ j < n, ∀ t ∈ II, (S j).OK t (tot b * (r (!b) (j + 1)).e 1 t) ((γ (j + 1)).e 0 t) (ε j))
    (first : ∀ z ∈ II, |(S 0).ell.e 0 (-1) * z| ≤ (S 0).F.d 0 0 (-1) z + l₀)
    (joint : ∀ j < n - 1, (S (j + 1)).ell.e 0 (-1) = (S j).ell.e 0 1 ∧ ∀ z ∈ II, (S j).F.d 0 0 1 z - (S (j + 1)).F.d 0 0 (-1) z ≤ l j)
    (wide : 1 ≤ (S (n - 1)).ell.e 0 1)
    (hU : β * ((r false 0).e 0 1 * (r true 0).e 0 1) + 1 / β + l₀ + ∑ j ∈ range (n - 1), l j +
      ∑ j ∈ range n, (tot b / 2 * prim ((γ (j + 1)).e 0 * ((r b (j + 1)).e 0 * (r (!b) (j + 1)).e 1)) 1 + 2 * ε j) +
      (S (n - 1)).F.d 0 0 1 (1 / 4 / (S (n - 1)).ell.e 0 1) ≤ U) : h.curve.HasUp β (fun w => (γ w.j).e 0 w.t) b U := by
  have t0 := tot_pos b
  --> t0 : 0 < tot b
  let K (j : ℕ) (t : ℝ) := tot b / 2 * prim ((γ (j + 1)).e 0 * ((r b (j + 1)).e 0 * (r (!b) (j + 1)).e 1)) t + ε j * t
  let B (j : ℕ) := β * ((r false 0).e 0 1 * (r true 0).e 0 1) + 1 / β + l₀ + ∑ i ∈ range j, (l i + K i 1 + ε i) + ε j
  refine ⟨fun w f A => match w.j with
    | 0 => ∀ x, f x ≤ lc β x + (β * ((r false 0).e 0 w.t * (r true 0).e 0 w.t) - A)
    | j + 1 => (S j).Above w.t f (A - B j - K j w.t), by simp [Bot.bot, h.start], fun v w l => ?_, fun f A i => ?_⟩
  swap
  --> f : ℝ → ℝ;  A : ℝ
  --> i : (fun w f A => match w.j with | 0 => ∀ (x : ℝ), f x ≤ lc β x + (β * ((r false 0).e 0 w.t * (r true 0).e 0 w.t) - A) | j.succ => (S j).Above w.t f (A - B j - K j w.t)) ⊤ f A
  --> ⊢ f (1 / 4) + A ≤ U
  · obtain ⟨n, rfl⟩ := Nat.exists_eq_add_one_of_ne_zero h.ne
    --> h : Track (n + 1) r;  g : Gamma (n + 1) k β γ
    --> ok : ∀ j < n + 1, ∀ t ∈ II, (S j).OK t (tot b * (r (!b) (j + 1)).e 1 t) ((γ (j + 1)).e 0 t) (ε j)
    --> joint : ∀ j < n + 1 - 1, …;  wide : 1 ≤ (S (n + 1 - 1)).ell.e 0 1
    --> hU : … + ∑ j ∈ range (n + 1 - 1), l j + ∑ j ∈ range (n + 1), … + (S (n + 1 - 1)).F.d 0 0 1 (1 / 4 / (S (n + 1 - 1)).ell.e 0 1) ≤ U
    --> i : match ⊤.j with | 0 => ∀ (x : ℝ), f x ≤ lc β x + (β * ((r false 0).e 0 ⊤.t * (r true 0).e 0 ⊤.t) - A) | j.succ => (S j).Above ⊤.t f (A - B j - K j ⊤.t)
    simp only [Nat.add_sub_cancel, sum_range_succ] at hU wide
    --> hU : … + ∑ x ∈ range n, l x + (∑ j ∈ range n, … + (tot b / 2 * prim ((γ (n + 1)).e 0 * ((r b (n + 1)).e 0 * (r (!b) (n + 1)).e 1)) 1 + 2 * ε n)) + (S n).F.d 0 0 1 (1 / 4 / (S n).ell.e 0 1) ≤ U
    --> wide : 1 ≤ (S n).ell.e 0 1
    have := i (1 / 4 / (S n).ell.e 0 1) ⟨neg_one_lt_zero.le.trans (by positivity), by grw [← wide]; /-> ⊢ 1 / 4 / 1 ≤ 1 -/ norm_num⟩
    --> this : f ((S n).ell.e 0 ⊤.t * (1 / 4 / (S n).ell.e 0 1)) + (A - B n - K n ⊤.t) ≤ (S n).F.d 0 0 ⊤.t (1 / 4 / (S n).ell.e 0 1)
    simp only [Top.top, mul_div_cancel₀ _ (one_pos.trans_le wide).ne', B, K, sum_add_distrib, mul_one, two_mul] at this hU
    --> this : f (1 / 4) + (A - (β * ((r false 0).e 0 1 * (r true 0).e 0 1) + 1 / β + l₀ + (∑ x ∈ range n, l x + (∑ x ∈ range n, tot b / 2 * prim ((γ (x + 1)).e 0 * ((r b (x + 1)).e 0 * (r (!b) (x + 1)).e 1)) 1 + ∑ x ∈ range n, ε x) + ∑ x ∈ range n, ε x) + ε n) - (tot b / 2 * prim ((γ (n + 1)).e 0 * ((r b (n + 1)).e 0 * (r (!b) (n + 1)).e 1)) 1 + ε n)) ≤ (S n).F.d 0 0 1 (1 / 4 / (S n).ell.e 0 1)
    --> hU : … + (∑ x ∈ range n, tot b / 2 * prim ((γ (x + 1)).e 0 * ((r b (x + 1)).e 0 * (r (!b) (x + 1)).e 1)) 1 + (∑ x ∈ range n, ε x + ∑ x ∈ range n, ε x) + (… + (ε n + ε n))) + … ≤ U
    linarith
  --> joint : ∀ j < n - 1, … ∧ ∀ z ∈ II, … ≤ l✝ j;  hU : … + ∑ j ∈ range (n - 1), l✝ j + … + … ≤ U
  --> v w : Pt n;  l : v ≤ w  ⊢ (long)
  refine Pt.glue l (fun j a c hj ha hc l m δ f A k d i => ?_) (fun j l m δ f A k _ i => ?_) fun u v w p q c d m δ f A k o i => ?_
  --> g : Gamma n k✝ β γ;  joint : ∀ j < n - 1, … ∧ ∀ z ∈ II, … ≤ l✝¹ j
  --> hU : … + ∑ j ∈ range (n - 1), l✝¹ j + … + … ≤ U;  j : ℕ;  a c : ℝ;  hj : j ≤ n;  ha : a ∈ II
  --> hc : c ∈ II;  l : a ≤ c;  m δ : ℝ;  f : ℝ → ℝ;  A : ℝ
  --> k : Nice β m (h.curve.s b { j := j, t := a, hj := hj, ht := ha }) f
  --> d : ∀ (x : Pt n), { j := j, t := a, hj := hj, ht := ha } < x → x ≤ { j := j, t := c, hj := hj, ht := hc } → |m - (fun w => (γ w.j).e 0 w.t) x| ≤ δ
  --> i : (fun w f A => match w.j with | 0 => ∀ (x : ℝ), f x ≤ lc β x + (β * ((r false 0).e 0 w.t * (r true 0).e 0 w.t) - A) | j.succ => (S j).Above w.t f (A - B j - K j w.t)) { j := j, t := a, hj := hj, ht := ha } f A
  --> ⊢ (long)
  · replace d (t) (l : t ∈ Set.Ioc a c) := d ⟨j, t, hj, ha.1.trans l.1.le, l.2.trans hc.2⟩
      (lt_of_not_ge (by simp [Pt.le_iff, l.1])) (Pt.le le_rfl l.2)
    --> d : ∀ (t : ℝ) (l : t ∈ Set.Ioc a c), |m - (fun w => (γ w.j).e 0 w.t) { j := j, t := t, hj := hj, ht := ⋯ }| ≤ δ
    --> ⊢ (long)
    rcases j with _ | j
    swap
    --> hj : j + 1 ≤ n;  k : Nice β m (h.curve.s b { j := j + 1, t := a, hj := hj, ht := ha }) f
    --> i : match { j := j + 1, t := a, hj := hj, ht := ha }.j with | 0 => ∀ (x : ℝ), f x ≤ lc β x + (β * ((r false 0).e 0 { j := j + 1, t := a, hj := hj, ht := ha }.t * (r true 0).e 0 { j := j + 1, t := a, hj := hj, ht := ha }.t) - A) | j_1.succ => (S j_1).Above { j := j + 1, t := a, hj := hj, ht := ha }.t f (A - B j_1 - K j_1 { j := j + 1, t := a, hj := hj, ht := ha }.t)
    --> d : ∀ (t : ℝ) (l : t ∈ Set.Ioc a c), |m - (fun w => (γ w.j).e 0 w.t) { j := j + 1, t := t, hj := hj, ht := ⋯ }| ≤ δ
    --> ⊢ (long)
    · have := (S j).step (h.clock _ hj) ((r b (j + 1)).cont_e 0) ((γ (j + 1)).cont_e 0) t0
        (fun t l => ⟨h.nonneg b ⟨_, t, hj, l⟩, h.curve.le_one b ⟨_, t, hj, l⟩⟩) (ok j hj) ha hc l k d i
      --> this : (S j).Above c (Tn m (tot b * (r (!b) (j + 1)).e 0 c - tot b * (r (!b) (j + 1)).e 0 a) f) (A - B j + tot b / 2 * m * (prim ((r b (j + 1)).e 0 * (r (!b) (j + 1)).e 1) c - prim ((r b (j + 1)).e 0 * (r (!b) (j + 1)).e 1) a) - δ * (tot b * (r (!b) (j + 1)).e 0 c - tot b * (r (!b) (j + 1)).e 0 a) - (tot b / 2 * prim ((γ (j + 1)).e 0 * ((r b (j + 1)).e 0 * (r (!b) (j + 1)).e 1)) c + ε j * c))
      --> ⊢ (long)
      refine fun z hz => (this z hz).trans_eq' ?_
      --> z : ℝ;  hz : z ∈ II  ⊢ (long)
      dsimp [Curve.s, area, K]; ring
    --> hj : 0 ≤ n;  k : Nice β m (h.curve.s b { j := 0, t := a, hj := hj, ht := ha }) f
    --> i : match { j := 0, t := a, hj := hj, ht := ha }.j with | 0 => ∀ (x : ℝ), f x ≤ lc β x + (β * ((r false 0).e 0 { j := 0, t := a, hj := hj, ht := ha }.t * (r true 0).e 0 { j := 0, t := a, hj := hj, ht := ha }.t) - A) | j.succ => (S j).Above { j := 0, t := a, hj := hj, ht := ha }.t f (A - B j - K j { j := 0, t := a, hj := hj, ht := ha }.t)
    --> d : ∀ (t : ℝ) (l : t ∈ Set.Ioc a c), |m - (fun w => (γ w.j).e 0 w.t) { j := 0, t := t, hj := hj, ht := ⋯ }| ≤ δ
    --> ⊢ (long)
    rcases l.eq_or_lt with rfl | lt
    --> hc : a ∈ II;  l : a ≤ a
    --> d : ∀ (t : ℝ) (l : t ∈ Set.Ioc a a), |m - (fun w => (γ w.j).e 0 w.t) { j := 0, t := t, hj := hj, ht := ⋯ }| ≤ δ
    --> ⊢ (long)
    · simpa [Tn_zero k.pos.ne'] using i
    --> lt : a < c  ⊢ (long)
    replace l := @Pt.le n ⟨0, a, hj, ha⟩ ⟨0, c, hj, hc⟩ le_rfl l
    --> l : { j := 0, t := a, hj := hj, ht := ha } ≤ { j := 0, t := c, hj := hj, ht := hc }  ⊢ (long)
    have s := sub_nonneg.2 (h.curve.s_mono b l)
    --> s : 0 ≤ h.curve.s b { j := 0, t := c, hj := hj, ht := hc } - h.curve.s b { j := 0, t := a, hj := hj, ht := ha }
    --> ⊢ (long)
    have p := k.reg.pos
    --> p : 0 < β  ⊢ (long)
    have m0 := k.pos
    --> m0 : 0 < m  ⊢ (long)
    have lg := (reg_lc p).pot.lg
    --> lg : LG (lc β)  ⊢ (long)
    have e : β - m ≤ δ := by
      linarith [(abs_le.1 (d c ⟨lt, le_rfl⟩)).1, g.first.trans (g.anti (@Pt.le n ⟨0, c, hj, hc⟩ ⟨0, 1, hj, one_mem_II⟩ le_rfl hc.2))]
    obtain ⟨x1, y1, J, -⟩ := h.adv b l
    --> x1 : (r (!b) { j := 0, t := a, hj := hj, ht := ha }.j).e 0 { j := 0, t := a, hj := hj, ht := ha }.t ≤ (r (!b) { j := 0, t := c, hj := hj, ht := hc }.j).e 0 { j := 0, t := c, hj := hj, ht := hc }.t
    --> y1 : (r b { j := 0, t := a, hj := hj, ht := ha }.j).e 0 { j := 0, t := a, hj := hj, ht := ha }.t ≤ (r b { j := 0, t := c, hj := hj, ht := hc }.j).e 0 { j := 0, t := c, hj := hj, ht := hc }.t
    --> ⊢ (long)
    have x0 := h.nonneg (!b) ⟨0, a, hj, ha⟩
    --> x0 : 0 ≤ (r (!b) { j := 0, t := a, hj := hj, ht := ha }.j).e 0 { j := 0, t := a, hj := hj, ht := ha }.t
    --> ⊢ (long)
    have y0 := h.nonneg b ⟨0, c, hj, hc⟩
    --> y0 : 0 ≤ (r b { j := 0, t := c, hj := hj, ht := hc }.j).e 0 { j := 0, t := c, hj := hj, ht := hc }.t
    --> ⊢ (long)
    rw [← sub_nonneg] at x1 y1
    --> x1 : 0 ≤ … - (r (!b) { j := 0, t := a, hj := hj, ht := ha }.j).e 0 { j := 0, t := a, hj := hj, ht := ha }.t
    --> y1 : 0 ≤ … - (r b { j := 0, t := a, hj := hj, ht := ha }.j).e 0 { j := 0, t := a, hj := hj, ht := ha }.t
    --> ⊢ (long)
    intro x
    --> x : ℝ  ⊢ (long)
    grw [Tn, T_mono _ m0 k.le k.reg.pot.lg (lg.add (.const _)) i, T_add_const _ p.ne' lg, T_lc p s, ← e, curve_J, curve_J, J, tot_le]
    have := add_nonneg (mul_nonneg (mul_nonneg p.le x0) y1) (mul_nonneg (mul_nonneg (sub_nonneg.2 k.le) y0) x1)
    replace s := mul_nonneg (sub_nonneg.2 k.le) s
    --> s : 0 ≤ (β - m) * (… - …)  ⊢ (long)
    cases b <;> dsimp only [Bool.not] at this ⊢ <;> linarith only [this, s]
  --> g : Gamma n k✝ β γ;  joint : ∀ j < n - 1, … ∧ ∀ z ∈ II, … ≤ l✝¹ j
  --> hU : … + ∑ j ∈ range (n - 1), l✝¹ j + … + … ≤ U;  j : ℕ;  l : j < n;  m δ : ℝ;  f : ℝ → ℝ;  A : ℝ
  --> k : Nice β m (h.curve.s b { j := j, t := 1, hj := ⋯, ht := one_mem_II }) f
  --> x✝ : ∀ (x : Pt n), { j := j, t := 1, hj := ⋯, ht := one_mem_II } < x → x ≤ { j := j + 1, t := -1, hj := l, ht := neg_mem_II } → |m - (fun w => (γ w.j).e 0 w.t) x| ≤ δ
  --> i : (fun w f A => match w.j with | 0 => ∀ (x : ℝ), f x ≤ lc β x + (β * ((r false 0).e 0 w.t * (r true 0).e 0 w.t) - A) | j.succ => (S j).Above w.t f (A - B j - K j w.t)) { j := j, t := 1, hj := ⋯, ht := one_mem_II } f A
  --> ⊢ (long)
  · simp only [Curve.s, curve_r, curve_J, h.joint _ j l, area_succ, sub_self, Tn_zero k.pos.ne', prim_start, K]
    --> ⊢ (S j).Above (-1) f (A + tot b / 2 * m * 0 - δ * 0 - B j - (tot b / 2 * 0 + ε j * -1))
    intro z hz
    --> z : ℝ;  hz : z ∈ II  ⊢ f ((S j).ell.e 0 (-1) * z) + … ≤ (S j).F.d 0 0 (-1) z
    rcases j with _ | j
    --> l : 0 < n;  k : Nice β m (h.curve.s b { j := 0, t := 1, hj := ⋯, ht := one_mem_II }) f
    --> x✝ : ∀ (x : Pt n), { j := 0, t := 1, hj := ⋯, ht := one_mem_II } < x → x ≤ { j := 0 + 1, t := -1, hj := l, ht := neg_mem_II } → …
    --> i : match { j := 0, t := 1, hj := ⋯, ht := one_mem_II }.j with | 0 => ∀ (x : ℝ), f x ≤ lc β x + (β * ((r false 0).e 0 { j := 0, t := 1, hj := ⋯, ht := one_mem_II }.t * (r true 0).e 0 { j := 0, t := 1, hj := ⋯, ht := one_mem_II }.t) - A) | j.succ => (S j).Above { j := 0, t := 1, hj := ⋯, ht := one_mem_II }.t f (A - B j - K j { j := 0, t := 1, hj := ⋯, ht := one_mem_II }.t)
    --> ⊢ f ((S 0).ell.e 0 (-1) * z) + (A + tot b / 2 * m * 0 - δ * 0 - B 0 - (tot b / 2 * 0 + ε 0 * -1)) ≤ (S 0).F.d 0 0 (-1) z
    · grw [i _, lc_le k.reg.pos, first z hz]
      --> ⊢ (S 0).F.d 0 0 (-1) z + l₀ + 1 / β + (β * ((r false 0).e 0 { j := 0, t := 1, hj := ⋯, ht := one_mem_II }.t * (r true 0).e 0 { j := 0, t := 1, hj := ⋯, ht := one_mem_II }.t) - A) + … ≤ (S 0).F.d 0 0 (-1) z
      dsimp [B]; /-> ⊢ (S 0).F.d 0 0 (-1) z + l₀ + 1 / β + (β * ((r false 0).e 0 1 * (r true 0).e 0 1) - A) + (A + tot b / 2 * m * 0 - δ * 0 - (β * ((r false 0).e 0 1 * (r true 0).e 0 1) + 1 / β + l₀ + 0 + ε 0) - (tot b / 2 * 0 + ε 0 * -1)) ≤ (S 0).F.d 0 0 (-1) z -/ linarith
    --> l : j + 1 < n;  k : Nice β m (h.curve.s b { j := j + 1, t := 1, hj := ⋯, ht := one_mem_II }) f
    --> x✝ : ∀ (x : Pt n), { j := j + 1, t := 1, hj := ⋯, ht := one_mem_II } < x → x ≤ { j := j + 1 + 1, t := -1, hj := l, ht := neg_mem_II } → …
    --> i : match { j := j + 1, t := 1, hj := ⋯, ht := one_mem_II }.j with | 0 => ∀ (x : ℝ), f x ≤ lc β x + (β * ((r false 0).e 0 { j := j + 1, t := 1, hj := ⋯, ht := one_mem_II }.t * (r true 0).e 0 { j := j + 1, t := 1, hj := ⋯, ht := one_mem_II }.t) - A) | j_1.succ => (S j_1).Above { j := j + 1, t := 1, hj := ⋯, ht := one_mem_II }.t f (A - B j_1 - K j_1 { j := j + 1, t := 1, hj := ⋯, ht := one_mem_II }.t)
    --> ⊢ f ((S (j + 1)).ell.e 0 (-1) * z) + (A + tot b / 2 * m * 0 - δ * 0 - B (j + 1) - (tot b / 2 * 0 + ε (j + 1) * -1)) ≤ (S (j + 1)).F.d 0 0 (-1) z
    · obtain ⟨e, l⟩ := joint j (by omega)
      --> joint : ∀ j < n - 1, … ∧ ∀ z ∈ II, … ≤ l✝² j;  hU : … + ∑ j ∈ range (n - 1), l✝² j + … + … ≤ U
      --> x✝ : ∀ (x : Pt n), … → x ≤ { j := j + 1 + 1, t := -1, hj := l✝, ht := neg_mem_II } → …
      --> e : (S (j + 1)).ell.e 0 (-1) = (S j).ell.e 0 1
      --> l : ∀ z ∈ II, (S j).F.d 0 0 1 z - (S (j + 1)).F.d 0 0 (-1) z ≤ l✝² j
      have := i z hz
      --> this : f ((S j).ell.e 0 { j := j + 1, t := 1, hj := ⋯, ht := one_mem_II }.t * z) + (A - B j - K j { j := j + 1, t := 1, hj := ⋯, ht := one_mem_II }.t) ≤ (S j).F.d 0 0 { j := j + 1, t := 1, hj := ⋯, ht := one_mem_II }.t z
      simp only [e, B, K, sum_range_succ] at this ⊢
      --> this : f ((S j).ell.e 0 1 * z) + (A - (β * ((r false 0).e 0 1 * (r true 0).e 0 1) + 1 / β + l₀ + ∑ x ∈ range j, (l✝² x + (tot b / 2 * prim ((γ (x + 1)).e 0 * ((r b (x + 1)).e 0 * (r (!b) (x + 1)).e 1)) 1 + ε x * 1) + ε x) + ε j) - (tot b / 2 * prim ((γ (j + 1)).e 0 * ((r b (j + 1)).e 0 * (r (!b) (j + 1)).e 1)) 1 + ε j * 1)) ≤ (S j).F.d 0 0 1 z
      --> ⊢ (long)
      linarith [l z hz]
  --> g : Gamma n k✝ β γ;  l : v✝ ≤ w✝;  u : Pt n;  p : u ≤ v;  q : v ≤ w;  m δ : ℝ;  f : ℝ → ℝ;  A : ℝ
  --> k : Nice β m (h.curve.s b u) f
  --> o : ∀ (x : Pt n), u < x → x ≤ w → |m - (fun w => (γ w.j).e 0 w.t) x| ≤ δ
  --> i : (fun w f A => match w.j with | 0 => ∀ (x : ℝ), f x ≤ lc β x + (β * ((r false 0).e 0 w.t * (r true 0).e 0 w.t) - A) | j.succ => (S j).Above w.t f (A - B j - K j w.t)) u f A
  --> ⊢ (fun w f A => match w.j with | 0 => ∀ (x : ℝ), f x ≤ lc β x + (β * ((r false 0).e 0 w.t * (r true 0).e 0 w.t) - A) | j.succ => (S j).Above w.t f (A - B j - K j w.t)) w (Tn m (h.curve.s b w - h.curve.s b u) f) (A + tot b / 2 * m * (h.curve.J b w - h.curve.J b u) - δ * (h.curve.s b w - h.curve.s b u))
  · obtain ⟨k', e⟩ := h.twice k p q
    --> k' : Nice β m (h.curve.s b v) (Tn m (h.curve.s b v - h.curve.s b u) f)
    --> e : Tn m (h.curve.s b w - h.curve.s b u) f = Tn m (h.curve.s b w - h.curve.s b v) (Tn m (h.curve.s b v - h.curve.s b u) f)
    --> ⊢ match w.j with | 0 => ∀ (x : ℝ), Tn m (h.curve.s b w - h.curve.s b u) f x ≤ lc β x + (… - …) | j.succ => (S j).Above w.t (Tn m (h.curve.s b w - h.curve.s b u) f) (A + tot b / 2 * m * (h.curve.J b w - h.curve.J b u) - δ * (h.curve.s b w - h.curve.s b u) - B j - K j w.t)
    rw [e]
    --> ⊢ match w.j with | 0 => ∀ (x : ℝ), Tn m (h.curve.s b w - h.curve.s b v) (Tn m (h.curve.s b v - h.curve.s b u) f) x ≤ … | j.succ => (S j).Above w.t (Tn m (h.curve.s b w - h.curve.s b v) (Tn m (h.curve.s b v - h.curve.s b u) f)) …
    rw [show A + tot b / 2 * m * (h.curve.J b w - h.curve.J b u) - δ * (h.curve.s b w - h.curve.s b u) =
      A + tot b / 2 * m * (h.curve.J b v - h.curve.J b u) - δ * (h.curve.s b v - h.curve.s b u) +
        tot b / 2 * m * (h.curve.J b w - h.curve.J b v) - δ * (h.curve.s b w - h.curve.s b v) by ring]
    exact d m δ _ _ k' (fun x a => o x (p.trans_lt a)) (c m δ f A k (fun x a c => o x a (c.trans q)) i)

end Track
end SG

end
end

section -- B.Conc

/-! Concentration of overlaps where the second differences of the free energy are small. -/
noncomputable section
namespace SG
open Real Finset

variable {L : Lev} {I : Type} [Fintype I] [DecidableEq I] {q q' r : Finset I → ℕ → ℝ} {H H' : Finset I → ℝ}
  {B : Finset I} {i : I} {j k : ℕ} {b p : ℕ → ℝ} {κ x₀ η ε t R : ℝ}

/-- Ising spins, with a direction for each product of spins. -/
def Lev.W (L : Lev) : Top L (Finset I) := mkTop L (fun (σ : I → Bool) e => ∏ i ∈ e, sg (σ i)) fun _ _ => by
  --> ⊢ (∏ i ∈ x✝, sg (x✝¹ i)) ^ 2 = 1
  simp only [← prod_pow, sg_sq, prod_const_one]

def fld (B : Finset I) : (ℕ → ℝ) →ₗ[ℝ] Finset I → ℕ → ℝ := ∑ i ∈ B, LinearMap.single ℝ (fun _ => ℕ → ℝ) {i}

theorem fld_eq (B : Finset I) (p) : fld B p = ∑ i ∈ B, Pi.single {i} p := by simp [fld]

theorem fld_bump (B : Finset I) (t : ℝ) (j) : t • fld B (ind j) = bump j (∑ i ∈ B, Pi.single {i} t) := by
  ext e k
  --> e : Finset I;  k : ℕ  ⊢ (t • (fld B) (ind j)) e k = bump j (∑ i ∈ B, Pi.single {i} t) e k
  simp [fld_eq, bump, Pi.single_apply, ite_apply, mul_sum, sum_mul]

theorem Lev.Path.fld (h : L.Path p) (B : Finset I) : L.Sys (fld B p) := fld_eq B p ▸ .sum fun _ _ => h.single _

structure Rich (L : Lev) (x₀ : ℝ) (B : Finset I) (q : Finset I → ℕ → ℝ) : Prop where
  sys : L.Sys q
  le : ∀ j ≤ L.K, ∀ i ∈ B, x₀ ≤ var q j {i}

theorem single_cases (B : Finset I) (t : ℝ) (e : Finset I) : (∑ i ∈ B, Pi.single {i} t : Finset I → ℝ) e = 0 ∨
    (∑ i ∈ B, Pi.single {i} t : Finset I → ℝ) e = t ∧ ∃ i ∈ B, e = {i} := by
  by_cases! h : ∃ i ∈ B, e = {i}
  --> h : ∃ i ∈ B, e = {i}
  · exact .inr ⟨by obtain ⟨i, hi, rfl⟩ := h; simp [Pi.single_apply, hi], h⟩
  --> h : ∀ i ∈ B, e ≠ {i}
  · exact .inl (by simp +contextual [h])

theorem sum_singles (B : Finset I) (t : ℝ) (g : Finset I → ℝ) :
    ∑ e, (∑ i ∈ B, Pi.single {i} t : Finset I → ℝ) e * g e = t * ∑ i ∈ B, g {i} := by
  simp only [Finset.sum_apply, sum_mul]
  --> ⊢ ∑ x, ∑ i ∈ B, Pi.single {i} t x * g x = t * ∑ i ∈ B, g {i}
  rw [sum_comm]
  --> ⊢ ∑ y ∈ B, ∑ x, Pi.single {y} t x * g x = t * ∑ i ∈ B, g {i}
  simp [Pi.single_apply, mul_sum]

namespace Rich
variable (h : Rich L x₀ B q)
include h

theorem add (hr : L.Sys r) : Rich L x₀ B (q + r) :=
  ⟨h.1.add hr, fun j a i b => by linarith [var_add q r j {i}, h.2 j a i b, hr.nonneg j {i}]⟩

theorem move (hj : j ≤ L.K) (ht : |t| ≤ x₀) : L.Sys (q + t • fld B (ind j)) := by
  rw [fld_bump]
  --> ⊢ L.Sys (q + bump j (∑ i ∈ B, Pi.single {i} t))
  refine h.1.bump hj fun e => ?_
  --> e : Finset I  ⊢ 0 ≤ var q j e + (∑ i ∈ B, Pi.single {i} t) e
  rcases single_cases B t e with k | ⟨k, i, hi, rfl⟩
  --> k : (∑ i ∈ B, Pi.single {i} t) e = 0
  · linarith [h.1.nonneg j e]
  --> i : I;  hi : i ∈ B;  k : (∑ i ∈ B, Pi.single {i} t) {i} = t
  --> ⊢ 0 ≤ var q j {i} + (∑ i ∈ B, Pi.single {i} t) {i}
  · linarith [h.2 j hj i hi, abs_le.1 ht]

theorem amp (h0 : 0 < x₀) (hj : j ≤ L.K) (ht : |t| ≤ x₀) :
    ∑ e, (√(var (q + t • fld B (ind j)) j e) - √(var q j e)) ^ 2 ≤ #B * (t ^ 2 / x₀) := by
  refine (sum_le_sum fun e _ => ?_).trans ((sum_singles B t fun _ => t / x₀).trans (by simp; ring)).le
  --> e : Finset I;  x✝ : e ∈ univ
  --> ⊢ (√(var (q + t • (fld B) (ind j)) j e) - √(var q j e)) ^ 2 ≤ (∑ i ∈ B, Pi.single {i} t) e * (t / x₀)
  rw [fld_bump, var_bump, if_pos rfl, Pi.add_apply]
  --> ⊢ (√(var q j e + (∑ i ∈ B, Pi.single {i} t) e) - √(var q j e)) ^ 2 ≤ (∑ i ∈ B, Pi.single {i} t) e * (t / x₀)
  rcases single_cases B t e with k | ⟨k, i, hi, rfl⟩ <;> rw [k]
  --> k : (∑ i ∈ B, Pi.single {i} t) e = 0  ⊢ (√(var q j e + 0) - √(var q j e)) ^ 2 ≤ 0 * (t / x₀)
  · simp
  --> i : I;  hi : i ∈ B;  x✝ : {i} ∈ univ;  k : (∑ i ∈ B, Pi.single {i} t) {i} = t
  --> ⊢ (√(var q j {i} + t) - √(var q j {i})) ^ 2 ≤ t * (t / x₀)
  have l := h.2 j hj i hi
  --> l : x₀ ≤ var q j {i}
  generalize var q j {i} = x at l
  --> x : ℝ;  l : x₀ ≤ x  ⊢ (√(x + t) - √x) ^ 2 ≤ t * (t / x₀)
  have a := sq_sqrt (by linarith : 0 ≤ x)
  --> a : √x ^ 2 = x
  have b := sq_sqrt (by linarith [abs_le.1 ht] : 0 ≤ x + t)
  --> b : √(x + t) ^ 2 = x + t
  rw [mul_div, le_div_iff₀ h0]
  --> ⊢ (√(x + t) - √x) ^ 2 * x₀ ≤ t * t
  calc _ ≤ (√(x + t) - √x) ^ 2 * (√(x + t) + √x) ^ 2 := by gcongr; /-> ⊢ x₀ ≤ (√(x + t) + √x) ^ 2 -/ grw [← sqrt_nonneg (x + t), zero_add, a, l]
    _ = _ := by rw [← mul_pow, mul_comm, ← sq_sub_sq, a, b]; /-> ⊢ (x + t - x) ^ 2 = t * t -/ ring

theorem tangent (h0 : 0 < x₀) (hj : j ≤ L.K) (ht : |t| ≤ x₀) (H) :
    L.W.F H q - t / 2 * ∑ i ∈ B, L.dot (L.W.nu H q {i}) (ind j) - L.β / 2 * (#B * (t ^ 2 / x₀)) ≤
      L.W.F H (q + t • fld B (ind j)) := by
  have := L.W.basic h.1 (h.move hj ht) H
  --> this : L.W.F H q - (L.W.grad H q) (q + t • (fld B) (ind j) - q) / 2 - L.β / 2 * ∑ e, ∑ j_1 ∈ range (L.K + 1), (√(var (q + t • (fld B) (ind j)) j_1 e) - √(var q j_1 e)) ^ 2 ≤ L.W.F H (q + t • (fld B) (ind j))
  rw [sum_comm, sum_eq_single_of_mem j (mem_range_succ_iff.2 hj) fun k _ n => by simp [fld_bump, var_bump, n],
    add_sub_cancel_left] at this
  --> this : L.W.F H q - (L.W.grad H q) (t • (fld B) (ind j)) / 2 - L.β / 2 * ∑ x, (√(var (q + t • (fld B) (ind j)) j x) - √(var q j x)) ^ 2 ≤ L.W.F H (q + t • (fld B) (ind j))
  have e : L.W.grad H q (t • fld B (ind j)) = t * ∑ i ∈ B, L.dot (L.W.nu H q {i}) (ind j) := by simp [fld_eq]
  linear_combination this + e / 2 + mul_le_mul_of_nonneg_left (h.amp h0 hj ht) L.β_pos.le / 2

theorem laplace (h0 : 0 < x₀) (hj : j ≤ L.K) (ht : |t| ≤ x₀) {M : ℝ}
    (hM : L.W.F H (q + t • fld B (ind j)) - L.W.F H q + L.β / 2 * (#B * (t + t ^ 2 / x₀)) ≤ M) :
    (L.W.cas q).ex (j + 1) (L.K + 1)
      (fun x => exp (L.δ * (t / 2 * ∑ i ∈ B, Gen (L.m j) (bas {i}) ((L.W.cas q).fn (j + 1)) x - M))) H ≤ 1 ∧
    EG fun x => exp (L.δ * (t / 2 * ∑ i ∈ B, Gen (L.m j) (bas {i}) ((L.W.cas q).fn (j + 1)) x - M)) := by
  have s := h.move hj ht
  --> s : L.Sys (q + t • (fld B) (ind j))
  have am := mul_le_mul_of_nonneg_left (h.amp h0 hj ht) L.β_pos.le
  --> am : L.β * ∑ e, (√(var (q + t • (fld B) (ind j)) j e) - √(var q j e)) ^ 2 ≤ L.β * (↑(#B) * (t ^ 2 / x₀))
  have sd := sum_singles B t
  --> sd : ∀ (g : Finset I → ℝ), ∑ e, (∑ i ∈ B, Pi.single {i} t) e * g e = t * ∑ i ∈ B, g {i}
  rw [fld_bump] at s am hM
  --> hM : L.W.F H (q + bump j (∑ i ∈ B, Pi.single {i} t)) - L.W.F H q + L.β / 2 * (↑(#B) * (t + t ^ 2 / x₀)) ≤ M
  --> s : L.Sys (q + bump j (∑ i ∈ B, Pi.single {i} t))
  --> am : L.β * ∑ e, (√(var (q + bump j (∑ i ∈ B, Pi.single {i} t)) j e) - √(var q j e)) ^ 2 ≤ L.β * (↑(#B) * (t ^ 2 / x₀))
  generalize (∑ i ∈ B, Pi.single {i} t : Finset I → ℝ) = d at *
  --> d : Finset I → ℝ;  hM : L.W.F H (q + bump j d) - L.W.F H q + L.β / 2 * (↑(#B) * (t + t ^ 2 / x₀)) ≤ M
  --> s : L.Sys (q + bump j d)
  --> am : L.β * ∑ e, (√(var (q + bump j d) j e) - √(var q j e)) ^ 2 ≤ L.β * (↑(#B) * (t ^ 2 / x₀))
  --> sd : ∀ (g : Finset I → ℝ), ∑ e, d e * g e = t * ∑ i ∈ B, g {i}
  have o := ((L.W.cas q).outer _ (fun k h => L.W.N_bump (j := j) q d (by omega)) (by omega : j + 1 ≤ L.K + 1) H).1
  --> o : (L.W.cas q).ex (j + 1) (L.K + 1) (fun x => rexp (L.δ * ((L.W.cas (q + bump j d)).fn (j + 1) x - (L.W.cas q).fn (j + 1) x))) H ≤ rexp (L.δ * ((L.W.cas (q + bump j d)).fn (L.K + 1) H - (L.W.cas q).fn (L.K + 1) H))
  rw [← div_le_one (exp_pos _), ← congrFun ((Cas.ker ..).div_const _ _)] at o
  --> o : (L.W.cas q).ex (j + 1) (L.K + 1) (fun x => … / …) H ≤ 1
  suffices k : ∀ x, exp (L.δ * (t / 2 * ∑ i ∈ B, Gen (L.m j) (bas {i}) ((L.W.cas q).fn (j + 1)) x - M)) ≤
      exp (L.δ * ((L.W.cas (q + bump j d)).fn (j + 1) x - (L.W.cas q).fn (j + 1) x)) /
        exp (L.δ * ((L.W.cas (q + bump j d)).fn (L.K + 1) H - (L.W.cas q).fn (L.K + 1) H)) by
    --> k : ∀ (x : Finset I → ℝ), rexp (L.δ * (t / 2 * ∑ i ∈ B, Gen (L.m j) (bas {i}) ((L.W.cas q).fn (j + 1)) x - M)) ≤ rexp (L.δ * ((L.W.cas (q + bump j d)).fn (j + 1) x - (L.W.cas q).fn (j + 1) x)) / rexp (L.δ * ((L.W.cas (q + bump j d)).fn (L.K + 1) H - (L.W.cas q).fn (L.K + 1) H))
    have e := EG.of_le (by fp) (EG.cont (by fp)).rexp fun x => (abs_exp _).trans_le (k x)
    --> e : EG fun y => rexp (L.δ * (t / 2 * ∑ i ∈ B, Gen (L.m j) (bas {i}) ((L.W.cas q).fn (j + 1)) y - M))
    exact ⟨((Cas.ker ..).mono k H e).trans o, e⟩
  intro x
  --> x : Finset I → ℝ
  rw [← exp_sub, ← mul_sub, exp_le_exp, mul_le_mul_iff_right₀ L.pos]
  --> ⊢ … - M ≤ … - (L.W.cas q).fn (j + 1) x - …
  have a := L.W.stage_le q (q + bump j d) (j + 1) x 0
  --> a : (L.W.cas q).fn (j + 1) x + D 0 ((L.W.cas q).fn (j + 1)) x + ∑ j_1 ∈ range (j + 1), ∑ e, (√(var (q + bump j d) j_1 e) - √(var q j_1 e)) * √(var q j_1 e) * (L.W.cas q).ex j_1 (j + 1) (Gen (L.m j_1) (bas e) ((L.W.cas q).fn j_1)) x ≤ (L.W.cas (q + bump j d)).fn (j + 1) (x + 0)
  rw [sum_eq_single_of_mem j (by simp) fun k _ n => by simp [var_bump, n]] at a
  --> a : … + ∑ e, (√(var (q + bump j d) j e) - √(var q j e)) * √(var q j e) * (L.W.cas q).ex j (j + 1) (Gen (L.m j) (bas e) ((L.W.cas q).fn j)) x ≤ …
  simp only [Cas.ex_succ _ le_rfl, Cas.ex_self, Cas.Gen_succ, D_dir_zero, add_zero] at a
  --> a : (L.W.cas q).fn (j + 1) x + ∑ x_1, (√(var (q + bump j d) j x_1) - √(var q j x_1)) * √(var q j x_1) * Gen (L.m j) (bas x_1) ((L.W.cas q).fn (j + 1)) x ≤ (L.W.cas (q + bump j d)).fn (j + 1) x
  have b := sum_le_sum fun e (_ : e ∈ univ) => amp_le (h.1.nonneg j e) (s.nonneg j e) (L.W.gen_le q j (j + 1) e x)
  --> b : ∑ i, ((var (q + bump j d) j i - var q j i) * Gen (L.m j) (bas i) ((L.W.cas q).fn (j + 1)) x / 2 - L.β / 2 * (√(var (q + bump j d) j i) - √(var q j i)) ^ 2) ≤ ∑ i, (√(var (q + bump j d) j i) - √(var q j i)) * √(var q j i) * Gen (L.m j) (bas i) ((L.W.cas q).fn (j + 1)) x
  have v (e) : var (q + bump j d) j e - var q j e = d e := by simp [var_bump]
  simp only [v, sum_sub_distrib, ← sum_div, sd, ← mul_sum] at b
  --> b : (t * ∑ i ∈ B, Gen (L.m j) (bas {i}) ((L.W.cas q).fn (j + 1)) x) / 2 - L.β / 2 * ∑ i, … ≤ …
  rw [Top.F_bump, show ∑ e, d e = t * #B by simpa using sd 1] at hM
  --> hM : (L.W.cas (q + bump j d)).fn (L.K + 1) H - (L.W.cas q).fn (L.K + 1) H - L.β / 2 * (t * ↑(#B)) + … ≤ M
  linarith

end Rich

/-- The squared length of the magnetisation at a stage. -/
def sqm (L : Lev) (q : Finset I → ℕ → ℝ) (B : Finset I) (k : ℕ) (x : Finset I → ℝ) : ℝ :=
  ∑ i ∈ B, D (bas {i}) ((L.W.cas q).fn k) x ^ 2

@[fun_prop] theorem eg_sqm : EG (sqm L q B k) := by unfold sqm; /-> ⊢ EG fun x => ∑ i ∈ B, D (bas {i}) ((L.W.cas q).fn k) x ^ 2 -/ fp

def gap (L : Lev) (q : Finset I → ℕ → ℝ) (B : Finset I) (k : ℕ) (x : Finset I → ℝ) : ℝ :=
  Q ((L.W.cas q).N k) (L.m k) ((L.W.cas q).fn k) (sqm L q B k) x - sqm L q B (k + 1) x

@[fun_prop] theorem eg_gap : EG (gap L q B k) := by unfold gap; /-> ⊢ EG fun x => Q ((L.W.cas q).N k) (L.m k) ((L.W.cas q).fn k) (sqm L q B k) x - sqm L q B (k + 1) x -/ fp

theorem IsKer.var {X Y : Type*} [NormedAddCommGroup X] {A : (X → ℝ) → Y → ℝ} (h : IsKer A) {f} (hf : EG f) (y) :
    A (fun x => (f x - A f y) ^ 2) y = A (fun x => f x ^ 2) y - A f y ^ 2 := by
  simp only [sub_sq]; lin h; /-> ⊢ A (fun x => f x ^ 2) y - 2 * A f y * A f y + A f y ^ 2 = A (fun x => f x ^ 2) y - A f y ^ 2 -/ ring

theorem gap_eq (x) : gap L q B k x = Q ((L.W.cas q).N k) (L.m k) ((L.W.cas q).fn k)
    (fun y => ∑ i ∈ B, (D (bas {i}) ((L.W.cas q).fn k) y - D (bas {i}) ((L.W.cas q).fn (k + 1)) x) ^ 2) x := by
  unfold gap sqm
  --> ⊢ Q ((L.W.cas q).N k) (L.m k) ((L.W.cas q).fn k) (fun x => ∑ i ∈ B, D (bas {i}) ((L.W.cas q).fn k) x ^ 2) x - ∑ i ∈ B, … ^ 2 = Q ((L.W.cas q).N k) (L.m k) ((L.W.cas q).fn k) (fun y => ∑ i ∈ B, (D (bas {i}) ((L.W.cas q).fn k) y - D (bas {i}) ((L.W.cas q).fn (k + 1)) x) ^ 2) x
  simp (disch := fp) only [(Cas.qk _ _).sum, Cas.D_succ, (Cas.qk _ _).var, sum_sub_distrib]

theorem gap_nonneg (x) : 0 ≤ gap L q B k x := by rw [gap_eq]; /-> ⊢ 0 ≤ Q ((L.W.cas q).N k) (L.m k) ((L.W.cas q).fn k) (fun y => ∑ i ∈ B, (D (bas {i}) ((L.W.cas q).fn k) y - D (bas {i}) ((L.W.cas q).fn (k + 1)) x) ^ 2) x -/ exact (Cas.qk ..).nonneg (fun _ => by positivity) x

theorem ex_sqm (hk : k ≤ L.K) : (L.W.cas q).ex k (L.K + 1) (sqm L q B k) H = ∑ i ∈ B, L.W.nu H q {i} k := by
  unfold sqm
  --> ⊢ (L.W.cas q).ex k (L.K + 1) (fun x => ∑ i ∈ B, D (bas {i}) ((L.W.cas q).fn k) x ^ 2) H = ∑ i ∈ B, L.W.nu H q {i} k
  simp (disch := fp) only [(Cas.ker _ _ _).sum, Cas.nu_eq _ hk, Top.nu]

theorem ex_gap (hk : k < L.K) : (L.W.cas q).ex (k + 1) (L.K + 1) (gap L q B k) H =
    ∑ i ∈ B, L.W.nu H q {i} k - ∑ i ∈ B, L.W.nu H q {i} (k + 1) := by
  unfold gap
  --> ⊢ (L.W.cas q).ex (k + 1) (L.K + 1) (fun x => Q ((L.W.cas q).N k) (L.m k) ((L.W.cas q).fn k) (sqm L q B k) x - sqm L q B (k + 1) x) H = …
  lin (Cas.ker _ _ _)
  --> ⊢ (L.W.cas q).ex (k + 1) (L.K + 1) (Q ((L.W.cas q).N k) (L.m k) ((L.W.cas q).fn k) (sqm L q B k)) H - (L.W.cas q).ex (k + 1) (L.K + 1) (sqm L q B (k + 1)) H = …
  rw [Cas.ex_step _ (by omega), ex_sqm hk, ex_sqm hk.le]

theorem Cas.cov {V : Type*} [NormedAddCommGroup V] [NormedSpace ℝ V] [FiniteDimensional ℝ V]
    [MeasurableSpace V] [BorelSpace V] (C : Cas V L) {u v w : V} {a c : ℝ} (hc : ∀ x, 0 ≤ D u (D u C.f) x)
    (h : ∀ x, 2 * c * (D w C.f x - a * D v C.f x) + 2 * a * D u C.f x ≤
      D u (D u C.f) x / L.β + D u C.f x ^ 2 + (a ^ 2 + c ^ 2)) (k x) :
    2 * c * (D w (C.fn (k + 1)) x - a * D v (C.fn (k + 1)) x) + 2 * a * D u (C.fn (k + 1)) x ≤
      D u (D u (C.fn (k + 1))) x / L.m k + D u (C.fn (k + 1)) x ^ 2 + (a ^ 2 + c ^ 2) := by
  let G (k m) := ∀ x, 2 * c * (D w (C.fn k) x - a * D v (C.fn k) x) + 2 * a * D u (C.fn k) x ≤
      D u (D u (C.fn k)) x / m + D u (C.fn k) x ^ 2 + (a ^ 2 + c ^ 2)
  have s (k m) (l : L.m k ≤ m) (g : G k m) : G (k + 1) (L.m k) := fun x => by
    --> m : ℝ;  l : L.m k ≤ m;  g : G k m
    have g : G k (L.m k) := fun x => (g x).trans (by gcongr; /-> ⊢ 0 ≤ D u (D u (C.fn k)) x -/ exacts [C.convex hc k x, L.m_pos k])
    have := (C.qk k).mono g x
    --> this : Q (C.N k) (L.m k) (C.fn k) (fun x => 2 * c * (D w (C.fn k) x - a * D v (C.fn k) x) + 2 * a * D u (C.fn k) x) x ≤ Q (C.N k) (L.m k) (C.fn k) (fun x => D u (D u (C.fn k)) x / L.m k + D u (C.fn k) x ^ 2 + (a ^ 2 + c ^ 2)) x
    lin (C.qk k) at this
    --> this : 2 * c * (Q (C.N k) (L.m k) (C.fn k) (D w (C.fn k)) x - a * Q (C.N k) (L.m k) (C.fn k) (D v (C.fn k)) x) + 2 * a * Q (C.N k) (L.m k) (C.fn k) (D u (C.fn k)) x ≤ Q (C.N k) (L.m k) (C.fn k) (D u (D u (C.fn k))) x / L.m k + Q (C.N k) (L.m k) (C.fn k) (fun x => D u (C.fn k) x ^ 2) x + (a ^ 2 + c ^ 2)
    rw [Cas.fn, D2_T _ (L.m_ne k) (C.pot k), add_div, mul_div_cancel_left₀ _ (L.m_ne k)]
    --> ⊢ 2 * c * (D w (T (C.N k) (L.m k) (C.fn k)) x - a * D v (T (C.N k) (L.m k) (C.fn k)) x) + 2 * a * D u (T (C.N k) (L.m k) (C.fn k)) x ≤ Q (C.N k) (L.m k) (C.fn k) (D u (D u (C.fn k))) x / L.m k + (Q (C.N k) (L.m k) (C.fn k) (fun x => D u (C.fn k) x ^ 2) x - Q (C.N k) (L.m k) (C.fn k) (D u (C.fn k)) x ^ 2) + D u (T (C.N k) (L.m k) (C.fn k)) x ^ 2 + (a ^ 2 + c ^ 2)
    simp only [D_T _ (L.m_ne k) (C.pot k)]
    --> ⊢ 2 * c * (Q (C.N k) (L.m k) (C.fn k) (D w (C.fn k)) x - a * Q (C.N k) (L.m k) (C.fn k) (D v (C.fn k)) x) + 2 * a * … ≤ Q (C.N k) (L.m k) (C.fn k) (D u (D u (C.fn k))) x / L.m k + (Q (C.N k) (L.m k) (C.fn k) (fun x => D u (C.fn k) x ^ 2) x - Q (C.N k) (L.m k) (C.fn k) (D u (C.fn k)) x ^ 2) + Q (C.N k) (L.m k) (C.fn k) (D u (C.fn k)) x ^ 2 + (a ^ 2 + c ^ 2)
    linarith
  exact Nat.rec (motive := fun k => G (k + 1) (L.m k)) (s 0 _ (L.m_le 0) h) (fun k => s _ _ (L.m_anti k.le_succ)) k x

theorem Rich.thermal (h : Rich L x₀ B q) (h0 : 0 < x₀) (hk : k ≤ L.K) (hi : i ∉ B) (x) :
    ∑ j ∈ B, (D (bas {i, j}) ((L.W.cas q).fn (k + 1)) x -
      D (bas {j}) ((L.W.cas q).fn (k + 1)) x * D (bas {i}) ((L.W.cas q).fn (k + 1)) x) ^ 2 ≤
      gap L q B k x + 1 / x₀ / L.δ / L.δ := by
  obtain ⟨c, hc⟩ : ∃ c : I → ℝ, ∀ j, D (bas {i, j}) ((L.W.cas q).fn (k + 1)) x -
      D (bas {j}) ((L.W.cas q).fn (k + 1)) x * D (bas {i}) ((L.W.cas q).fn (k + 1)) x = c j := ⟨_, fun _ => rfl⟩
  obtain ⟨u, hu⟩ : ∃ u : Finset I → ℝ, u = ∑ j ∈ B, c j • bas {j} := ⟨_, rfl⟩
  have a := (L.W.cas q).cov (u := u) (v := bas {i}) (w := ∑ j ∈ B, c j • bas {i, j}) (L.W.cvx u)
    (cov_lse L.β_pos _ (by simp) (fun σ => by
      --> σ : I → Bool
      --> ⊢ (energy ((fun σ e => ∏ i ∈ e, sg (σ i)) σ)) (∑ j ∈ B, c j • bas {i, j}) = (energy ((fun σ e => ∏ i ∈ e, sg (σ i)) σ)) (bas {i}) * (energy ((fun σ e => ∏ i ∈ e, sg (σ i)) σ)) u
      simp only [hu, map_sum, map_smul, energy_bas, mul_sum, prod_singleton, smul_eq_mul]
      --> ⊢ ∑ x ∈ B, c x * ∏ i ∈ {i, x}, sg (σ i) = ∑ i_1 ∈ B, sg (σ i) * (c i_1 * sg (σ i_1))
      exact sum_congr rfl fun j hj => by rw [prod_pair (ne_of_mem_of_not_mem hj hi).symm]; /-> j : I;  hj : j ∈ B  ⊢ c j * (sg (σ i) * sg (σ j)) = sg (σ i) * (c j * sg (σ j)) -/ ring)
    (D u ((L.W.cas q).fn (k + 1)) x) (∑ j ∈ B, c j ^ 2)) k x
  --> a : (2 * ∑ j ∈ B, c j ^ 2) * (D (∑ j ∈ B, c j • bas {i, j}) ((L.W.cas q).fn (k + 1)) x - D u ((L.W.cas q).fn (k + 1)) x * D (bas {i}) ((L.W.cas q).fn (k + 1)) x) + 2 * D u ((L.W.cas q).fn (k + 1)) x * D u ((L.W.cas q).fn (k + 1)) x ≤ D u (D u ((L.W.cas q).fn (k + 1))) x / L.m k + D u ((L.W.cas q).fn (k + 1)) x ^ 2 + (D u ((L.W.cas q).fn (k + 1)) x ^ 2 + (∑ j ∈ B, c j ^ 2) ^ 2)
  rw [show D (∑ j ∈ B, c j • bas {i, j}) ((L.W.cas q).fn (k + 1)) x -
      D u ((L.W.cas q).fn (k + 1)) x * D (bas {i}) ((L.W.cas q).fn (k + 1)) x = ∑ j ∈ B, c j ^ 2 by
    simp only [hu, D_dir_sum, sum_mul, ← sum_sub_distrib, mul_assoc, ← mul_sub, hc, sq]] at a
  --> a : (2 * ∑ j ∈ B, c j ^ 2) * ∑ j ∈ B, c j ^ 2 + … ≤ …
  have A := (L.W.cas q).qk k
  --> A : IsKer (Q ((L.W.cas q).N k) (L.m k) ((L.W.cas q).fn k))
  rw [Cas.fn, D2_T _ (L.m_ne k) (by fp), add_div, mul_div_cancel_left₀ _ (L.m_ne k), ← A.var (by fp), ← Cas.D_succ] at a
  have f := div_le_div_of_nonneg_right ((le_div_iff₀' (L.m_pos k)).2
    (fisher B singleton_injective c h0 (h.2 k hk) ((L.W.cas q).pot k) x hu)) (L.m_pos k).le
  --> f : Q (gs (var q k)) (L.m k) ((L.W.cas q).fn k) (D u (D u ((L.W.cas q).fn k))) x / L.m k ≤ (∑ j ∈ B, c j ^ 2) / x₀ / L.m k / L.m k
  have v := A.mono (fun y => sum_mul_sq_le_sq_mul_sq B c
    fun j => D (bas {j}) ((L.W.cas q).fn k) y - D (bas {j}) ((L.W.cas q).fn (k + 1)) x) x
  --> v : Q ((L.W.cas q).N k) (L.m k) ((L.W.cas q).fn k) (fun y => (∑ i ∈ B, c i * (D (bas {i}) ((L.W.cas q).fn k) y - D (bas {i}) ((L.W.cas q).fn (k + 1)) x)) ^ 2) x ≤ Q ((L.W.cas q).N k) (L.m k) ((L.W.cas q).fn k) (fun y => (∑ i ∈ B, c i ^ 2) * ∑ i ∈ B, (D (bas {i}) ((L.W.cas q).fn k) y - D (bas {i}) ((L.W.cas q).fn (k + 1)) x) ^ 2) x
  have e (f y) : ∑ j ∈ B, c j * D (bas {j}) f y = D u f y := by rw [hu, D_dir_sum]
  simp only [A.mul, ← gap_eq, mul_sub, sum_sub_distrib, e] at v
  --> v : Q ((L.W.cas q).N k) (L.m k) ((L.W.cas q).fn k) (fun y => (D u ((L.W.cas q).fn k) y - D u ((L.W.cas q).fn (k + 1)) x) ^ 2) x ≤ (∑ i ∈ B, c i ^ 2) * gap L q B k x
  simp only [hc]
  --> ⊢ ∑ x ∈ B, c x ^ 2 ≤ gap L q B k x + 1 / x₀ / L.δ / L.δ
  have := L.pos
  --> this : 0 < L.δ
  have := L.m_pos k
  --> this : 0 < L.m k
  refine le_trans (b := gap L q B k x + 1 / x₀ / L.m k / L.m k) (not_lt.1 fun l => ?_) (by gcongr <;> exact L.le_m k)
  --> l : gap L q B k x + 1 / x₀ / L.m k / L.m k < ∑ x ∈ B, c x ^ 2  ⊢ False
  refine (mul_lt_mul_of_pos_left l (l.trans_le' (by positivity [gap_nonneg (L := L) (q := q) (B := B) (k := k) x]))).not_ge ?_
  --> ⊢ (∑ x ∈ B, c x ^ 2) * ∑ x ∈ B, c x ^ 2 ≤ (∑ x ∈ B, c x ^ 2) * (gap L q B k x + 1 / x₀ / L.m k / L.m k)
  rw [← L.W.cas_N] at f
  --> f : Q ((L.W.cas q).N k) (L.m k) ((L.W.cas q).fn k) (D u (D u ((L.W.cas q).fn k))) x / L.m k ≤ …
  linear_combination a + f + v

/-- The conditions on the small parameters. -/
structure Par (L : Lev) (κ x₀ η : ℝ) : Prop where
  κ0 : 0 < κ
  κ1 : κ ≤ 1
  β1 : 1 ≤ L.β
  δ1 : L.δ ≤ κ ^ 2
  η0 : 0 < η
  η1 : η ≤ x₀
  η2 : L.β * η / x₀ ≤ L.δ * κ / 32

structure Good (L : Lev) (κ x₀ η : ℝ) (H : Finset I → ℝ) (q : Finset I → ℕ → ℝ) (B : Finset I) (b : ℕ → ℝ) : Prop
    extends Par L κ x₀ η where
  rich : Rich L x₀ B q
  big : 32 ≤ L.δ ^ 2 * κ * η * #B
  path : L.Path b
  b1 : b 0 ≤ 1
  diff : ∀ j ≤ L.K, ∀ t, |t| = η →
    L.W.F H (q + t • fld B (ind j)) - L.W.F H q ≤ #B * (L.δ * κ / 8 * η - t / 2 * L.dot b (ind j))

structure Conc (L : Lev) (ε : ℝ) (H : Finset I → ℝ) (q : Finset I → ℕ → ℝ) (B : Finset I) (b : ℕ → ℝ) : Prop where
  one : ∀ p : ℕ → ℝ, (∀ k, |p k| ≤ 1) → |∑ j ∈ B, L.dot (L.W.nu H q {j}) p - #B * L.dot b p| ≤ #B * ε
  two : ∀ i ∉ B, |∑ j ∈ B, L.dot (L.W.nu H q {i, j}) (ind L.K) - #B * L.dot (L.W.nu H q {i}) b| ≤ #B * ε

namespace Good
variable (h : Good L κ x₀ η H q B b)
include h

theorem gen (hj : j ≤ L.K) : (L.W.cas q).ex (j + 1) (L.K + 1) (fun x =>
    |∑ i ∈ B, Gen (L.m j) (bas {i}) ((L.W.cas q).fn (j + 1)) x - #B * (L.β - L.dot b (ind j))|) H ≤ L.δ * κ / 2 * #B := by
  have η0 := h.η0
  --> η0 : 0 < η
  have l (t) (ht : |t| = η) := h.rich.laplace (H := H) (η0.trans_le h.η1) hj (ht.trans_le h.η1)
    (M := t / 2 * (#B * (L.β - L.dot b (ind j))) + 3 / 16 * L.δ * κ * η * #B) (by
      --> t : ℝ;  ht : |t| = η
      --> ⊢ L.W.F H (q + t • (fld B) (ind j)) - L.W.F H q + L.β / 2 * (↑(#B) * (t + t ^ 2 / x₀)) ≤ t / 2 * (↑(#B) * (L.β - (L.dot b) (ind j))) + 3 / 16 * L.δ * κ * η * ↑(#B)
      rw [← sq_abs, ht]
      --> ⊢ … + L.β / 2 * (↑(#B) * (t + η ^ 2 / x₀)) ≤ …
      linear_combination h.diff j hj t ht + η * #B / 2 * h.η2 + 3 / 64 * η * #B * (mul_pos L.pos h.κ0).le)
  --> l : ∀ (t : ℝ), |t| = η → (L.W.cas q).ex (j + 1) (L.K + 1) (fun x => rexp (L.δ * (t / 2 * ∑ i ∈ B, Gen (L.m j) (bas {i}) ((L.W.cas q).fn (j + 1)) x - (t / 2 * (↑(#B) * (L.β - (L.dot b) (ind j))) + 3 / 16 * L.δ * κ * η * ↑(#B))))) H ≤ 1 ∧ EG fun x => rexp (L.δ * (t / 2 * ∑ i ∈ B, Gen (L.m j) (bas {i}) ((L.W.cas q).fn (j + 1)) x - (t / 2 * (↑(#B) * (L.β - (L.dot b) (ind j))) + 3 / 16 * L.δ * κ * η * ↑(#B))))
  obtain ⟨a, ea⟩ := l η (abs_of_pos η0)
  --> a : (L.W.cas q).ex (j + 1) (L.K + 1) (fun x => rexp (L.δ * (η / 2 * ∑ i ∈ B, Gen (L.m j) (bas {i}) ((L.W.cas q).fn (j + 1)) x - (η / 2 * (↑(#B) * (L.β - (L.dot b) (ind j))) + 3 / 16 * L.δ * κ * η * ↑(#B))))) H ≤ 1
  --> ea : EG fun x => rexp (L.δ * (η / 2 * ∑ i ∈ B, Gen (L.m j) (bas {i}) ((L.W.cas q).fn (j + 1)) x - (η / 2 * (↑(#B) * (L.β - (L.dot b) (ind j))) + 3 / 16 * L.δ * κ * η * ↑(#B))))
  obtain ⟨c, ec⟩ := l (-η) (by simp [η0.le])
  --> c : (L.W.cas q).ex (j + 1) (L.K + 1) (fun x => rexp (L.δ * (-η / 2 * ∑ i ∈ B, Gen (L.m j) (bas {i}) ((L.W.cas q).fn (j + 1)) x - (-η / 2 * (↑(#B) * (L.β - (L.dot b) (ind j))) + 3 / 16 * L.δ * κ * η * ↑(#B))))) H ≤ 1
  --> ec : EG fun x => rexp (L.δ * (-η / 2 * ∑ i ∈ B, Gen (L.m j) (bas {i}) ((L.W.cas q).fn (j + 1)) x - (-η / 2 * (↑(#B) * (L.β - (L.dot b) (ind j))) + 3 / 16 * L.δ * κ * η * ↑(#B))))
  have A := (L.W.cas q).ker (j + 1) (L.K + 1)
  --> A : IsKer ((L.W.cas q).ex (j + 1) (L.K + 1))
  have pt (u v w : ℝ) : L.δ * (η / 2 * |u - v| - w) ≤
      exp (L.δ * (η / 2 * u - (η / 2 * v + w))) + exp (L.δ * (-η / 2 * u - (-η / 2 * v + w))) := by
    have e (x y : ℝ) : x ≤ exp x + exp y ∧ y ≤ exp x + exp y := by
      constructor <;> linarith only [add_one_le_exp x, add_one_le_exp y, exp_pos x, exp_pos y]
    rcases abs_choice (u - v) with k | k <;> rw [k]
    --> k : |u - v| = u - v  ⊢ L.δ * (η / 2 * (u - v) - w) ≤ …
    exacts [(e ..).1.trans_eq' (by ring), (e ..).2.trans_eq' (by ring)]
  have := A.mono (fun x => pt _ _ _) H (hg := ea.add ec)
  rw [A.add ea ec] at this
  lin A at this
  refine le_of_mul_le_mul_left ?_ (mul_pos L.pos η0)
  --> ⊢ L.δ * η * … ≤ L.δ * η * (L.δ * κ / 2 * ↑(#B))
  linear_combination 2 * (this + a + c) + h.big / 8

theorem mean (hk : k ≤ L.K) :
    (L.W.cas q).ex (k + 1) (L.K + 1) (fun x => |gap L q B k x + sqm L q B (k + 1) x - #B * b k|) H ≤ κ * #B := by
  obtain ⟨Z, hZ⟩ : ∃ Z, Z = fun x => ∑ i ∈ B, Gen (L.m k) (bas {i}) ((L.W.cas q).fn k) x -
    #B * (L.β - L.dot b (ind k)) + L.δ * (sqm L q B k x - #B * b k) := ⟨_, rfl⟩
  have eZ : EG Z := by rw [hZ]; /-> ⊢ EG fun x => ∑ i ∈ B, Gen (L.m k) (bas {i}) ((L.W.cas q).fn k) x - ↑(#B) * (L.β - (L.dot b) (ind k)) + L.δ * (sqm L q B k x - ↑(#B) * b k) -/ fp
  have a : (L.W.cas q).ex k (L.K + 1) (fun x => |Z x|) H ≤ L.δ * κ / 2 * #B := by
    have e (x) : Z x = ∑ i ∈ B, Gen (L.m k + L.δ) (bas {i}) ((L.W.cas q).fn k) x -
        #B * (L.β - L.δ * ∑ j ∈ range k, b j) := by
      simp only [hZ, Gen, sqm, L.dot_ind hk, sum_range_succ, sum_add_distrib, ← mul_sum]; /-> ⊢ ∑ x_1 ∈ B, D (bas {x_1}) (D (bas {x_1}) ((L.W.cas q).fn k)) x + L.m k * ∑ i ∈ B, D (bas {i}) ((L.W.cas q).fn k) x ^ 2 - ↑(#B) * (L.β - L.δ * (∑ k ∈ range k, b k + b k)) + L.δ * (∑ i ∈ B, D (bas {i}) ((L.W.cas q).fn k) x ^ 2 - ↑(#B) * b k) = ∑ x_1 ∈ B, D (bas {x_1}) (D (bas {x_1}) ((L.W.cas q).fn k)) x + (L.m k + L.δ) * ∑ i ∈ B, D (bas {i}) ((L.W.cas q).fn k) x ^ 2 - ↑(#B) * (L.β - L.δ * ∑ k ∈ range k, b k) -/ ring
    cases k with
    | zero =>
      --> hk : 0 ≤ L.K
      --> hZ : Z = fun x => ∑ i ∈ B, Gen (L.m 0) (bas {i}) ((L.W.cas q).fn 0) x - ↑(#B) * (L.β - (L.dot b) (ind 0)) + L.δ * (sqm L q B 0 x - ↑(#B) * b 0)
      --> e : ∀ (x : Finset I → ℝ), Z x = ∑ i ∈ B, Gen (L.m 0 + L.δ) (bas {i}) ((L.W.cas q).fn 0) x - ↑(#B) * (L.β - L.δ * ∑ j ∈ range 0, b j)
      --> ⊢ (L.W.cas q).ex 0 (L.K + 1) (fun x => |Z x|) H ≤ L.δ * κ / 2 * ↑(#B)
      simp [e, L.m_zero, Cas.fn, Top.cas, L.W.gen, (Cas.ker _ _ _).const]
      --> ⊢ 0 ≤ L.δ * κ / 2 * ↑(#B)
      positivity [L.pos, h.κ0]
    --> hk : k + 1 ≤ L.K
    --> hZ : Z = fun x => ∑ i ∈ B, Gen (L.m (k + 1)) (bas {i}) ((L.W.cas q).fn (k + 1)) x - ↑(#B) * (L.β - (L.dot b) (ind (k + 1))) + L.δ * (sqm L q B (k + 1) x - ↑(#B) * b (k + 1))
    --> e : ∀ (x : Finset I → ℝ), Z x = ∑ i ∈ B, Gen (L.m (k + 1) + L.δ) (bas {i}) ((L.W.cas q).fn (k + 1)) x - ↑(#B) * (L.β - L.δ * ∑ j ∈ range (k + 1), b j)
    --> ⊢ (L.W.cas q).ex (k + 1) (L.K + 1) (fun x => |Z x|) H ≤ L.δ * κ / 2 * ↑(#B)
    | succ k => simpa only [e, L.m_succ hk, sub_add_cancel, L.dot_ind (by omega : k ≤ _)] using h.gen (by omega : k ≤ _)
  rw [← Cas.ex_step _ (by omega)] at a
  --> a : (L.W.cas q).ex (k + 1) (L.K + 1) (Q ((L.W.cas q).N k) (L.m k) ((L.W.cas q).fn k) fun x => |Z x|) H ≤ L.δ * κ / 2 * ↑(#B)
  have A := (L.W.cas q).ker (k + 1) (L.K + 1)
  --> A : IsKer ((L.W.cas q).ex (k + 1) (L.K + 1))
  refine le_of_mul_le_mul_left (le_trans ?_ ((add_le_add a (h.gen hk)).trans_eq (by ring))) L.pos
  --> ⊢ L.δ * … ≤ (L.W.cas q).ex (k + 1) (L.K + 1) (Q ((L.W.cas q).N k) (L.m k) ((L.W.cas q).fn k) fun x => |Z x|) H + (L.W.cas q).ex (k + 1) (L.K + 1) (fun x => |∑ i ∈ B, Gen (L.m k) (bas {i}) ((L.W.cas q).fn (k + 1)) x - ↑(#B) * (L.β - (L.dot b) (ind k))|) H
  rw [← congrFun (A.mul _ _), ← congrFun (A.add (by fp) (by fp))]
  --> ⊢ (L.W.cas q).ex (k + 1) (L.K + 1) (fun x => L.δ * …) H ≤ (L.W.cas q).ex (k + 1) (L.K + 1) (fun x => Q ((L.W.cas q).N k) (L.m k) ((L.W.cas q).fn k) (fun x => |Z x|) x + …) H
  refine A.mono (fun x => ?_) H
  --> x : Finset I → ℝ
  --> ⊢ L.δ * |gap L q B k x + sqm L q B (k + 1) x - ↑(#B) * b k| ≤ Q ((L.W.cas q).N k) (L.m k) ((L.W.cas q).fn k) (fun x => |Z x|) x + |∑ i ∈ B, Gen (L.m k) (bas {i}) ((L.W.cas q).fn (k + 1)) x - ↑(#B) * (L.β - (L.dot b) (ind k))|
  grw [← ((L.W.cas q).qk k).abs_le (f := Z) (fun _ => le_rfl) x, ← abs_sub, ← abs_of_pos L.pos, ← abs_mul, hZ]
  --> ⊢ |L.δ * (gap L q B k x + sqm L q B (k + 1) x - ↑(#B) * b k)| ≤ |Q ((L.W.cas q).N k) (L.m k) ((L.W.cas q).fn k) (fun x => ∑ i ∈ B, Gen (L.m k) (bas {i}) ((L.W.cas q).fn k) x - ↑(#B) * (L.β - (L.dot b) (ind k)) + L.δ * (sqm L q B k x - ↑(#B) * b k)) x - (… - ↑(#B) * (L.β - (L.dot b) (ind k)))|
  lin ((L.W.cas q).qk k)
  --> ⊢ … ≤ |∑ i ∈ B, Q ((L.W.cas q).N k) (L.m k) ((L.W.cas q).fn k) (Gen (L.m k) (bas {i}) ((L.W.cas q).fn k)) x - ↑(#B) * (L.β - (L.dot b) (ind k)) + L.δ * (Q ((L.W.cas q).N k) (L.m k) ((L.W.cas q).fn k) (sqm L q B k) x - ↑(#B) * b k) - …|
  simp only [Cas.Gen_succ, add_sub_cancel_left, gap, sub_add_cancel, le_rfl]

theorem disorder (hk : k ≤ L.K) : (L.W.cas q).ex (k + 1) (L.K + 1) (fun x => |sqm L q B (k + 1) x - #B * b (k + 1)|) H ≤
    κ * #B + (L.W.cas q).ex (k + 1) (L.K + 1) (gap L q B k) H + #B * (b k - b (k + 1)) := by
  have A := (L.W.cas q).ker (k + 1) (L.K + 1)
  --> A : IsKer ((L.W.cas q).ex (k + 1) (L.K + 1))
  refine (A.mono (g := fun x => |gap L q B k x + sqm L q B (k + 1) x - #B * b k| + gap L q B k x +
    #B * (b k - b (k + 1))) (fun x => ?_) H).trans ?_
  --> x : Finset I → ℝ
  --> ⊢ … ≤ |gap L q B k x + sqm L q B (k + 1) x - ↑(#B) * b k| + gap L q B k x + ↑(#B) * (b k - b (k + 1))
  · have : 0 ≤ gap L q B k x := gap_nonneg x
    have := mul_nonneg (#B).cast_nonneg (h.path.inc k)
    --> this : 0 ≤ ↑(#B) * (b k - b (k + 1))
    have := abs_le.1 (le_refl |gap L q B k x + sqm L q B (k + 1) x - #B * b k|)
    --> this : -|gap L q B k x + sqm L q B (k + 1) x - ↑(#B) * b k| ≤ gap L q B k x + sqm L q B (k + 1) x - ↑(#B) * b k ∧ gap L q B k x + sqm L q B (k + 1) x - ↑(#B) * b k ≤ |gap L q B k x + sqm L q B (k + 1) x - ↑(#B) * b k|
    exact abs_le.2 ⟨by linarith, by linarith⟩
  --> ⊢ (L.W.cas q).ex (k + 1) (L.K + 1) (fun x => |gap L q B k x + sqm L q B (k + 1) x - ↑(#B) * b k| + gap L q B k x + ↑(#B) * (b k - b (k + 1))) H ≤ …
  · lin A
    --> ⊢ (L.W.cas q).ex (k + 1) (L.K + 1) (fun x => …) H + … + ↑(#B) * (b k - b (k + 1)) ≤ κ * ↑(#B) + (L.W.cas q).ex (k + 1) (L.K + 1) (gap L q B k) H + ↑(#B) * (b k - b (k + 1))
    grw [h.mean hk]

theorem total {d : ℕ → ℝ} (h0 : |d 0| ≤ #B + #B) (hd : ∀ k < L.K, |d (k + 1)| ≤ 2 * κ * #B +
    (L.W.cas q).ex (k + 1) (L.K + 1) (gap L q B k) H / κ +
    (L.W.cas q).ex (k + 1) (L.K + 1) (fun x => |sqm L q B (k + 1) x - #B * b (k + 1)|) H) :
    |L.δ * ∑ k ∈ range (L.K + 1), d k| ≤ #B * (8 * L.β * κ) := by
  have κ0 := h.κ0
  --> κ0 : 0 < κ
  have δ0 := L.pos
  --> δ0 : 0 < L.δ
  have a : ∑ k ∈ range L.K, (L.W.cas q).ex (k + 1) (L.K + 1) (gap L q B k) H ≤ #B := by
    grw [sum_congr rfl fun k hk => ex_gap (mem_range.1 hk), sum_range_sub',
      ← sum_nonneg fun i _ => (L.W.path_nu H q {i}).nonneg L.K, sum_le_card_nsmul _ _ _ fun i _ => L.W.nu_le H q {i}]
    --> ⊢ #B • 1 - 0 ≤ ↑(#B)
    simp
  grw [abs_mul, abs_of_pos δ0, abs_sum_le_sum_abs, sum_range_succ', h0,
    sum_le_sum fun k hk => (hd k (mem_range.1 hk)).trans (add_le_add le_rfl (h.disorder (mem_range.1 hk).le))]
  --> ⊢ L.δ * (∑ i ∈ range L.K, (2 * κ * ↑(#B) + (L.W.cas q).ex (i + 1) (L.K + 1) (gap L q B i) H / κ + (κ * ↑(#B) + (L.W.cas q).ex (i + 1) (L.K + 1) (gap L q B i) H + ↑(#B) * (b i - b (i + 1)))) + (↑(#B) + ↑(#B))) ≤ ↑(#B) * (8 * L.β * κ)
  simp only [sum_add_distrib, sum_const, ← sum_div, ← mul_sum _ (fun k => b k - _), sum_range_sub', card_range, nsmul_eq_mul]
  --> ⊢ L.δ * (↑L.K * (2 * κ * ↑(#B)) + (∑ i ∈ range L.K, …) / κ + (↑L.K * (κ * ↑(#B)) + ∑ i ∈ range L.K, … + ↑(#B) * (b 0 - b L.K)) + (↑(#B) + ↑(#B))) ≤ ↑(#B) * (8 * L.β * κ)
  grw [a, h.b1, ← h.path.nonneg L.K]
  --> ⊢ L.δ * (↑L.K * (2 * κ * ↑(#B)) + ↑(#B) / κ + (↑L.K * (κ * ↑(#B)) + ↑(#B) + ↑(#B) * (1 - 0)) + (↑(#B) + ↑(#B))) ≤ ↑(#B) * (8 * L.β * κ)
  have u : L.δ / κ ≤ κ := (div_le_iff₀ κ0).2 (by linarith [h.δ1])
  have v : L.δ ≤ κ := by nlinarith only [h.δ1, h.κ1, κ0]
  have w : L.δ * L.K ≤ L.β := by rw [Lev.β]; /-> ⊢ L.δ * ↑L.K ≤ L.δ * (↑L.K + 2) -/ linarith
  linear_combination (#B : ℝ) * (u + 4 * v + 3 * κ * w + 5 * κ * h.β1)

theorem conc : Conc L (8 * L.β * κ) H q B b := by
  have κ0 := h.κ0
  --> κ0 : 0 < κ
  have δ0 := L.pos
  --> δ0 : 0 < L.δ
  have x0 := h.η0.trans_le h.η1
  --> x0 : 0 < x₀
  have s (e : I → Finset I) : |∑ j ∈ B, L.W.nu H q (e j) 0| ≤ #B := by
    grw [abs_sum_le_sum_abs, sum_le_card_nsmul _ _ _ fun j _ => L.W.abs_nu H q (e j) 0]; /-> ⊢ #B • 1 ≤ ↑(#B) -/ simp
  refine ⟨fun p hp => ?_, fun i hi => ?_⟩
  --> p : ℕ → ℝ;  hp : ∀ (k : ℕ), |p k| ≤ 1
  --> ⊢ |∑ j ∈ B, (L.dot (L.W.nu H q {j})) p - ↑(#B) * (L.dot b) p| ≤ ↑(#B) * (8 * L.β * κ)
  · refine le_of_eq_of_le (congrArg _ ?_)
      (h.total (d := fun k => (∑ j ∈ B, L.W.nu H q {j} k - #B * b k) * p k) ?_ fun k hk => ?_)
    --> ⊢ … = L.δ * ∑ k ∈ range (L.K + 1), (∑ j ∈ B, L.W.nu H q {j} k - ↑(#B) * b k) * p k
    · simpa using L.dot_eq (∑ j ∈ B, L.W.nu H q {j} - (#B : ℝ) • b) p
    --> ⊢ |(∑ j ∈ B, L.W.nu H q {j} 0 - ↑(#B) * b 0) * p 0| ≤ ↑(#B) + ↑(#B)
    · grw [abs_mul, hp, abs_sub, s, abs_mul, h.path.abs_le h.b1]; /-> ⊢ (↑(#B) + |↑(#B)| * 1) * 1 ≤ ↑(#B) + ↑(#B) -/ simp
    --> k : ℕ;  hk : k < L.K
    --> ⊢ |(∑ j ∈ B, L.W.nu H q {j} (k + 1) - ↑(#B) * b (k + 1)) * p (k + 1)| ≤ 2 * κ * ↑(#B) + (L.W.cas q).ex (k + 1) (L.K + 1) (gap L q B k) H / κ + (L.W.cas q).ex (k + 1) (L.K + 1) (fun x => |sqm L q B (k + 1) x - ↑(#B) * b (k + 1)|) H
    have A := (L.W.cas q).ker (k + 1) (L.K + 1)
    --> A : IsKer ((L.W.cas q).ex (k + 1) (L.K + 1))
    grw [abs_mul, hp, ← A.nonneg gap_nonneg H, ← A.abs_le (fun _ => le_rfl) H]
    --> ⊢ |∑ j ∈ B, L.W.nu H q {j} (k + 1) - ↑(#B) * b (k + 1)| * 1 ≤ 2 * κ * ↑(#B) + 0 / κ + |(L.W.cas q).ex (k + 1) (L.K + 1) (fun x => …) H|
    lin A
    --> ⊢ … ≤ 2 * κ * ↑(#B) + 0 / κ + |(L.W.cas q).ex (k + 1) (L.K + 1) (sqm L q B (k + 1)) H - ↑(#B) * b (k + 1)|
    rw [ex_sqm hk, mul_one]
    --> ⊢ … ≤ 2 * κ * ↑(#B) + 0 / κ + |∑ i ∈ B, L.W.nu H q {i} k.succ - ↑(#B) * b (k + 1)|
    exact le_add_of_nonneg_left (by positivity)
  --> i : I;  hi : i ∉ B
  --> ⊢ |∑ j ∈ B, (L.dot (L.W.nu H q {i, j})) (ind L.K) - ↑(#B) * (L.dot (L.W.nu H q {i})) b| ≤ ↑(#B) * (8 * L.β * κ)
  refine le_of_eq_of_le (congrArg _ ?_)
    (h.total (d := fun k => ∑ j ∈ B, L.W.nu H q {i, j} k - #B * (L.W.nu H q {i} k * b k)) ?_ fun k hk => ?_)
  --> ⊢ … = L.δ * ∑ k ∈ range (L.K + 1), (∑ j ∈ B, L.W.nu H q {i, j} k - ↑(#B) * (L.W.nu H q {i} k * b k))
  · simp only [L.dot_ind le_rfl, L.dot_eq _ b, sum_sub_distrib, ← mul_sum, sum_comm (s := B)]; /-> ⊢ L.δ * ∑ y ∈ range (L.K + 1), ∑ x ∈ B, L.W.nu H q {i, x} y - ↑(#B) * (L.δ * ∑ k ∈ range (L.K + 1), L.W.nu H q {i} k * b k) = L.δ * (∑ x ∈ range (L.K + 1), ∑ j ∈ B, L.W.nu H q {i, j} x - ↑(#B) * ∑ k ∈ range (L.K + 1), L.W.nu H q {i} k * b k) -/ ring
  --> ⊢ |∑ j ∈ B, L.W.nu H q {i, j} 0 - ↑(#B) * (L.W.nu H q {i} 0 * b 0)| ≤ ↑(#B) + ↑(#B)
  · grw [abs_sub, s, abs_mul, abs_mul, h.path.abs_le h.b1, L.W.abs_nu]; /-> ⊢ ↑(#B) + |↑(#B)| * (1 * 1) ≤ ↑(#B) + ↑(#B) -/ simp
  --> k : ℕ;  hk : k < L.K
  --> ⊢ |∑ j ∈ B, L.W.nu H q {i, j} (k + 1) - ↑(#B) * (L.W.nu H q {i} (k + 1) * b (k + 1))| ≤ 2 * κ * ↑(#B) + (L.W.cas q).ex (k + 1) (L.K + 1) (gap L q B k) H / κ + (L.W.cas q).ex (k + 1) (L.K + 1) (fun x => |sqm L q B (k + 1) x - ↑(#B) * b (k + 1)|) H
  have A := (L.W.cas q).ker (k + 1) (L.K + 1)
  --> A : IsKer ((L.W.cas q).ex (k + 1) (L.K + 1))
  have big : 1 / x₀ / L.δ / L.δ ≤ κ ^ 2 * #B := by
    have := (div_le_iff₀ x0).1 h.η2
    --> this : L.β * η ≤ L.δ * κ / 32 * x₀
    grw [← h.β1, h.δ1.trans (pow_le_one₀ κ0.le h.κ1)] at this
    swap; /-> ⊢ 0 ≤ η -/ exact h.η0.le
    --> this : 1 * η ≤ 1 * κ / 32 * x₀
    simp only [div_le_iff₀ δ0, div_le_iff₀ x0]
    --> ⊢ 1 ≤ κ ^ 2 * ↑(#B) * L.δ * L.δ * x₀
    linear_combination 32 * (h.big + L.δ ^ 2 * κ * #B * this)
  have := A.abs_le (f := fun x => ∑ j ∈ B, D (bas {i, j}) ((L.W.cas q).fn (k + 1)) x ^ 2 -
      #B * (D (bas {i}) ((L.W.cas q).fn (k + 1)) x ^ 2 * b (k + 1)))
    (g := fun x => 2 * κ * #B + gap L q B k x / κ + |sqm L q B (k + 1) x - #B * b (k + 1)|) (fun x => ?_) H
  --> this : |(L.W.cas q).ex (k + 1) (L.K + 1) (fun x => ∑ j ∈ B, D (bas {i, j}) ((L.W.cas q).fn (k + 1)) x ^ 2 - ↑(#B) * (D (bas {i}) ((L.W.cas q).fn (k + 1)) x ^ 2 * b (k + 1))) H| ≤ (L.W.cas q).ex (k + 1) (L.K + 1) (fun x => 2 * κ * ↑(#B) + gap L q B k x / κ + |sqm L q B (k + 1) x - ↑(#B) * b (k + 1)|) H
  · lin A at this
    --> this : |∑ i_1 ∈ B, (L.W.cas q).ex (k + 1) (L.K + 1) (fun x => D (bas {i, i_1}) ((L.W.cas q).fn (k + 1)) x ^ 2) H - ↑(#B) * ((L.W.cas q).ex (k + 1) (L.K + 1) (fun x => …) H * b (k + 1))| ≤ 2 * κ * ↑(#B) + (L.W.cas q).ex (k + 1) (L.K + 1) (gap L q B k) H / κ + (L.W.cas q).ex (k + 1) (L.K + 1) (fun x => …) H
    simpa only [Cas.nu_eq _ (Nat.add_one_le_of_lt hk), Top.nu] using this
  --> x : Finset I → ℝ
  --> ⊢ |∑ j ∈ B, D (bas {i, j}) ((L.W.cas q).fn (k + 1)) x ^ 2 - ↑(#B) * (D (bas {i}) ((L.W.cas q).fn (k + 1)) x ^ 2 * b (k + 1))| ≤ 2 * κ * ↑(#B) + gap L q B k x / κ + …
  have th := h.rich.thermal x0 hk.le hi x
  --> th : ∑ j ∈ B, (D (bas {i, j}) ((L.W.cas q).fn (k + 1)) x - D (bas {j}) ((L.W.cas q).fn (k + 1)) x * D (bas {i}) ((L.W.cas q).fn (k + 1)) x) ^ 2 ≤ gap L q B k x + 1 / x₀ / L.δ / L.δ
  have d1 (e) := (L.W.reg q (k + 1) e).d1 x
  --> d1 : ∀ (e : Finset I), |D (bas e) ((L.W.cas q).fn (k + 1)) x| ≤ 1
  rw [sqm]
  --> ⊢ … ≤ 2 * κ * ↑(#B) + gap L q B k x / κ + |∑ i ∈ B, D (bas {i}) ((L.W.cas q).fn (k + 1)) x ^ 2 - ↑(#B) * b (k + 1)|
  generalize (L.W.cas q).fn (k + 1) = f at *
  --> f : (Finset I → ℝ) → ℝ
  --> th : ∑ j ∈ B, (D (bas {i, j}) f x - D (bas {j}) f x * D (bas {i}) f x) ^ 2 ≤ gap L q B k x + 1 / x₀ / L.δ / L.δ
  --> d1 : ∀ (e : Finset I), |D (bas e) f x| ≤ 1
  --> ⊢ |∑ j ∈ B, D (bas {i, j}) f x ^ 2 - ↑(#B) * (D (bas {i}) f x ^ 2 * b (k + 1))| ≤ 2 * κ * ↑(#B) + gap L q B k x / κ + |∑ i ∈ B, D (bas {i}) f x ^ 2 - ↑(#B) * b (k + 1)|
  have pt {u v : ℝ} (hu : |u| ≤ 1) (hv : |v| ≤ 1) : |u ^ 2 - v ^ 2| ≤ (κ ^ 2 + (u - v) ^ 2) / κ := by
    grw [sq_sub_sq, abs_mul, abs_add_le, hu, hv, le_div_iff₀ κ0, ← sq_abs (u - v)]
    --> ⊢ (1 + 1) * |u - v| * κ ≤ κ ^ 2 + |u - v| ^ 2
    linear_combination sq_nonneg (|u - v| - κ)
  refine (abs_sub_le _ (∑ j ∈ B, (D (bas {j}) f x * D (bas {i}) f x) ^ 2) _).trans (add_le_add ?_ ?_)
  --> ⊢ |∑ j ∈ B, D (bas {i, j}) f x ^ 2 - ∑ j ∈ B, (D (bas {j}) f x * D (bas {i}) f x) ^ 2| ≤ 2 * κ * ↑(#B) + gap L q B k x / κ
  · grw [← sum_sub_distrib, abs_sum_le_sum_abs, sum_le_sum fun j _ => pt (d1 {i, j}) (by grw [abs_mul, d1, d1, one_mul]),
      ← sum_div, sum_add_distrib, th, big, sum_const, nsmul_eq_mul]
    --> ⊢ (↑(#B) * κ ^ 2 + (gap L q B k x + κ ^ 2 * ↑(#B))) / κ ≤ 2 * κ * ↑(#B) + gap L q B k x / κ
    exact le_of_eq (by field)
  --> ⊢ |∑ j ∈ B, (D (bas {j}) f x * D (bas {i}) f x) ^ 2 - …| ≤ …
  · simp only [mul_pow, ← sum_mul]
    --> ⊢ |(∑ i ∈ B, D (bas {i}) f x ^ 2) * D (bas {i}) f x ^ 2 - …| ≤ …
    grw [mul_comm _ (b _), ← mul_assoc, ← sub_mul, abs_mul, abs_pow, d1]; /-> ⊢ … * 1 ^ 2 ≤ |∑ i ∈ B, D (bas {i}) f x ^ 2 - ↑(#B) * b (k + 1)| -/ simp

end Good

def avg (L : Lev) (H : Finset I → ℝ) (q : Finset I → ℕ → ℝ) (B : Finset I) : ℕ → ℝ :=
  (#B : ℝ)⁻¹ • ∑ i ∈ B, L.W.nu H q {i}

theorem path_avg : L.Path (avg L H q B) := .smul (.sum fun _ _ => L.W.path_nu ..) (by positivity)

theorem avg_le : avg L H q B 0 ≤ 1 := by
  refine inv_mul_le_one_of_le₀ ?_ (by positivity)
  --> ⊢ (∑ i ∈ B, L.W.nu H q {i}) 0 ≤ ↑(#B)
  simpa using sum_le_card_nsmul B _ _ fun i _ => L.W.nu_le H q {i}

theorem dot_avg (p) : ∑ i ∈ B, L.dot (L.W.nu H q {i}) p = #B * L.dot (avg L H q B) p := by
  by_cases h : B = ∅ <;> simp [avg, h]

/-- Small second differences give concentration in all nearby systems. -/
theorem conc_of_flat (h : Par L κ x₀ η) (hq : Rich L x₀ B q) (hq' : Rich L x₀ B q')
    (big : 32 ≤ L.δ ^ 2 * κ * η * #B) (hR : R ≤ L.δ * κ / 32 * η * #B)
    (hH : ∀ r, |L.W.F H' r - L.W.F H r| ≤ R / 2) (hs : L.W.Small R (q' - q))
    (flat : ∀ j ≤ L.K, L.W.F H (q + η • fld B (ind j)) + L.W.F H (q + (-η) • fld B (ind j)) - 2 * L.W.F H q ≤
      L.δ * κ / 32 * η * #B) : Conc L (8 * L.β * κ) H' q' B (avg L H q B) := by
  refine Good.conc ⟨h, hq', big, path_avg, avg_le, fun j hj t ht => ?_⟩
  --> j : ℕ;  hj : j ≤ L.K;  t : ℝ;  ht : |t| = η
  --> ⊢ L.W.F H' (q' + t • (fld B) (ind j)) - L.W.F H' q' ≤ ↑(#B) * (L.δ * κ / 8 * η - t / 2 * (L.dot (avg L H q B)) (ind j))
  have l := ht.trans_le h.η1
  --> l : |t| ≤ x₀
  have η0 := h.η0
  --> η0 : 0 < η
  have a := hq.tangent (η0.trans_le h.η1) hj ((abs_neg t).trans_le l) H
  --> a : L.W.F H q - -t / 2 * ∑ i ∈ B, (L.dot (L.W.nu H q {i})) (ind j) - L.β / 2 * (↑(#B) * ((-t) ^ 2 / x₀)) ≤ L.W.F H (q + -t • (fld B) (ind j))
  rw [neg_sq, ← sq_abs, ht, dot_avg] at a
  --> a : L.W.F H q - -t / 2 * (↑(#B) * (L.dot (avg L H q B)) (ind j)) - L.β / 2 * (↑(#B) * (η ^ 2 / x₀)) ≤ L.W.F H (q + -t • (fld B) (ind j))
  have f : L.W.F H (q + t • fld B (ind j)) + L.W.F H (q + (-t) • fld B (ind j)) - 2 * L.W.F H q ≤
      L.δ * κ / 32 * η * #B := by
    rcases eq_or_eq_neg_of_abs_eq ht with rfl | rfl
    --> h : Par L κ x₀ t;  big : 32 ≤ L.δ ^ 2 * κ * t * ↑(#B);  hR : R ≤ L.δ * κ / 32 * t * ↑(#B)
    --> flat : ∀ j ≤ L.K, L.W.F H (q + t • (fld B) (ind j)) + L.W.F H (q + -t • (fld B) (ind j)) - 2 * L.W.F H q ≤ L.δ * κ / 32 * t * ↑(#B)
    --> ht : |t| = t;  η0 : 0 < t
    --> a : … - L.β / 2 * (↑(#B) * (t ^ 2 / x₀)) ≤ L.W.F H (q + -t • (fld B) (ind j))
    --> ⊢ … ≤ L.δ * κ / 32 * t * ↑(#B)
    exacts [flat j hj, by rw [neg_neg, add_comm]; exact flat j hj]
  have u := Top.Small.lip (W := L.W) (R := R) (by rwa [add_sub_add_right_eq_sub]) (hq.move hj l) (hq'.move hj l) H
  --> u : |L.W.F H (q' + t • (fld B) (ind j)) - L.W.F H (q + t • (fld B) (ind j))| ≤ R / 2
  linear_combination a + f + (abs_le.1 u).2 + (abs_le.1 (hs.lip hq.1 hq'.1 H)).1 + (abs_le.1 (hH q')).1 +
    (abs_le.1 (hH (q' + t • fld B (ind j)))).2 + 2 * hR + η * #B / 2 * h.η2 + η * #B / 64 * (mul_pos L.pos h.κ0).le

end SG

end
end

section -- B.Spin

/-! Bipartite systems, and spins that are not coupled to the rest. -/
noncomputable section
namespace SG
open Real Finset

variable {L : Lev} {I : Type} [Fintype I] [DecidableEq I] {q q' r : Finset I → ℕ → ℝ} {H H' : Finset I → ℝ}
  {A B X : Finset I} {i : I} {a b p : ℕ → ℝ} {ε R : ℝ}

def cpl (L : Lev) (A B : Finset I) : Finset I → ℕ → ℝ := ∑ i ∈ A, ∑ j ∈ B, Pi.single {i, j} (ind L.K)
def mag (A : Finset I) : Finset I → ℝ := ∑ i ∈ A, (1 / 4 : ℝ) • bas {i}

theorem cpl_comm (A B : Finset I) : cpl L A B = cpl L B A := by rw [cpl, sum_comm]; /-> ⊢ ∑ y ∈ B, ∑ x ∈ A, Pi.single {x, y} (ind L.K) = cpl L B A -/ simp only [cpl, pair_comm]
theorem sys_cpl (A B : Finset I) : L.Sys (cpl L A B) := .sum fun _ _ => .sum fun _ _ => (L.path_ind le_rfl).single _
theorem small_cpl (A B : Finset I) : L.W.Small (#A * (#B * (L.β * 1))) (cpl L A B) :=
  .sum _ fun _ => .sum _ fun _ => L.W.small_single _ (abs_ind _)
theorem small_fld (A : Finset I) (h : ∀ k, |p k| ≤ R) : L.W.Small (#A * (L.β * R)) (fld A p) :=
  fld_eq A p ▸ .sum _ fun _ => L.W.small_single _ h

theorem lip_mag (H : Finset I → ℝ) (A : Finset I) (q) : |L.W.F (H + mag A) q - L.W.F H q| ≤ #A / 4 := by
  induction A using Finset.induction with
  --> ⊢ |L.W.F (H + mag ∅) q - L.W.F H q| ≤ ↑(#∅) / 4
  | empty => simp [mag]
  | insert i A h ih =>
    --> i : I;  h : i ∉ A;  ih : |L.W.F (H + mag A) q - L.W.F H q| ≤ ↑(#A) / 4
    --> ⊢ |L.W.F (H + mag (insert i A)) q - L.W.F H q| ≤ ↑(#(insert i A)) / 4
    rw [mag, sum_insert h, ← mag, add_comm _ (mag A), ← add_assoc, card_insert_of_notMem h]
    --> ⊢ |L.W.F (H + mag A + (1 / 4) • bas {i}) q - L.W.F H q| ≤ ↑(#A + 1) / 4
    grw [abs_sub_le _ (L.W.F (H + mag A) q), ih, L.W.lip_H]
    --> ⊢ |1 / 4| + ↑(#A) / 4 ≤ ↑(#A + 1) / 4
    norm_num; /-> ⊢ 1 / 4 + ↑(#A) / 4 ≤ (↑(#A) + 1) / 4 -/ linarith

def Off {M : Type} [Zero M] (i : I) (x : Finset I → M) : Prop := ∀ e, i ∈ e → x e = 0

theorem Off.add {M : Type} [AddMonoid M] {x y : Finset I → M} (h : Off i x) (k : Off i y) : Off i (x + y) :=
  fun e l => by simp [h e l, k e l]
theorem Off.smul (h : Off i q) (c : ℝ) : Off i (c • q) := fun e l => by simp [h e l]
theorem off_mag (h : i ∉ A) : Off i (mag A) := fun e l => by
  --> ⊢ mag A e = 0
  rw [mag, Finset.sum_apply]
  --> ⊢ ∑ c ∈ A, ((1 / 4) • bas {c}) e = 0
  exact sum_eq_zero fun j hj => by simp [bas, show e ≠ {j} by rintro rfl; /-> j : I;  hj : j ∈ A;  l : i ∈ {j}  ⊢ False -/ simp_all]
theorem off_fld (h : i ∉ A) (p) : Off i (fld A p) := fun e l => by
  --> ⊢ (fld A) p e = 0
  rw [fld_eq, Finset.sum_apply]
  --> ⊢ ∑ c ∈ A, Pi.single {c} p e = 0
  exact sum_eq_zero fun j hj => by simp [show e ≠ {j} by rintro rfl; simp_all]
theorem off_cpl (h : i ∉ A) (k : i ∉ B) : Off i (cpl L A B) := fun e l => by
  --> ⊢ cpl L A B e = 0
  simp only [cpl, Finset.sum_apply]
  --> ⊢ ∑ x ∈ A, ∑ c ∈ B, Pi.single {x, c} (ind L.K) e = 0
  exact sum_eq_zero fun j hj => sum_eq_zero fun j' hj' => by simp [show e ≠ {j, j'} by rintro rfl; /-> j : I;  hj : j ∈ A;  j' : I;  hj' : j' ∈ B;  l : i ∈ {j, j'}  ⊢ False -/ aesop]

theorem W_f (x : Finset I → ℝ) : L.W.f x = lse L.β (fun σ : I → Bool => energy fun e => ∏ i ∈ e, sg (σ i)) x := rfl

theorem top_decouple (hH : Off i H) (t : ℝ) : L.W.f (H + t • bas {i}) = lc L.β t + (L.W.f H - lc L.β 0) := by
  have hb := L.β_pos
  --> hb : 0 < L.β
  refine mul_left_cancel₀ hb.ne' (exp_injective ?_)
  --> ⊢ rexp (L.β * L.W.f (H + t • bas {i})) = rexp (L.β * (lc L.β t + (L.W.f H - lc L.β 0)))
  simp only [mul_add, mul_sub, exp_add, exp_sub, exp_lc hb, W_f, exp_lse hb, map_add, map_smul, energy_bas,
    prod_singleton, smul_eq_mul, mul_zero, exp_zero]
  --> ⊢ ∑ x, rexp (L.β * (energy fun e => ∏ i ∈ e, sg (x i)) H) * rexp (L.β * (t * sg (x i))) = (rexp (L.β * t) + rexp (-L.β * t)) * ((∑ σ, rexp (L.β * (energy fun e => ∏ i ∈ e, sg (σ i)) H)) / (1 + 1))
  have e (σ : I → Bool) (c) : energy (fun e => ∏ j ∈ e, sg (Function.update σ i c j)) H =
      energy (fun e => ∏ j ∈ e, sg (σ j)) H := by
    simp only [energy_apply]
    --> ⊢ ∑ e, (∏ j ∈ e, sg (Function.update σ i c j)) * H e = ∑ e, (∏ j ∈ e, sg (σ j)) * H e
    refine sum_congr rfl fun e _ => ?_
    --> e : Finset I;  x✝ : e ∈ univ
    --> ⊢ (∏ j ∈ e, sg (Function.update σ i c j)) * H e = (∏ j ∈ e, sg (σ j)) * H e
    by_cases h : i ∈ e
    --> h : i ∈ e
    · simp [hH e h]
    --> h : i ∉ e
    · rw [prod_congr rfl fun j hj => by rw [Function.update_of_ne (ne_of_mem_of_not_mem hj h)]]
  have v : Function.Involutive fun σ : I → Bool => Function.update σ i (!σ i) := fun σ => by simp
  rw [mul_div, eq_div_iff (by norm_num), mul_add, mul_one]
  --> ⊢ … + ∑ x, rexp (L.β * (energy fun e => ∏ i ∈ e, sg (x i)) H) * rexp (L.β * (t * sg (x i))) = (rexp (L.β * t) + rexp (-L.β * t)) * ∑ σ, …
  nth_rw 1 [← v.bijective.sum_comp]
  --> ⊢ ∑ i_1, rexp (L.β * (energy fun e => ∏ i_2 ∈ e, sg (Function.update i_1 i (!i_1 i) i_2)) H) * rexp (L.β * (t * sg (Function.update i_1 i (!i_1 i) i))) + … = …
  rw [← sum_add_distrib, mul_sum]
  --> ⊢ ∑ x, (rexp (L.β * (energy fun e => ∏ i_1 ∈ e, sg (Function.update x i (!x i) i_1)) H) * rexp (L.β * (t * sg (Function.update x i (!x i) i))) + …) = ∑ i, (rexp (L.β * t) + rexp (-L.β * t)) * rexp (L.β * (energy fun e => ∏ i_1 ∈ e, sg (i i_1)) H)
  refine sum_congr rfl fun σ _ => ?_
  --> σ : I → Bool;  x✝ : σ ∈ univ
  --> ⊢ rexp (L.β * (energy fun e => ∏ i_1 ∈ e, sg (Function.update σ i (!σ i) i_1)) H) * rexp (L.β * (t * sg (Function.update σ i (!σ i) i))) + rexp (L.β * (energy fun e => ∏ i ∈ e, sg (σ i)) H) * rexp (L.β * (t * sg (σ i))) = (rexp (L.β * t) + rexp (-L.β * t)) * rexp (L.β * (energy fun e => ∏ i ∈ e, sg (σ i)) H)
  rw [e, Function.update_self]
  --> ⊢ rexp (L.β * (energy fun e => ∏ j ∈ e, sg (σ j)) H) * rexp (L.β * (t * sg !σ i)) + … = …
  cases σ i <;> simp only [show sg true = 1 from rfl, show sg false = -1 from rfl, Bool.not] <;> ring_nf

theorem decouple (hH : Off i H) (hq : Off i q) (sq : L.Sys q) (hp : L.Path p) (t : ℝ) :
    L.W.F (H + t • bas {i}) (q + Pi.single {i} p) = L.W.F H q + (L.phi t p - lc L.β 0) := by
  suffices ∀ k, (L.W.cas (q + Pi.single {i} p)).fn k (H + t • bas {i}) =
      (L.cas p).fn k t + ((L.W.cas q).fn k H - lc L.β 0) by
    --> this : ∀ (k : ℕ), (L.W.cas (q + Pi.single {i} p)).fn k (H + t • bas {i}) = (L.cas p).fn k t + ((L.W.cas q).fn k H - lc L.β 0)
    simp [Top.F, this, Lev.phi, sum_add_distrib, Pi.single_apply, ite_apply]; /-> ⊢ (L.cas p).fn (L.K + 1) t + ((L.W.cas q).fn (L.K + 1) H - lc L.β 0) - L.β / 2 * (∑ x, q x 0 + p 0) = (L.W.cas q).fn (L.K + 1) H - L.β / 2 * ∑ x, q x 0 + ((L.cas p).fn (L.K + 1) t - L.β / 2 * p 0 - lc L.β 0) -/ ring
  intro k
  --> k : ℕ
  induction k generalizing H t with
  --> ⊢ (L.W.cas (q + Pi.single {i} p)).fn 0 (H + t • bas {i}) = (L.cas p).fn 0 t + ((L.W.cas q).fn 0 H - lc L.β 0)
  | zero => exact top_decouple hH t
  | succ k ih =>
    --> ih : ∀ {H : Finset I → ℝ}, Off i H → ∀ (t : ℝ), (L.W.cas (q + Pi.single {i} p)).fn k (H + t • bas {i}) = (L.cas p).fn k t + ((L.W.cas q).fn k H - lc L.β 0)
    --> ⊢ (L.W.cas (q + Pi.single {i} p)).fn (k + 1) (H + t • bas {i}) = (L.cas p).fn (k + 1) t + ((L.W.cas q).fn (k + 1) H - lc L.β 0)
    have m := L.m_ne k
    --> m : L.m k ≠ 0
    have e : var (q + Pi.single {i} p) k = Pi.single {i} (p k - p (k + 1)) + var q k := by
      ext e; rw [var_add, add_comm]; /-> e : Finset I  ⊢ var (Pi.single {i} p) k e + var q k e = (Pi.single {i} (p k - p (k + 1)) + var q k) e -/ by_cases h : e = {i} <;> simp [var, h]
    rw [Cas.fn, Top.cas_N, e, (gs_add (Pi.single_nonneg.2 (hp.inc k)) (sq.nonneg k)).tt m (by fp),
      T_single _ _ _ _ (by fp), Cas.fn, ← congrFun (T_add_const _ m (by fp) _), L.cas_N]
    --> ⊢ T (g1 (p k - p (k + 1))) (L.m k) (fun t => T (gs (var q k)) (L.m k) ((L.W.cas (q + Pi.single {i} p)).fn k) (H + t • bas {i})) t = T (g1 (p k - p (k + 1))) (L.m k) (fun x => (L.cas p).fn k x + …) t
    refine congrArg (T _ _ · t) (funext fun t => ?_)
    --> ⊢ … = (L.cas p).fn k t + …
    rw [add_sub_left_comm, Cas.fn, ← congrFun (T_add_const _ m (by fp) _), Top.cas_N, T, T, P, P]
    --> ⊢ log (∫ (z : Finset I → ℝ), rexp (L.m k * (L.W.cas (q + Pi.single {i} p)).fn k ((gs (var q k)).go (H + t • bas {i}) z)) ∂(gs (var q k)).μ) / L.m k = log (∫ (z : Finset I → ℝ), rexp (L.m k * ((L.W.cas q).fn k ((gs (var q k)).go H z) + ((L.cas p).fn k t - lc L.β 0))) ∂(gs (var q k)).μ) / L.m k
    congr 3; ext z
    --> z : Finset I → ℝ
    --> ⊢ rexp (L.m k * (L.W.cas (q + Pi.single {i} p)).fn k ((gs (var q k)).go (H + t • bas {i}) z)) = rexp (L.m k * ((L.W.cas q).fn k ((gs (var q k)).go H z) + ((L.cas p).fn k t - lc L.β 0)))
    rw [add_sub_left_comm, ← ih fun e h => by simp [gs_go, var, hH e h, hq e h], Noise.go, Noise.go, add_right_comm]

theorem decouple_all (hH : ∀ i ∈ A, Off i H) (hq : ∀ i ∈ A, Off i q) (sq : L.Sys q) (hp : L.Path p) :
    L.W.F (H + mag A) (q + fld A p) = L.W.F H q + #A * (L.phi (1 / 4) p - lc L.β 0) := by
  induction A using Finset.induction with
  --> hH : ∀ i ∈ ∅, Off i H;  hq : ∀ i ∈ ∅, Off i q
  --> ⊢ L.W.F (H + mag ∅) (q + (fld ∅) p) = L.W.F H q + ↑(#∅) * (L.phi (1 / 4) p - lc L.β 0)
  | empty => simp [mag, fld]
  | insert i A h ih =>
    --> i : I;  h : i ∉ A
    --> ih : (∀ i ∈ A, Off i H) → (∀ i ∈ A, Off i q) → L.W.F (H + mag A) (q + (fld A) p) = L.W.F H q + ↑(#A) * (L.phi (1 / 4) p - lc L.β 0)
    --> hH : ∀ i_1 ∈ insert i A, Off i_1 H;  hq : ∀ i_1 ∈ insert i A, Off i_1 q
    --> ⊢ L.W.F (H + mag (insert i A)) (q + (fld (insert i A)) p) = L.W.F H q + ↑(#(insert i A)) * (L.phi (1 / 4) p - lc L.β 0)
    rw [forall_mem_insert] at hH hq
    --> hH : Off i H ∧ ∀ x ∈ A, Off x H;  hq : Off i q ∧ ∀ x ∈ A, Off x q
    rw [mag, fld_eq, sum_insert h, sum_insert h, ← mag, ← fld_eq, add_comm _ (mag A), add_comm _ (fld A p),
      ← add_assoc, ← add_assoc, decouple (hH.1.add (off_mag h)) (hq.1.add (off_fld h p)) (sq.add (hp.fld A)) hp,
      ih hH.2 hq.2, card_insert_of_notMem h]
    --> ⊢ L.W.F H q + ↑(#A) * (L.phi (1 / 4) p - lc L.β 0) + (L.phi (1 / 4) p - lc L.β 0) = L.W.F H q + ↑(#A + 1) * (L.phi (1 / 4) p - lc L.β 0)
    push_cast; /-> ⊢ … = L.W.F H q + (↑(#A) + 1) * (L.phi (1 / 4) p - lc L.β 0) -/ ring

theorem F_last (x H : Finset I → ℝ) : L.W.F H (bump L.K x) = T (gs x) L.δ L.W.f H - L.β / 2 * ∑ e, x e := by
  have z (k) : var (0 : Finset I → ℕ → ℝ) k = 0 := by ext; /-> x✝ : Finset I  ⊢ var 0 k x✝ = 0 x✝ -/ simp [var]
  have v (k) := var_bump 0 L.K k x
  --> v : ∀ (k : ℕ), var (0 + bump L.K x) k = if k = L.K then var 0 k + x else var 0 k
  simp only [zero_add, z] at v
  --> v : ∀ (k : ℕ), var (bump L.K x) k = if k = L.K then x else 0
  have (k : ℕ) (h : k ≤ L.K) : (L.W.cas (bump L.K x)).fn k = L.W.f := by
    induction k with
    --> h : 0 ≤ L.K  ⊢ (L.W.cas (bump L.K x)).fn 0 = L.W.f
    | zero => rfl
    --> ih : k ≤ L.K → (L.W.cas (bump L.K x)).fn k = L.W.f;  h : k + 1 ≤ L.K
    --> ⊢ (L.W.cas (bump L.K x)).fn (k + 1) = L.W.f
    | succ k ih => rw [Cas.fn, ih (by omega), Top.cas_N, v, if_neg (by omega), T_zero (L.m_ne k)]
  simp [Top.F, Cas.fn, this, Top.cas_N, v, L.m_last, bump, ind]

theorem le_top (σ : I → Bool) (H) : energy (fun e => ∏ i ∈ e, sg (σ i)) H ≤ L.W.f H :=
  le_lse L.β_pos (fun σ : I → Bool => energy fun e : Finset I => ∏ i ∈ e, sg (σ i)) σ H

theorem top_le {M : ℝ} (h : ∀ σ : I → Bool, energy (fun e => ∏ i ∈ e, sg (σ i)) H ≤ M) :
    L.W.f H ≤ M + Fintype.card I / L.β := by
  have := L.β_pos
  --> this : 0 < L.β
  grw [W_f, lse_le L.β_pos _ h]
  --> ⊢ M + log ↑(Fintype.card (I → Bool)) / L.β ≤ M + ↑(Fintype.card I) / L.β
  gcongr
  --> ⊢ log ↑(Fintype.card (I → Bool)) ≤ ↑(Fintype.card I)
  simpa using mul_le_of_le_one_right (Fintype.card I).cast_nonneg (by linarith [log_le_sub_one_of_pos two_pos] : log 2 ≤ 1)

theorem F_zero : 0 ≤ L.W.F (0 : Finset I → ℝ) 0 ∧ L.W.F (0 : Finset I → ℝ) 0 ≤ Fintype.card I / L.β := by
  have := F_last (L := L) (I := I) 0 0
  --> this : L.W.F 0 (bump L.K 0) = T (gs 0) L.δ L.W.f 0 - L.β / 2 * ∑ e, 0 e
  rw [show bump L.K (0 : Finset I → ℝ) = 0 by ext; simp [bump]] at this
  --> this : L.W.F 0 0 = T (gs 0) L.δ L.W.f 0 - L.β / 2 * ∑ e, 0 e
  simp only [this, T_zero L.pos.ne', Pi.zero_apply, sum_const_zero, mul_zero, sub_zero]
  --> ⊢ 0 ≤ L.W.f 0 ∧ L.W.f 0 ≤ ↑(Fintype.card I) / L.β
  exact ⟨(le_lse L.β_pos _ default _).trans_eq' (by simp), (top_le (M := 0) (by simp)).trans (by simp)⟩

theorem Conc.field (h : Conc L ε H q B b) (hp : ∀ k, |p k| ≤ 1) : |L.W.grad H q (fld B p) - #B * L.dot b p| ≤ #B * ε := by
  simpa [fld_eq] using h.one p hp

theorem Conc.cavity (h : Conc L ε H q B b) (d : Disjoint A B) :
    |L.W.grad H q (cpl L A B) - #B * L.W.grad H q (fld A b)| ≤ #A * (#B * ε) := by
  simp only [cpl, fld_eq, map_sum, Top.grad_single, mul_sum, ← sum_sub_distrib]
  --> ⊢ |∑ x ∈ A, (∑ x_1 ∈ B, (L.dot (L.W.nu H q {x, x_1})) (ind L.K) - ↑(#B) * (L.dot (L.W.nu H q {x})) b)| ≤ ↑(#A) * (↑(#B) * ε)
  grw [abs_sum_le_sum_abs, sum_le_card_nsmul _ _ _ fun i hi => h.two i (disjoint_left.1 d hi), nsmul_eq_mul]

theorem Conc.bulk (h : Conc L ε H q A a) (k : Conc L ε H q B b) (d : Disjoint A B) (hb : ∀ k, |b k| ≤ 1) :
    #A * #B * (L.dot a b - 2 * ε) ≤ L.W.grad H q (cpl L A B) := by
  linear_combination (abs_le.1 (k.cavity d)).1 + (#B : ℝ) * (abs_le.1 (h.field hb)).1

theorem exists_lev {β ε : ℝ} (hβ : 0 < β) (hε : 0 < ε) : ∃ L : Lev, L.β = β ∧ L.δ ≤ ε := by
  obtain ⟨K, h⟩ := exists_nat_gt (β / ε)
  --> K : ℕ;  h : β / ε < ↑K
  exact ⟨⟨K, β / (K + 2), by positivity⟩, div_mul_cancel₀ _ (by positivity),
    (div_le_comm₀ (by positivity) hε).2 (by linarith)⟩

end SG

end
end

section -- B.Contact

/-! At an approximate maximum of the penalised free energy, overlaps concentrate. -/
noncomputable section
namespace SG
open Real Finset Filter

variable {L : Lev} {κ t : ℝ} {y : Bool → ℕ → ℝ} {j : ℕ}

def Lev.x₀ (L : Lev) (κ : ℝ) : ℝ := κ / (L.K + 1) / 2
theorem Lev.x₀_pos (L : Lev) (h : 0 < κ) : 0 < L.x₀ κ := by unfold x₀; /-> ⊢ 0 < κ / (↑L.K + 1) / 2 -/ positivity

def barrier (L : Lev) (κ x : ℝ) : ℝ := 6 * L.β / L.x₀ κ * max (2 * L.x₀ κ - x) 0 ^ 2
def pen (L : Lev) (κ : ℝ) (y : Bool → ℕ → ℝ) : ℝ := ∑ j ∈ range (L.K + 1), ∑ b, barrier L κ (var y j b)
def dir (b : Bool) (j : ℕ) : Bool → ℕ → ℝ := Pi.single b (ind j)

theorem dir_bump (t : ℝ) (b j) : t • dir b j = bump j (Pi.single b t) := by
  ext c : 1; /-> c : Bool  ⊢ (t • dir b j) c = bump j (Pi.single b t) c -/ by_cases h : c = b <;> simp [dir, bump, h]

theorem pen_nonneg (h : 0 < κ) (y) : 0 ≤ pen L κ y := by unfold pen barrier; /-> ⊢ 0 ≤ ∑ j ∈ range (L.K + 1), ∑ b, 6 * L.β / L.x₀ κ * max (2 * L.x₀ κ - var y j b) 0 ^ 2 -/ positivity [L.β_pos, L.x₀_pos h]

theorem pen_add (hj : j ≤ L.K) (b) :
    pen L κ (y + t • dir b j) = pen L κ y + (barrier L κ (var y j b + t) - barrier L κ (var y j b)) := by
  rw [← sub_eq_iff_eq_add', pen, pen, ← sum_sub_distrib, dir_bump,
    sum_eq_single_of_mem j (mem_range_succ_iff.2 hj) fun k _ n => by simp [var_bump, n]]
  --> ⊢ ∑ b_1, barrier L κ (var (y + bump j (Pi.single b t)) j b_1) - ∑ b, barrier L κ (var y j b) = barrier L κ (var y j b + t) - barrier L κ (var y j b)
  cases b <;> simp [var_bump]

theorem Lev.Sys.dir (h : L.Sys y) (hj : j ≤ L.K) {b} (ht : 0 ≤ var y j b + t) : L.Sys (y + t • dir b j) :=
  dir_bump t b j ▸ h.bump hj fun c => by by_cases k : c = b <;> simp [k, ht, h.nonneg]

theorem exists_ramp (L : Lev) (h : 0 < κ) : ∃ y, L.Sys y ∧ pen L κ y = 0 ∧ ∀ b, y b 0 = κ := by
  have := L.x₀_pos h
  --> this : 0 < L.x₀ κ
  refine ⟨fun _ k => 2 * L.x₀ κ * (L.K + 1 - k : ℕ), fun _ => ⟨fun k => by dsimp only; gcongr; /-> x✝ : Bool;  k : ℕ  ⊢ k ≤ k + 1 -/ omega,
    fun k l => by simp [Nat.sub_eq_zero_of_le l]⟩, sum_eq_zero fun k hk => ?_, fun _ => by simp [Lev.x₀]; /-> x✝ : Bool  ⊢ 2 * (κ / (↑L.K + 1) / 2) * (↑L.K + 1) = κ -/ field⟩
  --> k : ℕ;  hk : k ∈ range (L.K + 1)
  --> ⊢ ∑ b, barrier L κ (var (fun x k => 2 * L.x₀ κ * ↑(L.K + 1 - k)) k b) = 0
  simp [barrier, var, Nat.succ_sub (mem_range_succ_iff.1 hk), mul_add]

theorem contact_abstract (hκ : 0 < κ) {g : (Bool → ℕ → ℝ) → ℝ} {n S η : ℝ} (hn : 0 < n) (hy : L.Sys y) (hj : j ≤ L.K) {b}
    (lip : ∀ t ≥ 0, g y - 3 * L.β * n * t ≤ g (y + t • dir b j))
    (hmax : ∀ y', L.Sys y' → g y' - n * pen L κ y' ≤ g y - n * pen L κ y + S)
    (hS : S ≤ L.β * L.x₀ κ * n) (η0 : 0 ≤ η) (η1 : η ≤ L.x₀ κ) :
    L.x₀ κ ≤ var y j b ∧ g (y + η • dir b j) ≤ g y + S ∧
      g (y + η • dir b j) + g (y + (-η) • dir b j) - 2 * g y ≤ 2 * S + 12 * n * η * (L.β * η / L.x₀ κ) := by
  have m (t) (ht : 0 ≤ var y j b + t) := hmax _ (hy.dir hj ht)
  --> m : ∀ (t : ℝ), 0 ≤ var y j b + t → g (y + t • dir b j) - n * pen L κ (y + t • dir b j) ≤ g y - n * pen L κ y + S
  simp only [pen_add hj, barrier] at m
  --> m : ∀ (t : ℝ), 0 ≤ var y j b + t → g (y + t • dir b j) - n * (pen L κ y + (6 * L.β / L.x₀ κ * max (2 * L.x₀ κ - (var y j b + t)) 0 ^ 2 - 6 * L.β / L.x₀ κ * max (2 * L.x₀ κ - var y j b) 0 ^ 2)) ≤ g y - n * pen L κ y + S
  have x0 := L.x₀_pos hκ
  --> x0 : 0 < L.x₀ κ
  have v0 := hy.nonneg j b
  --> v0 : 0 ≤ var y j b
  have b0 := L.β_pos
  --> b0 : 0 < L.β
  clear hmax
  generalize var y j b = v, L.x₀ κ = x at *
  --> v x : ℝ;  hS : S ≤ L.β * x * n;  η1 : η ≤ x
  --> m : ∀ (t : ℝ), 0 ≤ v + t → g (y + t • dir b j) - n * (pen L κ y + (6 * L.β / x * max (2 * x - (v + t)) 0 ^ 2 - 6 * L.β / x * max (2 * x - v) 0 ^ 2)) ≤ g y - n * pen L κ y + S
  --> x0 : 0 < x;  v0 : 0 ≤ v
  --> ⊢ x ≤ v ∧ g (y + η • dir b j) ≤ g y + S ∧ … ≤ 2 * S + 12 * n * η * (L.β * η / x)
  have l : x ≤ v := by
    by_contra! c
    --> c : v < x  ⊢ False
    obtain ⟨t, rfl⟩ : ∃ t, v = 2 * x - t := ⟨2 * x - v, by ring⟩
    have xt : x < t := by linarith
    have t0 := x0.trans xt
    --> t0 : 0 < t
    have := m t (by linarith)
    --> this : g (y + t • dir b j) - n * (pen L κ y + (6 * L.β / x * max (2 * x - (2 * x - t + t)) 0 ^ 2 - 6 * L.β / x * max (2 * x - (2 * x - t)) 0 ^ 2)) ≤ g y - n * pen L κ y + S
    rw [sub_add_cancel, sub_self, sub_sub_cancel, max_self, max_eq_left t0.le] at this
    --> this : g (y + t • dir b j) - n * (pen L κ y + (6 * L.β / x * 0 ^ 2 - 6 * L.β / x * t ^ 2)) ≤ g y - n * pen L κ y + S
    apply hS.not_gt
    --> ⊢ L.β * x * n < S
    linear_combination this + lip t t0.le + 6 * L.β * n * t * (one_le_div x0).2 xt.le + 3 * L.β * n * xt +
      2 * L.β * n * x0
  have a := m η (by linarith)
  --> a : g (y + η • dir b j) - n * (pen L κ y + (6 * L.β / x * max (2 * x - (v + η)) 0 ^ 2 - 6 * L.β / x * max (2 * x - v) 0 ^ 2)) ≤ g y - n * pen L κ y + S
  have u : max (2 * x - (v + η)) 0 ^ 2 ≤ max (2 * x - v) 0 ^ 2 := by gcongr; /-> ⊢ v ≤ v + η -/ linarith
  have w (t : ℝ) : max (2 * x - (v + t)) 0 ^ 2 ≤ (max (2 * x - v) 0 - t) ^ 2 := by
    rw [← sq_abs (_ - t)]
    --> ⊢ max (2 * x - (v + t)) 0 ^ 2 ≤ |max (2 * x - v) 0 - t| ^ 2
    gcongr
    --> ⊢ max (2 * x - (v + t)) 0 ≤ |max (2 * x - v) 0 - t|
    exact max_le (by grw [← le_abs_self, ← le_max_left, sub_sub]) (abs_nonneg _)
  exact ⟨l, by linear_combination a + n * (6 * L.β / x) * u,
    by linear_combination a + m (-η) (by linarith) + n * (6 * L.β / x) * (w η + w (-η))⟩

section
variable {I : Type} [Fintype I] [DecidableEq I] {q q₁ q₂ r : Finset I → ℕ → ℝ} {H H' : Finset I → ℝ}
  {B : Finset I} {R : ℝ} {p : ℕ → ℝ}

def flds (A : Bool → Finset I) (y : Bool → ℕ → ℝ) : Finset I → ℕ → ℝ := ∑ b, fld (A b) (y b)

theorem flds_eq (b : Bool) (A : Bool → Finset I) (y) : flds A y = fld (A !b) (y !b) + fld (A b) (y b) := by
  cases b <;> simp [flds, add_comm]

theorem flds_dir (A : Bool → Finset I) (b) : flds A (y + t • dir b j) = flds A y + t • fld (A b) (ind j) := by
  simp [flds_eq b, dir, add_assoc]

theorem Lev.Sys.flds (h : L.Sys y) (A : Bool → Finset I) : L.Sys (flds A y) := .sum fun b _ => (h b).fld _

theorem small_flds (h : L.Sys y) {A : Bool → Finset I} {n : ℕ} (hA : ∀ b, #(A b) ≤ 2 * n) :
    L.W.Small (2 * n * L.β * (y false 0 + y true 0)) (flds A y) := by
  rw [flds_eq true]
  --> ⊢ L.W.Small (2 * ↑n * L.β * (y false 0 + y true 0)) ((fld (A !true)) (y !true) + (fld (A true)) (y true))
  refine ((small_fld _ ((h false).abs_le le_rfl)).add (small_fld _ ((h true).abs_le le_rfl))).mono ?_
  --> ⊢ ↑(#(A !true)) * (L.β * y false 0) + ↑(#(A true)) * (L.β * y true 0) ≤ 2 * ↑n * L.β * (y false 0 + y true 0)
  have := L.β_pos; have := (h false).nonneg 0; have := (h true).nonneg 0
  --> this✝¹ : 0 < L.β;  this✝ : 0 ≤ y false 0;  this : 0 ≤ y true 0
  grw [hA (!true), hA true]
  --> ⊢ ↑(2 * n) * (L.β * y false 0) + ↑(2 * n) * (L.β * y true 0) ≤ 2 * ↑n * L.β * (y false 0 + y true 0)
  push_cast; /-> ⊢ 2 * ↑n * (L.β * y false 0) + 2 * ↑n * (L.β * y true 0) ≤ 2 * ↑n * L.β * (y false 0 + y true 0) -/ linarith

theorem Top.Small.lip' (h : L.W.Small R r) (hq : L.Sys q) (hr : L.Sys r) (H) : |L.W.F H (q + r) - L.W.F H q| ≤ R / 2 :=
  lip (by rwa [add_sub_cancel_left]) hq (hq.add hr) H

theorem rich_fld (hq : L.Sys q) (hp : L.Path p) {x : ℝ} (h : ∀ j ≤ L.K, x ≤ p j - p (j + 1)) (B : Finset I) :
    Rich L x B (q + fld B p) :=
  add_comm _ q ▸ Rich.add ⟨hp.fld B, fun j hj i hi => by simpa [var, fld_eq, Pi.single_apply, ite_apply, hi] using h j hj⟩ hq

def Stable (L : Lev) (κ : ℝ) (H : Finset I → ℝ) (q : Finset I → ℕ → ℝ) (B : Finset I) : Prop :=
  ∀ H' q', Rich L (L.x₀ κ) B q' → (∀ r, |L.W.F H' r - L.W.F H r| ≤ 1) → L.W.Small (20 * L.β) (q' - q) →
    Conc L (8 * L.β * κ) H' q' B (avg L H q B)

theorem Stable.seg (h : Stable L κ H q B) (hH : ∀ r, |L.W.F H' r - L.W.F H r| ≤ 1)
    (r₁ : Rich L (L.x₀ κ) B q₁) (r₂ : Rich L (L.x₀ κ) B q₂)
    (s₁ : L.W.Small (20 * L.β) (q₁ - q)) (s₂ : L.W.Small (20 * L.β) (q₂ - q)) (s : r ∈ segment ℝ q₁ q₂) :
    Conc L (8 * L.β * κ) H' r B (avg L H q B) := by
  have v := r₁.1.seg r₂.1 s
  --> v : L.Sys r
  obtain ⟨a, b, ha, hb, e, rfl⟩ := s
  --> a b : ℝ;  ha : 0 ≤ a;  hb : 0 ≤ b;  e : a + b = 1;  v : L.Sys (a • q₁ + b • q₂)
  --> ⊢ Conc L (8 * L.β * κ) H' (a • q₁ + b • q₂) B (avg L H q B)
  refine h _ _ ⟨v, fun j hj i hi => ?_⟩ hH ?_
  --> j : ℕ;  hj : j ≤ L.K;  i : I;  hi : i ∈ B  ⊢ L.x₀ κ ≤ var (a • q₁ + b • q₂) j {i}
  · grw [var_add, var_smul, var_smul, ← r₁.2 j hj i hi, ← r₂.2 j hj i hi, ← add_mul, e, one_mul]
  --> ⊢ L.W.Small (20 * L.β) (a • q₁ + b • q₂ - q)
  · simpa only [smul_sub, ← add_sub_add_comm, ← add_smul, ← add_mul, e, one_mul, one_smul] using (s₁.smul ha).add (s₂.smul hb)

end

theorem contact (κ0 : 0 < κ) (κ1 : κ ≤ 1) (β1 : 1 ≤ L.β) (δ1 : L.δ ≤ κ ^ 2) :
    ∀ᶠ n : ℕ in atTop, ∀ {I : Type} [Fintype I] [DecidableEq I] (A : Bool → Finset I) (H q y)
      (ℓ : (Bool → ℕ → ℝ) →ₗ[ℝ] ℝ), (∀ b, n ≤ #(A b)) → (∀ b, #(A b) ≤ 2 * n) → L.Sys q → L.Sys y →
      (∀ b, ∀ j ≤ L.K, -(2 * L.β) ≤ ℓ (dir b j)) →
      (∀ y', L.Sys y' → L.W.F H (q + flds A y') + n * ℓ y' - n * pen L κ y' ≤
        L.W.F H (q + flds A y) + n * ℓ y - n * pen L κ y + 20 * L.β) → ∀ b,
      (∀ j ≤ L.K, L.x₀ κ ≤ var y j b) ∧ Stable L κ H (q + flds A y) (A b) ∧
      ∀ j ≤ L.K, n * ℓ (dir b j) ≤ #(A b) / 2 * L.dot (avg L H (q + flds A y) (A b)) (ind j) + n * κ := by
  have x0 := L.x₀_pos κ0
  --> x0 : 0 < L.x₀ κ
  have δ0 := L.pos
  --> δ0 : 0 < L.δ
  have δ2 : L.δ ≤ 1 := δ1.trans (pow_le_one₀ κ0.le κ1)
  obtain ⟨η, η0, η1, η2⟩ : ∃ η, 0 < η ∧ η ≤ L.x₀ κ ∧ L.β * η / L.x₀ κ = L.δ * κ / 768 :=
    ⟨L.δ * κ / 768 / L.β * L.x₀ κ, by positivity, by grw [δ2, ← β1]; nlinarith, by field⟩
  have ev {c : ℝ} (hc : 0 < c) (d : ℝ) : ∀ᶠ n : ℕ in atTop, d ≤ c * n :=
    (tendsto_natCast_atTop_atTop.const_mul_atTop hc).eventually_ge_atTop d
  filter_upwards [eventually_gt_atTop 0, ev (c := L.δ ^ 2 * κ * η) (by positivity) 32,
    ev (c := L.δ * κ / 128 * η) (by positivity) (20 * L.β), ev (c := L.β * L.x₀ κ) (by positivity) (20 * L.β)]
    with n n0 n1 n2 n3 I _ _ A H q y ℓ A1 A2 hq hy hℓ hmax b
  --> n : ℕ;  n0 : 0 < n;  n1 : 32 ≤ L.δ ^ 2 * κ * η * ↑n;  n2 : 20 * L.β ≤ L.δ * κ / 128 * η * ↑n
  --> n3 : 20 * L.β ≤ L.β * L.x₀ κ * ↑n;  I : Type;  A : Bool → Finset I;  H : Finset I → ℝ
  --> q : Finset I → ℕ → ℝ;  y : Bool → ℕ → ℝ;  ℓ : (Bool → ℕ → ℝ) →ₗ[ℝ] ℝ;  A1 : ∀ (b : Bool), n ≤ #(A b)
  --> A2 : ∀ (b : Bool), #(A b) ≤ 2 * n;  hq : L.Sys q;  hy : L.Sys y
  --> hℓ : ∀ (b : Bool), ∀ j ≤ L.K, -(2 * L.β) ≤ ℓ (dir b j)
  --> hmax : ∀ (y' : Bool → ℕ → ℝ), L.Sys y' → L.W.F H (q + flds A y') + ↑n * ℓ y' - ↑n * pen L κ y' ≤ L.W.F H (q + flds A y) + ↑n * ℓ y - ↑n * pen L κ y + 20 * L.β
  --> b : Bool
  replace A1 : (n : ℝ) ≤ #(A b) := mod_cast A1 b
  replace A2 : (#(A b) : ℝ) ≤ 2 * n := mod_cast A2 b
  have c (j) (hj : j ≤ L.K) := contact_abstract (b := b) κ0 (by positivity) hy hj (fun t ht => by
    --> j : ℕ;  hj : j ≤ L.K;  t : ℝ;  ht : t ≥ 0
    --> ⊢ L.W.F H (q + flds A y) + ↑n * ℓ y - 3 * L.β * ↑n * t ≤ L.W.F H (q + flds A (y + t • dir b j)) + ↑n * ℓ (y + t • dir b j)
    have := ((small_fld (A b) (abs_ind j)).smul ht).lip' (hq.add (hy.flds A)) (((L.path_ind hj).fld _).smul ht) H
    --> this : |L.W.F H (q + flds A y + t • (fld (A b)) (ind j)) - L.W.F H (q + flds A y)| ≤ t * (↑(#(A b)) * (L.β * 1)) / 2
    simp only [flds_dir, ← add_assoc q, map_add, map_smul, smul_eq_mul]
    --> ⊢ … ≤ L.W.F H (q + flds A y + t • (fld (A b)) (ind j)) + ↑n * (ℓ y + t * ℓ (dir b j))
    linear_combination (abs_le.1 this).1 + n * t * hℓ b j hj + t * L.β / 2 * A2) hmax n3 η0.le η1
  --> c : ∀ j ≤ L.K, L.x₀ κ ≤ var y j b ∧ L.W.F H (q + flds A (y + η • dir b j)) + ↑n * ℓ (y + η • dir b j) ≤ L.W.F H (q + flds A y) + ↑n * ℓ y + 20 * L.β ∧ L.W.F H (q + flds A (y + η • dir b j)) + ↑n * ℓ (y + η • dir b j) + (L.W.F H (q + flds A (y + -η • dir b j)) + ↑n * ℓ (y + -η • dir b j)) - 2 * (L.W.F H (q + flds A y) + ↑n * ℓ y) ≤ 2 * (20 * L.β) + 12 * ↑n * η * (L.β * η / L.x₀ κ)
  simp only [flds_dir, ← add_assoc q, map_add, map_smul, smul_eq_mul] at c
  --> c : ∀ j ≤ L.K, L.x₀ κ ≤ var y j b ∧ L.W.F H (q + flds A y + η • (fld (A b)) (ind j)) + ↑n * (ℓ y + η * ℓ (dir b j)) ≤ … ∧ L.W.F H (q + flds A y + η • (fld (A b)) (ind j)) + ↑n * (ℓ y + η * ℓ (dir b j)) + (L.W.F H (q + flds A y + -η • (fld (A b)) (ind j)) + ↑n * (ℓ y + -η * ℓ (dir b j))) - … ≤ …
  have r : Rich L (L.x₀ κ) (A b) (q + flds A y) := by
    rw [flds_eq b, ← add_assoc]
    --> ⊢ Rich L (L.x₀ κ) (A b) (q + (fld (A !b)) (y !b) + (fld (A b)) (y b))
    exact rich_fld (hq.add ((hy _).fld _)) (hy b) (fun j hj => (c j hj).1) _
  refine ⟨fun j hj => (c j hj).1, fun H' q' r' hH hs => ?_, fun j hj => ?_⟩
  --> H' : Finset I → ℝ;  q' : Finset I → ℕ → ℝ;  r' : Rich L (L.x₀ κ) (A b) q'
  --> hH : ∀ (r : Finset I → ℕ → ℝ), |L.W.F H' r - L.W.F H r| ≤ 1
  --> hs : L.W.Small (20 * L.β) (q' - (q + flds A y))
  --> ⊢ Conc L (8 * L.β * κ) H' q' (A b) (avg L H (q + flds A y) (A b))
  · refine conc_of_flat ⟨κ0, κ1, β1, δ1, η0, η1, by rw [η2]; gcongr; norm_num⟩ r r' (by grw [← A1, n1])
      (by grw [← A1, n2]; gcongr; norm_num) (fun r => by linarith [hH r]) hs fun j hj => ?_
    --> j : ℕ;  hj : j ≤ L.K
    --> ⊢ L.W.F H (q + flds A y + η • (fld (A b)) (ind j)) + L.W.F H (q + flds A y + -η • (fld (A b)) (ind j)) - 2 * L.W.F H (q + flds A y) ≤ L.δ * κ / 32 * η * ↑(#(A b))
    linear_combination (c j hj).2.2 + 2 * n2 + 12 * n * η * η2 + L.δ * κ / 32 * η * A1
  --> j : ℕ;  hj : j ≤ L.K
  · have := r.tangent x0 hj ((abs_of_pos η0).trans_le η1) H
    --> this : L.W.F H (q + flds A y) - η / 2 * ∑ i ∈ A b, (L.dot (L.W.nu H (q + flds A y) {i})) (ind j) - L.β / 2 * (↑(#(A b)) * (η ^ 2 / L.x₀ κ)) ≤ L.W.F H (q + flds A y + η • (fld (A b)) (ind j))
    rw [dot_avg] at this
    --> this : L.W.F H (q + flds A y) - η / 2 * (↑(#(A b)) * (L.dot (avg L H (q + flds A y) (A b))) (ind j)) - … ≤ …
    refine le_of_mul_le_mul_left ?_ η0
    --> ⊢ η * (↑n * ℓ (dir b j)) ≤ η * (↑(#(A b)) / 2 * (L.dot (avg L H (q + flds A y) (A b))) (ind j) + ↑n * κ)
    linear_combination this + (c j hj).2.1 + n2 + #(A b) * η / 2 * η2 + L.δ * κ * η / 1536 * A2 +
      7 / 768 * n * κ * η * δ2 + 761 / 768 * n * κ * η0.le

end SG

end
end

section -- B.Cavity

/-! The cavity equations. -/
noncomputable section
namespace SG
open Real Finset Filter

variable {L : Lev} {I : Type} [Fintype I] [DecidableEq I] {A B : Finset I} {κ c θ s t : ℝ} {y z : ℕ → ℝ}
  {H : Finset I → ℝ} {q : Finset I → ℕ → ℝ} {i : I} {j : ℕ}

structure Cav (L : Lev) (κ c : ℝ) (A B : Finset I) (y z : ℕ → ℝ) (H : Finset I → ℝ) (q : Finset I → ℕ → ℝ) : Prop where
  dis : Disjoint A B
  c0 : 0 ≤ c
  c2 : c * #B ≤ 2
  py : L.Path y
  pz : L.Path z
  y1 : y 0 ≤ 1
  rich : ∀ j ≤ L.K, L.x₀ κ ≤ z j - z (j + 1)
  hH : H = mag A + mag B
  hq : q = c • cpl L A B + fld A y + fld B z
  stable : Stable L κ H q B

/-- The conditions on the small parameters of the lower bound. -/
structure Fine (L : Lev) (κ θ s : ℝ) : Prop where
  big : 10 ^ 9 ≤ L.β
  κ0 : 0 < κ
  s0 : 0 < s
  θ0 : 0 < θ
  θ1 : θ ≤ 0.0001
  tiny : Tiny L.β θ s
  s1 : L.β * s ≤ θ
  κ1 : 8 * L.β * κ ≤ θ * s
  δ1 : L.δ ≤ κ ^ 2

theorem Fine.s_le (f : Fine L κ θ s) : s ≤ 1 := by nlinarith [f.s1, f.big, f.θ1, f.s0]

theorem exists_fine {β : ℝ} (big : 10 ^ 9 ≤ β) (θ0 : 0 < θ) (θ1 : θ ≤ 0.0001) : ∃ L κ s, L.β = β ∧ Fine L κ θ s := by
  have β0 : 0 < β := by linarith
  obtain ⟨s, s0, t, s1⟩ := ((eventually_tiny β θ0).and (eventually_le_nhds (div_pos θ0 β0))).exists_gt
  --> s : ℝ;  s0 : 0 < s;  t : Tiny β θ s;  s1 : s ≤ θ / β
  obtain ⟨L, rfl, d⟩ := exists_lev (ε := (θ * s / 8 / β) ^ 2) β0 (by positivity)
  --> L : Lev;  big : 10 ^ 9 ≤ L.β;  β0 : 0 < L.β;  t : Tiny L.β θ s;  s1 : s ≤ θ / L.β
  --> d : L.δ ≤ (θ * s / 8 / L.β) ^ 2  ⊢ ∃ L_1 κ s, L_1.β = L.β ∧ Fine L_1 κ θ s
  exact ⟨L, θ * s / 8 / L.β, s, rfl, big, by positivity, s0, θ0, θ1, t, (le_div_iff₀' β0).1 s1, le_of_eq (by field), d⟩

namespace Cav
variable (h : Cav L κ c A B y z H q)
include h

theorem path : L.Path (y + (c * #B) • avg L H q B) := h.py.add (path_avg.smul (by positivity [h.c0]))

theorem cavity (κ0 : 0 < κ) (hi : i ∈ A) : ∃ Z, ∀ t p, |t| ≤ 1 → L.Path p → p 0 ≤ 1 →
    |L.W.F (H + t • bas {i}) (q + Pi.single {i} p) - (L.phi (1 / 4 + t) (y + (c * #B) • avg L H q B + p) + Z)| ≤
      8 * L.β * κ := by
  have β0 := L.β_pos
  --> β0 : 0 < L.β
  have c0 := h.c0
  --> c0 : 0 ≤ c
  have iB := disjoint_left.1 h.dis hi
  --> iB : i ∉ B
  have iA := notMem_erase i A
  --> iA : i ∉ A.erase i
  have r := rich_fld (((sys_cpl (A.erase i) B).smul c0).add (h.py.fld (A.erase i))) h.pz h.rich B
  --> r : Rich L (L.x₀ κ) B (c • cpl L (A.erase i) B + (fld (A.erase i)) y + (fld B) z)
  have o := (((off_cpl (L := L) iA iB).smul c).add (off_fld iA y)).add (off_fld iB z)
  --> o : Off i (c • cpl L (A.erase i) B + (fld (A.erase i)) y + (fld B) z)
  have e : q = c • cpl L (A.erase i) B + fld (A.erase i) y + fld B z + (c • cpl L {i} B + Pi.single {i} y) := by
    simp only [h.hq, cpl, fld_eq, ← sum_erase_add A _ hi, sum_singleton]; /-> ⊢ c • (∑ i ∈ A.erase i, ∑ j ∈ B, Pi.single {i, j} (ind L.K) + ∑ j ∈ B, Pi.single {i, j} (ind L.K)) + (∑ i ∈ A.erase i, Pi.single {i} y + Pi.single {i} y) + ∑ i ∈ B, Pi.single {i} z = c • ∑ i ∈ A.erase i, ∑ j ∈ B, Pi.single {i, j} (ind L.K) + ∑ i ∈ A.erase i, Pi.single {i} y + ∑ i ∈ B, Pi.single {i} z + (c • ∑ j ∈ B, Pi.single {i, j} (ind L.K) + Pi.single {i} y) -/ module
  generalize c • cpl L (A.erase i) B + fld (A.erase i) y + fld B z = q₀ at r o e
  --> q₀ : Finset I → ℕ → ℝ;  r : Rich L (L.x₀ κ) B q₀;  o : Off i q₀
  --> e : q = q₀ + (c • cpl L {i} B + Pi.single {i} y)
  refine ⟨L.W.F (mag (A.erase i) + mag B) q₀ - lc L.β 0, fun t p ht hp p1 => ?_⟩
  --> t : ℝ;  p : ℕ → ℝ;  ht : |t| ≤ 1;  hp : L.Path p;  p1 : p 0 ≤ 1
  --> ⊢ |… - (… + (L.W.F (mag (A.erase i) + mag B) q₀ - lc L.β 0))| ≤ 8 * L.β * κ
  rw [add_sub_left_comm, ← decouple ((off_mag iA).add (off_mag iB)) o r.1 (h.path.add hp),
    show mag (A.erase i) + mag B + (1 / 4 + t) • bas {i} = H + t • bas {i} by
      simp only [h.hH, mag, ← sum_erase_add A _ hi]; /-> ⊢ ∑ i ∈ A.erase i, (1 / 4) • bas {i} + ∑ i ∈ B, (1 / 4) • bas {i} + (1 / 4 + t) • bas {i} = ∑ i ∈ A.erase i, (1 / 4) • bas {i} + (1 / 4) • bas {i} + ∑ i ∈ B, (1 / 4) • bas {i} + t • bas {i} -/ module]
  --> ⊢ |… - L.W.F (H + t • bas {i}) (q₀ + Pi.single {i} (y + (c * ↑(#B)) • avg L H q B + p))| ≤ 8 * L.β * κ
  have r₁ := r.add ((h.path.add hp).single {i})
  --> r₁ : Rich L (L.x₀ κ) B (q₀ + Pi.single {i} (y + (c * ↑(#B)) • avg L H q B + p))
  have r₂ := (r.add (((sys_cpl {i} B).smul c0).add (h.py.single {i}))).add (hp.single {i})
  --> r₂ : Rich L (L.x₀ κ) B (q₀ + (c • cpl L {i} B + Pi.single {i} y) + Pi.single {i} p)
  rw [← e] at r₂
  --> r₂ : Rich L (L.x₀ κ) B (q + Pi.single {i} p)
  have d : q + Pi.single {i} p - (q₀ + Pi.single {i} (y + (c * #B) • avg L H q B + p)) =
      c • (cpl L {i} B - (#B : ℝ) • fld {i} (avg L H q B)) := by
    nth_rw 1 [e]
    --> ⊢ q₀ + (c • cpl L {i} B + Pi.single {i} y) + Pi.single {i} p - … = …
    simp only [Pi.single_add, Pi.single_smul', fld_eq, sum_singleton]; /-> ⊢ … - (q₀ + (Pi.single {i} y + (c * ↑(#B)) • Pi.single {i} (avg L H q B) + Pi.single {i} p)) = c • (cpl L {i} B - ↑(#B) • Pi.single {i} (avg L H q B)) -/ module
  generalize q₀ + Pi.single {i} (y + (c * #B) • avg L H q B + p) = q₁ at d r₁
  --> q₁ : Finset I → ℕ → ℝ
  --> d : q + Pi.single {i} p - q₁ = c • (cpl L {i} B - ↑(#B) • (fld {i}) (avg L H q B))
  --> r₁ : Rich L (L.x₀ κ) B q₁
  --> ⊢ |L.W.F (H + t • bas {i}) (q + Pi.single {i} p) - L.W.F (H + t • bas {i}) q₁| ≤ 8 * L.β * κ
  have s₂ : L.W.Small (L.β * 1) (q + Pi.single {i} p - q) := by
    rw [add_sub_cancel_left]; /-> ⊢ L.W.Small (L.β * 1) (Pi.single {i} p) -/ exact L.W.small_single _ (hp.abs_le p1)
  have s₁ := s₂.sub (((small_cpl {i} B).sub ((small_fld {i} (p := avg L H q B) (path_avg.abs_le avg_le)).smul
    (#B).cast_nonneg)).smul c0)
  --> s₁ : L.W.Small (L.β * 1 + c * (↑(#{i}) * (↑(#B) * (L.β * 1)) + ↑(#B) * (↑(#{i}) * (L.β * 1)))) (q + Pi.single {i} p - q - c • (cpl L {i} B - ↑(#B) • (fld {i}) (avg L H q B)))
  rw [← d, sub_sub_sub_cancel_left, card_singleton] at s₁
  --> s₁ : L.W.Small (L.β * 1 + c * (↑1 * (↑(#B) * (L.β * 1)) + ↑(#B) * (↑1 * (L.β * 1)))) (q₁ - q)
  have := L.W.compare_abs (H := H + t • bas {i}) (B := 0) (ε := 2 * (8 * L.β * κ)) r₁.1 r₂.1 fun w hw => by
    --> w : Finset I → ℕ → ℝ;  hw : w ∈ segment ℝ q₁ (q + Pi.single {i} p)
    --> ⊢ |(L.W.grad (H + t • bas {i}) w) (q + Pi.single {i} p - q₁) - 0| ≤ 2 * (8 * L.β * κ)
    have := (h.stable.seg (fun r => (L.W.lip_H H r {i} t).trans ht) r₁ r₂
      (s₁.mono (by linear_combination 2 * L.β * h.c2 + 15 * β0)) (s₂.mono (by linarith)) hw).cavity
      (disjoint_singleton_left.2 iB)
    --> this : |(L.W.grad (H + t • bas {i}) w) (cpl L {i} B) - ↑(#B) * (L.W.grad (H + t • bas {i}) w) ((fld {i}) (avg L H q B))| ≤ ↑(#{i}) * (↑(#B) * (8 * L.β * κ))
    grw [d, sub_zero, map_smul, map_sub, map_smul, smul_eq_mul, smul_eq_mul, abs_mul, this, ← h.c2]
    --> ⊢ |c| * (↑(#{i}) * (↑(#B) * (8 * L.β * κ))) ≤ c * ↑(#B) * (8 * L.β * κ)
    simp [abs_of_nonneg c0, mul_assoc]
  --> this : |L.W.F (H + t • bas {i}) (q + Pi.single {i} p) - L.W.F (H + t • bas {i}) q₁ + 0 / 2| ≤ 2 * (8 * L.β * κ) / 2
  simpa using this

theorem critical (f : Fine L κ θ s) (n : 0 < #A) (hj : j ≤ L.K) :
    |L.dot (avg L H q A - L.ov (1 / 4) (y + (c * #B) • avg L H q B)) (ind j)| ≤ 12 * θ := by
  suffices ∀ i ∈ A, |L.dot (L.W.nu H q {i}) (ind j) - L.dot (L.ov (1 / 4) (y + (c * #B) • avg L H q B)) (ind j)| ≤ 12 * θ by
    --> this : ∀ i ∈ A, |(L.dot (L.W.nu H q {i})) (ind j) - (L.dot (L.ov (1 / 4) (y + (c * ↑(#B)) • avg L H q B))) (ind j)| ≤ 12 * θ
    have := (abs_sum_le_sum_abs ..).trans (sum_le_sum this)
    --> this : |∑ i ∈ A, ((L.dot (L.W.nu H q {i})) (ind j) - …)| ≤ ∑ i ∈ A, 12 * θ
    simp only [sum_sub_distrib, dot_avg, sum_const, nsmul_eq_mul, ← mul_sub, abs_mul, Nat.abs_cast] at this
    --> this : ↑(#A) * |(L.dot (avg L H q A)) (ind j) - …| ≤ ↑(#A) * (12 * θ)
    rw [map_sub]
    --> ⊢ |(L.dot (avg L H q A) - L.dot (L.ov (1 / 4) (y + (c * ↑(#B)) • avg L H q B))) (ind j)| ≤ 12 * θ
    exact le_of_mul_le_mul_left this (by positivity)
  intro i hi
  --> i : I;  hi : i ∈ A
  have s0 := f.s0
  --> s0 : 0 < s
  obtain ⟨Z, k⟩ := h.cavity f.κ0 hi
  --> Z : ℝ
  --> k : ∀ (t : ℝ) (p : ℕ → ℝ), |t| ≤ 1 → L.Path p → p 0 ≤ 1 → |L.W.F (H + t • bas {i}) (q + Pi.single {i} p) - (L.phi (1 / 4 + t) (y + (c * ↑(#B)) • avg L H q B + p) + Z)| ≤ 8 * L.β * κ
  have a := (k 0 0 (by simp) L.path_zero (by simp)).trans f.κ1
  --> a : |L.W.F (H + 0 • bas {i}) (q + Pi.single {i} 0) - (L.phi (1 / 4 + 0) (y + (c * ↑(#B)) • avg L H q B + 0) + Z)| ≤ θ * s
  have b := (k 0 _ (by simp) ((L.path_ind hj).smul s0.le) (by simp [ind, f.s_le])).trans f.κ1
  --> b : |L.W.F (H + 0 • bas {i}) (q + Pi.single {i} (s • ind j)) - (L.phi (1 / 4 + 0) (y + (c * ↑(#B)) • avg L H q B + s • ind j) + Z)| ≤ θ * s
  simp only [zero_smul, add_zero, Pi.single_zero] at a b
  --> a : |L.W.F H q - (L.phi (1 / 4) (y + (c * ↑(#B)) • avg L H q B) + Z)| ≤ θ * s
  --> b : |L.W.F H (q + Pi.single {i} (s • ind j)) - (L.phi (1 / 4) … + Z)| ≤ θ * s
  have l : θ ≤ L.β / 2 := by linarith only [f.big, f.θ1]
  have u := L.W.expand (q := q) (h.hq ▸ (((sys_cpl _ _).smul h.c0).add (h.py.fld _)).add (h.pz.fld _)) H {i} hj s0.le f.tiny l
  --> u : |L.W.F H (q + Pi.single {i} (s • ind j)) - L.W.F H q + s / 2 * (L.dot (L.W.nu H q {i})) (ind j)| ≤ 2 * θ * s
  have v := L.expand h.path (1 / 4) hj s0.le f.tiny l
  --> v : |L.phi (1 / 4) (y + (c * ↑(#B)) • avg L H q B + s • ind j) - L.phi (1 / 4) (y + (c * ↑(#B)) • avg L H q B) + s / 2 * (L.dot (L.ov (1 / 4) (y + (c * ↑(#B)) • avg L H q B))) (ind j)| ≤ 2 * θ * s
  rw [abs_le] at a b u v ⊢
  --> a : -(θ * s) ≤ … ∧ L.W.F H q - (L.phi (1 / 4) (y + (c * ↑(#B)) • avg L H q B) + Z) ≤ θ * s
  --> b : -(θ * s) ≤ … ∧ L.W.F H (q + Pi.single {i} (s • ind j)) - (L.phi (1 / 4) (y + (c * ↑(#B)) • avg L H q B + s • ind j) + Z) ≤ θ * s
  --> u : -(2 * θ * s) ≤ … ∧ L.W.F H (q + Pi.single {i} (s • ind j)) - L.W.F H q + s / 2 * (L.dot (L.W.nu H q {i})) (ind j) ≤ 2 * θ * s
  --> v : -(2 * θ * s) ≤ … ∧ L.phi (1 / 4) (y + (c * ↑(#B)) • avg L H q B + s • ind j) - L.phi (1 / 4) (y + (c * ↑(#B)) • avg L H q B) + s / 2 * (L.dot (L.ov (1 / 4) (y + (c * ↑(#B)) • avg L H q B))) (ind j) ≤ 2 * θ * s
  --> ⊢ -(12 * θ) ≤ … ∧ (L.dot (L.W.nu H q {i})) (ind j) - (L.dot (L.ov (1 / 4) (y + (c * ↑(#B)) • avg L H q B))) (ind j) ≤ 12 * θ
  constructor <;> refine le_of_mul_le_mul_left ?_ s0 <;> linarith only [a, b, u, v]

theorem magnet (f : Fine L κ θ s) (n : 0 < #A) (t0 : 0 ≤ t) (t1 : t ≤ 1) (ht : (y 0 + c * #B) * t ^ 2 ≤ 0.249 ^ 2)
    {M : ℝ} (M0 : 0 ≤ M) (hM : M + 0.0003 ≤ 0.79 * (t * (1 - t ^ 2 / 2))) : M ^ 2 ≤ avg L H q A L.K := by
  refine (le_inv_mul_iff₀ (by positivity)).2 ?_
  --> ⊢ ↑(#A) * M ^ 2 ≤ (∑ i ∈ A, L.W.nu H q {i}) L.K
  rw [Finset.sum_apply, ← nsmul_eq_mul]
  --> ⊢ #A • M ^ 2 ≤ ∑ c ∈ A, L.W.nu H q {c} L.K
  refine card_nsmul_le_sum _ _ _ fun i hi => le_trans ?_ (Cas.le_nu _ le_rfl _ _)
  --> i : I;  hi : i ∈ A
  --> ⊢ M ^ 2 ≤ (L.W.cas q).ex (L.K + 1) (L.K + 1) (fun x => D (bas {i}) ((L.W.cas q).fn (L.K + 1)) x ^ 2) H
  rw [Cas.ex_self]
  --> ⊢ M ^ 2 ≤ (fun O => O) (fun x => D (bas {i}) ((L.W.cas q).fn (L.K + 1)) x ^ 2) H
  refine pow_le_pow_left₀ M0 (le_of_mul_le_mul_left ?_ f.s0) 2
  --> ⊢ s * M ≤ s * D (bas {i}) ((L.W.cas q).fn (L.K + 1)) H
  have s0 := f.s0
  --> s0 : 0 < s
  obtain ⟨Z, k⟩ := h.cavity f.κ0 hi
  --> Z : ℝ
  --> k : ∀ (t : ℝ) (p : ℕ → ℝ), |t| ≤ 1 → L.Path p → p 0 ≤ 1 → |L.W.F (H + t • bas {i}) (q + Pi.single {i} p) - (L.phi (1 / 4 + t) (y + (c * ↑(#B)) • avg L H q B + p) + Z)| ≤ 8 * L.β * κ
  have a := (k 0 0 (by simp) L.path_zero (by simp)).trans f.κ1
  --> a : |L.W.F (H + 0 • bas {i}) (q + Pi.single {i} 0) - (L.phi (1 / 4 + 0) (y + (c * ↑(#B)) • avg L H q B + 0) + Z)| ≤ θ * s
  have b := (k (-s) 0 (by simp [abs_of_pos s0, f.s_le]) L.path_zero (by simp)).trans f.κ1
  --> b : |L.W.F (H + -s • bas {i}) (q + Pi.single {i} 0) - (L.phi (1 / 4 + -s) (y + (c * ↑(#B)) • avg L H q B + 0) + Z)| ≤ θ * s
  simp only [zero_smul, add_zero, Pi.single_zero, Top.F, Lev.phi, abs_le] at a b
  --> a : -(θ * s) ≤ (L.W.cas q).fn (L.K + 1) H - L.β / 2 * ∑ x, q x 0 - ((L.cas (y + (c * ↑(#B)) • avg L H q B)).fn (L.K + 1) (1 / 4) - L.β / 2 * (y + (c * ↑(#B)) • avg L H q B) 0 + Z) ∧ (L.W.cas q).fn (L.K + 1) H - L.β / 2 * ∑ x, q x 0 - ((L.cas (y + (c * ↑(#B)) • avg L H q B)).fn (L.K + 1) (1 / 4) - L.β / 2 * (y + (c * ↑(#B)) • avg L H q B) 0 + Z) ≤ θ * s
  --> b : -(θ * s) ≤ (L.W.cas q).fn (L.K + 1) (H + -s • bas {i}) - L.β / 2 * ∑ x, q x 0 - ((L.cas (y + (c * ↑(#B)) • avg L H q B)).fn (L.K + 1) (1 / 4 + -s) - L.β / 2 * (y + (c * ↑(#B)) • avg L H q B) 0 + Z) ∧ (L.W.cas q).fn (L.K + 1) (H + -s • bas {i}) - L.β / 2 * ∑ x, q x 0 - ((L.cas (y + (c * ↑(#B)) • avg L H q B)).fn (L.K + 1) (1 / 4 + -s) - L.β / 2 * (y + (c * ↑(#B)) • avg L H q B) 0 + Z) ≤ θ * s
  have m := L.magnet f.big h.path t0 t1 (by
    --> ⊢ (y + (c * ↑(#B)) • avg L H q B) 0 * t ^ 2 ≤ 0.249 ^ 2
    have := h.c0
    --> this : 0 ≤ c
    grw [Pi.add_apply, Pi.smul_apply, smul_eq_mul, avg_le, mul_one, ht])
  --> m : 0.79 * (t * (1 - t ^ 2 / 2)) ≤ D 1 ((L.cas (y + (c * ↑(#B)) • avg L H q B)).fn (L.K + 1)) (1 / 4)
  generalize y + (c * #B) • avg L H q B = p at a b m
  --> p : ℕ → ℝ
  --> a : -(θ * s) ≤ … - ((L.cas p).fn (L.K + 1) (1 / 4) - L.β / 2 * p 0 + Z) ∧ … - ((L.cas p).fn (L.K + 1) (1 / 4) - L.β / 2 * p 0 + Z) ≤ θ * s
  --> b : -(θ * s) ≤ … - ((L.cas p).fn (L.K + 1) (1 / 4 + -s) - L.β / 2 * p 0 + Z) ∧ … - ((L.cas p).fn (L.K + 1) (1 / 4 + -s) - L.β / 2 * p 0 + Z) ≤ θ * s
  --> m : 0.79 * (t * (1 - t ^ 2 / 2)) ≤ D 1 ((L.cas p).fn (L.K + 1)) (1 / 4)
  have u := (L.W.reg q (L.K + 1) {i}).pot.sm.tangent ((-s) • bas {i}) ((L.W.cas q).convex (L.W.cvx _) _) H
  --> u : (L.W.cas q).fn (L.K + 1) H + D (-s • bas {i}) ((L.W.cas q).fn (L.K + 1)) H ≤ (L.W.cas q).fn (L.K + 1) (H + -s • bas {i})
  have r := L.reg p (L.K + 1)
  --> r : Reg L.β 1 ((L.cas p).fn (L.K + 1))
  have v := abs_le_of_deriv (a := 1 / 4 + -s) (b := 1 / 4) (C := θ) (by linarith only [s0]) (r.pot.lg.1.fun_sub (by fun_prop))
    (fun x _ _ => (r.pot.sm.has x).fun_sub (hasDerivAt_mul_const (D 1 ((L.cas p).fn (L.K + 1)) (1 / 4)))) fun x l l' => by
      --> x : ℝ;  l : 1 / 4 + -s < x;  l' : x < 1 / 4
      --> ⊢ |D 1 ((L.cas p).fn (L.K + 1)) x - D 1 ((L.cas p).fn (L.K + 1)) (1 / 4)| ≤ θ
      refine ((r.pot.sm.d 1).lip (fun x => (abs_of_nonneg (r.d2_nonneg x)).trans_le (r.d2 x)) _ _).trans (le_trans ?_ f.s1)
      --> ⊢ L.β * |x - 1 / 4| ≤ L.β * s
      exact mul_le_mul_of_nonneg_left (abs_le.2 ⟨by linarith only [l], by linarith only [l, l']⟩) L.β_pos.le
  --> v : |(L.cas p).fn (L.K + 1) (1 / 4) - 1 / 4 * D 1 ((L.cas p).fn (L.K + 1)) (1 / 4) - ((L.cas p).fn (L.K + 1) (1 / 4 + -s) - (1 / 4 + -s) * D 1 ((L.cas p).fn (L.K + 1)) (1 / 4))| ≤ θ * (1 / 4 - (1 / 4 + -s))
  rw [D_dir_smul] at u
  --> u : (L.W.cas q).fn (L.K + 1) H + -s * D (bas {i}) ((L.W.cas q).fn (L.K + 1)) H ≤ …
  linear_combination u + (abs_le.1 v).1 + a.1 + b.2 + s * (m + hM + 3 * f.θ1)

end Cav

/-- The effect of one more spin in `A` and two more in `B`. -/
theorem increment {n : ℕ} {A₁ B₁ : Finset I} (h : Cav L κ (n : ℝ)⁻¹ A B y z H q) (k : Cav L κ (n : ℝ)⁻¹ B A z y H q)
    (cA : #A = n) (cB : #B = 2 * n) (cA₁ : #A₁ = 1) (cB₁ : #B₁ = 2) (dA : Disjoint A A₁) (dB : Disjoint B B₁)
    (d : Disjoint (A ∪ A₁) (B ∪ B₁)) (κ0 : 0 < κ) (big : 1 ≤ κ * n) :
    L.W.F H q + L.phi (1 / 4) (y + (2 : ℝ) • avg L H q B) + 2 * L.phi (1 / 4) (z + avg L H q A) +
      L.dot (avg L H q A) (avg L H q B) - 3 / L.β - 36 * L.β * κ ≤
    L.W.F (mag (A ∪ A₁) + mag (B ∪ B₁)) (((n + 1 : ℕ) : ℝ)⁻¹ • cpl L (A ∪ A₁) (B ∪ B₁) + fld (A ∪ A₁) y + fld (B ∪ B₁) z) := by
  have n0 : (0 : ℝ) < n := pos_of_mul_pos_right (one_pos.trans_le big) κ0.le
  have β0 := L.β_pos
  --> β0 : 0 < L.β
  simp only [disjoint_union_left, disjoint_union_right] at d
  --> d : (Disjoint A B ∧ Disjoint A₁ B) ∧ Disjoint A B₁ ∧ Disjoint A₁ B₁
  obtain ⟨⟨d1, d2⟩, d3, d4⟩ := d
  --> d1 : Disjoint A B;  d2 : Disjoint A₁ B;  d3 : Disjoint A B₁;  d4 : Disjoint A₁ B₁
  obtain ⟨a, ha⟩ : ∃ a, avg L H q A = a := ⟨_, rfl⟩
  obtain ⟨b, hb⟩ : ∃ b, avg L H q B = b := ⟨_, rfl⟩
  have pa : L.Path a := ha ▸ path_avg
  have pb : L.Path b := hb ▸ path_avg
  have a1 := pa.abs_le (ha ▸ avg_le)
  --> a1 : ∀ (k : ℕ), |a k| ≤ 1
  have b1 := pb.abs_le (hb ▸ avg_le)
  --> b1 : ∀ (k : ℕ), |b k| ≤ 1
  have p0 := h.py.add (pb.smul zero_le_two)
  --> p0 : L.Path (y + 2 • b)
  have p1 := h.pz.add pa
  --> p1 : L.Path (z + a)
  have rich {A B : Finset I} {y z} (h : Cav L κ (n : ℝ)⁻¹ A B y z H q) {r} (s : L.Sys r) :=
    rich_fld (s.add (h.py.fld A)) h.pz h.rich B
  --> rich : ∀ {A B : Finset I} {y z : ℕ → ℝ}, Cav L κ (↑n)⁻¹ A B y z H q → ∀ {r : Finset I → ℕ → ℝ}, L.Sys r → Rich L (L.x₀ κ) B (r + (fld A) y + (fld B) z)
  have rq {A B : Finset I} {y z} (h : Cav L κ (n : ℝ)⁻¹ A B y z H q) : Rich L (L.x₀ κ) B q :=
    h.hq ▸ rich h ((sys_cpl _ _).smul h.c0)
  have oH {i} (u : i ∉ A) (v : i ∉ B) : Off i H := h.hH ▸ (off_mag u).add (off_mag v)
  have oq {i} (u : i ∉ A) (v : i ∉ B) : Off i q := h.hq ▸ (((off_cpl u v).smul _).add (off_fld u _)).add (off_fld v _)
  have m {X Y : Finset I} (d : Disjoint X Y) {i} (h : i ∈ Y) : i ∉ X := disjoint_right.1 d h
  have e := decouple_all (fun i l => (oH (m d3 l) (m dB l)).add (off_mag (m d4 l)))
    (fun i l => (oq (m d3 l) (m dB l)).add (off_fld (m d4 l) _)) ((rq h).1.add (p0.fld A₁)) p1
  --> e : L.W.F (H + mag A₁ + mag B₁) (q + (fld A₁) (y + 2 • b) + (fld B₁) (z + a)) = L.W.F (H + mag A₁) (q + (fld A₁) (y + 2 • b)) + ↑(#B₁) * (L.phi (1 / 4) (z + a) - lc L.β 0)
  rw [decouple_all (fun i l => oH (m dA l) (m d2.symm l)) (fun i l => oq (m dA l) (m d2.symm l)) (rq h).1 p0, cA₁, cB₁] at e
  --> e : … = L.W.F H q + ↑1 * (L.phi (1 / 4) (y + 2 • b) - lc L.β 0) + ↑2 * (L.phi (1 / 4) (z + a) - lc L.β 0)
  rw [ha, hb, show mag (A ∪ A₁) + mag (B ∪ B₁) = H + mag A₁ + mag B₁ by simp only [h.hH, mag, sum_union dA, sum_union dB]; /-> ⊢ ∑ i ∈ A, (1 / 4) • bas {i} + ∑ i ∈ A₁, (1 / 4) • bas {i} + (∑ i ∈ B, (1 / 4) • bas {i} + ∑ i ∈ B₁, (1 / 4) • bas {i}) = ∑ i ∈ A, (1 / 4) • bas {i} + ∑ i ∈ B, (1 / 4) • bas {i} + ∑ i ∈ A₁, (1 / 4) • bas {i} + ∑ i ∈ B₁, (1 / 4) • bas {i} -/ abel]
  --> ⊢ L.W.F H q + L.phi (1 / 4) (y + 2 • b) + 2 * L.phi (1 / 4) (z + a) + (L.dot a) b - 3 / L.β - 36 * L.β * κ ≤ L.W.F (H + mag A₁ + mag B₁) …
  have hH (r) : |L.W.F (H + mag A₁ + mag B₁) r - L.W.F H r| ≤ 1 := by
    grw [abs_sub_le _ (L.W.F (H + mag A₁) r), lip_mag, lip_mag, cA₁, cB₁]; /-> ⊢ ↑2 / 4 + ↑1 / 4 ≤ 1 -/ norm_num
  generalize H + mag A₁ + mag B₁ = H' at e hH
  --> H' : Finset I → ℝ;  e : L.W.F H' … = …;  hH : ∀ (r : Finset I → ℕ → ℝ), |L.W.F H' r - L.W.F H r| ≤ 1
  --> ⊢ … ≤ L.W.F H' …
  obtain ⟨q₁, e₁⟩ : ∃ q₁, q₁ = q + fld A₁ (y + (2 : ℝ) • b) + fld B₁ (z + a) := ⟨_, rfl⟩
  obtain ⟨q₂, e₂⟩ : ∃ q₂, q₂ = ((n + 1 : ℕ) : ℝ)⁻¹ • cpl L (A ∪ A₁) (B ∪ B₁) + fld (A ∪ A₁) y + fld (B ∪ B₁) z := ⟨_, rfl⟩
  rw [← e₁] at e
  --> e : L.W.F H' q₁ = …
  rw [← e₂]
  --> ⊢ … ≤ L.W.F H' q₂
  have fu {X Y : Finset I} (d : Disjoint X Y) (p) : fld (X ∪ Y) p = fld X p + fld Y p := by simp only [fld_eq, sum_union d]
  rw [fu dA, fu dB, Nat.cast_succ] at e₂
  --> e₂ : q₂ = (↑n + 1)⁻¹ • cpl L (A ∪ A₁) (B ∪ B₁) + ((fld A) y + (fld A₁) y) + ((fld B) z + (fld B₁) z)
  have n1 : 0 ≤ (n + 1 : ℝ)⁻¹ := by positivity
  have s := (((sys_cpl (A ∪ A₁) (B ∪ B₁)).smul n1).add (h.py.fld A₁)).add (h.pz.fld B₁)
  --> s : L.Sys ((↑n + 1)⁻¹ • cpl L (A ∪ A₁) (B ∪ B₁) + (fld A₁) y + (fld B₁) z)
  have rA : Rich L (L.x₀ κ) A q₂ := by convert rich k s using 1; rw [e₂]; /-> ⊢ (↑n + 1)⁻¹ • cpl L (A ∪ A₁) (B ∪ B₁) + ((fld A) y + (fld A₁) y) + ((fld B) z + (fld B₁) z) = (↑n + 1)⁻¹ • cpl L (A ∪ A₁) (B ∪ B₁) + (fld A₁) y + (fld B₁) z + (fld B) z + (fld A) y -/ abel
  have rB : Rich L (L.x₀ κ) B q₂ := by convert rich h s using 1; rw [e₂]; /-> ⊢ (↑n + 1)⁻¹ • cpl L (A ∪ A₁) (B ∪ B₁) + ((fld A) y + (fld A₁) y) + ((fld B) z + (fld B₁) z) = (↑n + 1)⁻¹ • cpl L (A ∪ A₁) (B ∪ B₁) + (fld A₁) y + (fld B₁) z + (fld A) y + (fld B) z -/ abel
  have r₁ {X} (r : Rich L (L.x₀ κ) X q) : Rich L (L.x₀ κ) X q₁ := e₁ ▸ (r.add (p0.fld _)).add (p1.fld _)
  have dq : q₂ - q₁ = (n + 1 : ℝ)⁻¹ • ((cpl L A₁ B - (#B : ℝ) • fld A₁ b) + (cpl L B₁ A - (#A : ℝ) • fld B₁ a) +
      (cpl L A₁ B₁ - (2 : ℝ) • fld A₁ b - fld B₁ a) - (n : ℝ)⁻¹ • cpl L A B) := by
    rw [e₂, e₁, h.hq, cpl_comm B₁, cA, cB, show cpl L (A ∪ A₁) (B ∪ B₁) = cpl L A B + cpl L A₁ B + (cpl L A B₁ + cpl L A₁ B₁) by
      simp only [cpl, sum_union dA, sum_union dB, sum_add_distrib]; /-> ⊢ ∑ x ∈ A, ∑ j ∈ B, Pi.single {x, j} (ind L.K) + ∑ x ∈ A, ∑ j ∈ B₁, Pi.single {x, j} (ind L.K) + (∑ x ∈ A₁, ∑ j ∈ B, Pi.single {x, j} (ind L.K) + ∑ x ∈ A₁, ∑ j ∈ B₁, Pi.single {x, j} (ind L.K)) = ∑ x ∈ A, ∑ j ∈ B, Pi.single {x, j} (ind L.K) + ∑ x ∈ A₁, ∑ j ∈ B, Pi.single {x, j} (ind L.K) + (∑ x ∈ A, ∑ j ∈ B₁, Pi.single {x, j} (ind L.K) + ∑ x ∈ A₁, ∑ j ∈ B₁, Pi.single {x, j} (ind L.K)) -/ abel]
    --> ⊢ (↑n + 1)⁻¹ • (cpl L A B + cpl L A₁ B + (cpl L A B₁ + cpl L A₁ B₁)) + ((fld A) y + (fld A₁) y) + ((fld B) z + (fld B₁) z) - ((↑n)⁻¹ • cpl L A B + (fld A) y + (fld B) z + (fld A₁) (y + 2 • b) + (fld B₁) (z + a)) = (↑n + 1)⁻¹ • (cpl L A₁ B - ↑(2 * n) • (fld A₁) b + (cpl L A B₁ - ↑n • (fld B₁) a) + … - (↑n)⁻¹ • cpl L A B)
    simp only [map_add, map_smul]
    --> ⊢ … - (… + ((fld A₁) y + 2 • (fld A₁) b) + ((fld B₁) z + (fld B₁) a)) = …
    match_scalars <;> field
  have s₁ : L.W.Small (7 * L.β) (q₁ - q) := by
    rw [e₁, add_assoc, add_sub_cancel_left]
    --> ⊢ L.W.Small (7 * L.β) ((fld A₁) (y + 2 • b) + (fld B₁) (z + a))
    refine ((small_fld _ (p0.abs_le le_rfl)).add (small_fld _ (p1.abs_le le_rfl))).mono ?_
    --> ⊢ ↑(#A₁) * (L.β * (y + 2 • b) 0) + ↑(#B₁) * (L.β * (z + a) 0) ≤ 7 * L.β
    simp only [cA₁, cB₁, Pi.add_apply, Pi.smul_apply, smul_eq_mul]
    --> ⊢ ↑1 * (L.β * (y 0 + 2 * b 0)) + ↑2 * (L.β * (z 0 + a 0)) ≤ 7 * L.β
    linear_combination L.β * (h.y1 + 2 * k.y1 + 2 * le_of_abs_le (a1 0) + 2 * le_of_abs_le (b1 0))
  have s₃ := ((small_cpl (L := L) A₁ B₁).sub ((small_fld A₁ b1).smul zero_le_two)).sub (small_fld B₁ a1)
  --> s₃ : L.W.Small (↑(#A₁) * (↑(#B₁) * (L.β * 1)) + 2 * (↑(#A₁) * (L.β * 1)) + ↑(#B₁) * (L.β * 1)) (cpl L A₁ B₁ - 2 • (fld A₁) b - (fld B₁) a)
  have s₂ : L.W.Small (10 * L.β) (q₂ - q₁) := by
    rw [dq]
    --> ⊢ L.W.Small (10 * L.β) ((↑n + 1)⁻¹ • (cpl L A₁ B - ↑(#B) • (fld A₁) b + (cpl L B₁ A - ↑(#A) • (fld B₁) a) + (cpl L A₁ B₁ - 2 • (fld A₁) b - (fld B₁) a) - (↑n)⁻¹ • cpl L A B))
    refine ((((((small_cpl _ _).sub ((small_fld _ b1).smul (by positivity))).add
      ((small_cpl _ _).sub ((small_fld _ a1).smul (by positivity)))).add s₃).sub ((small_cpl _ _).smul h.c0)).smul n1).mono ?_
    --> ⊢ (↑n + 1)⁻¹ * (↑(#A₁) * (↑(#B) * (L.β * 1)) + ↑(#B) * (↑(#A₁) * (L.β * 1)) + (↑(#B₁) * (↑(#A) * (L.β * 1)) + ↑(#A) * (↑(#B₁) * (L.β * 1))) + (↑(#A₁) * (↑(#B₁) * (L.β * 1)) + 2 * (↑(#A₁) * (L.β * 1)) + ↑(#B₁) * (L.β * 1)) + (↑n)⁻¹ * (↑(#A) * (↑(#B) * (L.β * 1)))) ≤ 10 * L.β
    rw [cA, cB, cA₁, cB₁]; push_cast; field_simp; /-> ⊢ 2 * (↑n * (1 + 1) ^ 2 + (1 + 1 + 1) + ↑n) ≤ (↑n + 1) * 10 -/ linarith only
  have := L.W.compare (H := H') (B := 72 * L.β * κ - 2 * L.dot a b) (r₁ (rq h)).1 rA.1 fun w hw => ?_
  --> this : L.W.F H' q₁ ≤ L.W.F H' q₂ + (72 * L.β * κ - 2 * (L.dot a) b) / 2
  · have l := lc_le β0 0
    --> l : lc L.β 0 ≤ |0| + 1 / L.β
    rw [abs_zero] at l
    --> l : lc L.β 0 ≤ 0 + 1 / L.β
    linear_combination this - e + 3 * l
  --> w : Finset I → ℕ → ℝ;  hw : w ∈ segment ℝ q₁ q₂
  --> ⊢ (L.W.grad H' w) (q₂ - q₁) ≤ 72 * L.β * κ - 2 * (L.dot a) b
  have c {X} (st : Stable L κ H q X) (u) (v) := st.seg hH (r₁ u) v (s₁.mono (by linarith only [β0]))
    (sub_add_sub_cancel q₂ q₁ q ▸ (s₂.add s₁).mono (by linarith only [β0])) hw
  --> c : ∀ {X : Finset I}, Stable L κ H q X → Rich L (L.x₀ κ) X q → Rich L (L.x₀ κ) X q₂ → Conc L (8 * L.β * κ) H' w X (avg L H q X)
  have ca := ha ▸ c k.stable (rq k) rA
  --> ca : Conc L (8 * L.β * κ) H' w A a
  have cb := hb ▸ c h.stable (rq h) rB
  --> cb : Conc L (8 * L.β * κ) H' w B b
  have u := add_le_add (add_le_add (le_of_abs_le (cb.cavity d2)) (le_of_abs_le (ca.cavity d3.symm))) (le_of_abs_le (s₃ H' w))
  --> u : (L.W.grad H' w) (cpl L A₁ B) - ↑(#B) * (L.W.grad H' w) ((fld A₁) b) + ((L.W.grad H' w) (cpl L B₁ A) - ↑(#A) * (L.W.grad H' w) ((fld B₁) a)) + (L.W.grad H' w) (cpl L A₁ B₁ - 2 • (fld A₁) b - (fld B₁) a) ≤ ↑(#A₁) * (↑(#B) * (8 * L.β * κ)) + ↑(#B₁) * (↑(#A) * (8 * L.β * κ)) + (↑(#A₁) * (↑(#B₁) * (L.β * 1)) + 2 * (↑(#A₁) * (L.β * 1)) + ↑(#B₁) * (L.β * 1))
  have v := ca.bulk cb d1 b1
  --> v : ↑(#A) * ↑(#B) * ((L.dot a) b - 2 * (8 * L.β * κ)) ≤ (L.W.grad H' w) (cpl L A B)
  simp only [dq, map_smul, map_sub, map_add, smul_eq_mul, cA, cB, cA₁, cB₁] at u v ⊢
  --> u : (L.W.grad H' w) (cpl L A₁ B) - ↑(2 * n) * (L.W.grad H' w) ((fld A₁) b) + ((L.W.grad H' w) (cpl L B₁ A) - ↑n * (L.W.grad H' w) ((fld B₁) a)) + ((L.W.grad H' w) (cpl L A₁ B₁) - 2 * (L.W.grad H' w) ((fld A₁) b) - (L.W.grad H' w) ((fld B₁) a)) ≤ ↑1 * (↑(2 * n) * (8 * L.β * κ)) + ↑2 * (↑n * (8 * L.β * κ)) + (↑1 * (↑2 * (L.β * 1)) + 2 * (↑1 * (L.β * 1)) + ↑2 * (L.β * 1))
  --> v : ↑n * ↑(2 * n) * ((L.dot a) b - 2 * (8 * L.β * κ)) ≤ (L.W.grad H' w) (cpl L A B)
  --> ⊢ (↑n + 1)⁻¹ * ((L.W.grad H' w) (cpl L A₁ B) - ↑(2 * n) * (L.W.grad H' w) ((fld A₁) b) + ((L.W.grad H' w) (cpl L B₁ A) - ↑n * (L.W.grad H' w) ((fld B₁) a)) + ((L.W.grad H' w) (cpl L A₁ B₁) - 2 * (L.W.grad H' w) ((fld A₁) b) - (L.W.grad H' w) ((fld B₁) a)) - (↑n)⁻¹ * (L.W.grad H' w) (cpl L A B)) ≤ 72 * L.β * κ - 2 * (L.dot a) b
  rw [inv_mul_le_iff₀ (by positivity)]
  --> ⊢ … - … ≤ (↑n + 1) * (72 * L.β * κ - 2 * (L.dot a) b)
  push_cast at u v ⊢
  --> u : (L.W.grad H' w) (cpl L A₁ B) - 2 * ↑n * (L.W.grad H' w) ((fld A₁) b) + … + … ≤ 1 * (2 * ↑n * (8 * L.β * κ)) + 2 * (↑n * (8 * L.β * κ)) + (1 * (2 * (L.β * 1)) + 2 * (1 * (L.β * 1)) + 2 * (L.β * 1))
  --> v : ↑n * (2 * ↑n) * ((L.dot a) b - 2 * (8 * L.β * κ)) ≤ (L.W.grad H' w) (cpl L A B)
  --> ⊢ (L.W.grad H' w) (cpl L A₁ B) - 2 * ↑n * (L.W.grad H' w) ((fld A₁) b) + … + … - … ≤ …
  linear_combination (norm := exact le_of_eq (by field)) u + (n : ℝ)⁻¹ * v + 2 * le_of_abs_le (L.abs_dot a1 b1) +
    8 * L.β * big + 72 * L.β * κ0.le

end SG

end
end

section -- B.Univ


/-! From the Gaussian free energy to the ground state with couplings ±1. -/
noncomputable section
namespace SG
open Real Finset Filter
open scoped BigOperators

theorem lindeberg {L : Lev} {E ι : Type} [Fintype E] [DecidableEq E] [Fintype ι] [DecidableEq ι] (W : Top L E)
    (e : ι → E) {s : ℝ} (hs : 0 ≤ s) (k : Tiny L.β L.δ s) (S : Finset ι) (H : E → ℝ) :
    |T (gs (∑ a ∈ S, Pi.single (e a) s)) L.δ W.f H - 𝔼 J : ι → Bool, W.f (H + ∑ a ∈ S, (sg (J a) * √s) • bas (e a))| ≤
      #S * (3 * L.δ * s) := by
  have m := L.pos.ne'
  --> m : L.δ ≠ 0
  have l := (L.le_m 0).trans (L.m_le 0)
  --> l : L.δ ≤ L.β
  have p := W.pot.lg
  --> p : LG W.f
  induction S using Finset.induction generalizing H with
  --> ⊢ |T (gs (∑ a ∈ ∅, Pi.single (e a) s)) L.δ W.f H - 𝔼 J, W.f (H + ∑ a ∈ ∅, (sg (J a) * √s) • bas (e a))| ≤ ↑(#∅) * (3 * L.δ * s)
  | empty => simp [T_zero m]
  | insert a S h ih =>
    --> a : ι;  h : a ∉ S
    --> ih : ∀ (H : E → ℝ), |T (gs (∑ a ∈ S, Pi.single (e a) s)) L.δ W.f H - 𝔼 J, W.f (H + ∑ a ∈ S, (sg (J a) * √s) • bas (e a))| ≤ ↑(#S) * (3 * L.δ * s)
    --> ⊢ |T (gs (∑ a ∈ insert a S, Pi.single (e a) s)) L.δ W.f H - 𝔼 J, W.f (H + ∑ a ∈ insert a S, (sg (J a) * √s) • bas (e a))| ≤ ↑(#(insert a S)) * (3 * L.δ * s)
    have c := (((W.reg0 (e a)).t (gs (∑ a ∈ S, Pi.single (e a) s)) L.pos l).line H).coin L.pos l hs k
    --> c : |T (g1 s) L.δ (fun t => T (gs (∑ a ∈ S, Pi.single (e a) s)) L.δ W.f (H + t • bas (e a))) 0 - (T (gs (∑ a ∈ S, Pi.single (e a) s)) L.δ W.f (H + √s • bas (e a)) + T (gs (∑ a ∈ S, Pi.single (e a) s)) L.δ W.f (H + -√s • bas (e a))) / 2| ≤ 3 * L.δ * s
    rw [← T_single _ _ _ _ (by fp), zero_smul, add_zero,
      ← (gs_add (by simpa) (sum_nonneg fun _ _ => by simpa)).tt m p] at c
    --> c : |T (gs (Pi.single (e a) s + ∑ i ∈ S, Pi.single (e i) s)) L.δ W.f H - …| ≤ 3 * L.δ * s
    simp only [sum_insert h, ← add_assoc, card_insert_of_notMem h]
    --> ⊢ |T (gs (Pi.single (e a) s + ∑ a ∈ S, Pi.single (e a) s)) L.δ W.f H - 𝔼 i, W.f (H + (sg (i a) * √s) • bas (e a) + ∑ a ∈ S, (sg (i a) * √s) • bas (e a))| ≤ ↑(#S + 1) * (3 * L.δ * s)
    have v : Function.Involutive fun J : ι → Bool => Function.update J a (!J a) := fun J => by simp
    have u (J : ι → Bool) (c) : ∑ b ∈ S, (sg (Function.update J a c b) * √s) • bas (e b) =
        ∑ b ∈ S, (sg (J b) * √s) • bas (e b) :=
      sum_congr rfl fun b hb => by rw [Function.update_of_ne (ne_of_mem_of_not_mem hb h)]
    have : 2 * 𝔼 J : ι → Bool, W.f (H + (sg (J a) * √s) • bas (e a) + ∑ a ∈ S, (sg (J a) * √s) • bas (e a)) =
        𝔼 J : ι → Bool, W.f (H + √s • bas (e a) + ∑ a ∈ S, (sg (J a) * √s) • bas (e a)) +
        𝔼 J : ι → Bool, W.f (H + (-√s) • bas (e a) + ∑ a ∈ S, (sg (J a) * √s) • bas (e a)) := by
      rw [two_mul]
      --> ⊢ … + 𝔼 J, W.f (H + (sg (J a) * √s) • bas (e a) + …) = 𝔼 J, W.f (H + √s • bas (e a) + …) + 𝔼 J, W.f (H + -√s • bas (e a) + ∑ a ∈ S, (sg (J a) * √s) • bas (e a))
      nth_rw 1 [← Fintype.expect_bijective _ v.bijective _ _ fun _ => rfl]
      --> ⊢ 𝔼 i, W.f (H + (sg (Function.update i a (!i a) a) * √s) • bas (e a) + ∑ a_1 ∈ S, (sg (Function.update i a (!i a) a_1) * √s) • bas (e a_1)) + … = …
      simp only [← expect_add_distrib, u, Function.update_self]
      --> ⊢ 𝔼 i, (W.f (H + ((sg !i a) * √s) • bas (e a) + ∑ b ∈ S, (sg (i b) * √s) • bas (e b)) + W.f (H + (sg (i a) * √s) • bas (e a) + ∑ b ∈ S, (sg (i b) * √s) • bas (e b))) = 𝔼 i, (W.f (H + √s • bas (e a) + ∑ a ∈ S, (sg (i a) * √s) • bas (e a)) + W.f (H + -√s • bas (e a) + ∑ a ∈ S, (sg (i a) * √s) • bas (e a)))
      refine expect_congr rfl fun J _ => ?_
      --> J : ι → Bool;  x✝ : J ∈ univ
      --> ⊢ W.f (H + ((sg !J a) * √s) • bas (e a) + ∑ b ∈ S, (sg (J b) * √s) • bas (e b)) + W.f (H + (sg (J a) * √s) • bas (e a) + ∑ b ∈ S, (sg (J b) * √s) • bas (e b)) = W.f (H + √s • bas (e a) + ∑ a ∈ S, (sg (J a) * √s) • bas (e a)) + W.f (H + -√s • bas (e a) + ∑ a ∈ S, (sg (J a) * √s) • bas (e a))
      cases J a <;> simp [sg]
      --> ⊢ W.f (H + -(√s • bas (e a)) + ∑ x ∈ S, if J x = true then √s • bas (e x) else -(√s • bas (e x))) + W.f (H + √s • bas (e a) + ∑ x ∈ S, if J x = true then √s • bas (e x) else -(√s • bas (e x))) = W.f (H + √s • bas (e a) + ∑ x ∈ S, if J x = true then √s • bas (e x) else -(√s • bas (e x))) + W.f (H + -(√s • bas (e a)) + ∑ x ∈ S, if J x = true then √s • bas (e x) else -(√s • bas (e x)))
      exact add_comm ..
    have := ih (H + √s • bas (e a))
    --> this : |T (gs (∑ a ∈ S, Pi.single (e a) s)) L.δ W.f (H + √s • bas (e a)) - …| ≤ ↑(#S) * (3 * L.δ * s)
    have := ih (H + (-√s) • bas (e a))
    --> this : |T (gs (∑ a ∈ S, Pi.single (e a) s)) L.δ W.f (H + -√s • bas (e a)) - 𝔼 J, W.f (H + -√s • bas (e a) + …)| ≤ ↑(#S) * (3 * L.δ * s)
    push_cast
    --> ⊢ … ≤ (↑(#S) + 1) * (3 * L.δ * s)
    rw [abs_le] at *
    --> c : -(3 * L.δ * s) ≤ … ∧ T (gs (Pi.single (e a) s + ∑ i ∈ S, Pi.single (e i) s)) L.δ W.f H - (T (gs (∑ a ∈ S, Pi.single (e a) s)) L.δ W.f (H + √s • bas (e a)) + T (gs (∑ a ∈ S, Pi.single (e a) s)) L.δ W.f (H + -√s • bas (e a))) / 2 ≤ 3 * L.δ * s
    --> this✝ : -(↑(#S) * (3 * L.δ * s)) ≤ T (gs (∑ a ∈ S, Pi.single (e a) s)) L.δ W.f (H + √s • bas (e a)) - 𝔼 J, W.f (H + √s • bas (e a) + ∑ a ∈ S, (sg (J a) * √s) • bas (e a)) ∧ T (gs (∑ a ∈ S, Pi.single (e a) s)) L.δ W.f (H + √s • bas (e a)) - 𝔼 J, W.f (H + √s • bas (e a) + ∑ a ∈ S, (sg (J a) * √s) • bas (e a)) ≤ ↑(#S) * (3 * L.δ * s)
    --> this : -(↑(#S) * (3 * L.δ * s)) ≤ … ∧ T (gs (∑ a ∈ S, Pi.single (e a) s)) L.δ W.f (H + -√s • bas (e a)) - 𝔼 J, W.f (H + -√s • bas (e a) + ∑ a ∈ S, (sg (J a) * √s) • bas (e a)) ≤ ↑(#S) * (3 * L.δ * s)
    --> ⊢ -((↑(#S) + 1) * (3 * L.δ * s)) ≤ … ∧ T (gs (Pi.single (e a) s + ∑ a ∈ S, Pi.single (e a) s)) L.δ W.f H - 𝔼 i, W.f (H + (sg (i a) * √s) • bas (e a) + ∑ a ∈ S, (sg (i a) * √s) • bas (e a)) ≤ (↑(#S) + 1) * (3 * L.δ * s)
    constructor <;> linarith

/-- The free energy of `n` and `2 * n` spins. -/
def Lev.free (L : Lev) {I : Type} [Fintype I] [DecidableEq I] (n : ℕ) (A B : Finset I) : ℝ :=
  L.W.F (mag A + mag B) ((n : ℝ)⁻¹ • cpl L A B)

theorem universal (L : Lev) : ∀ᶠ n : ℕ in atTop, ∃ A B : Finset (Fin n ⊕ Fin (2 * n)), Disjoint A B ∧ #A = n ∧ #B = 2 * n ∧
    |L.free n A B + L.β * n - Problem.meanBest n| ≤ n * (6 * L.δ + 3 / L.β) := by
  filter_upwards [tendsto_inv_atTop_nhds_zero_nat.eventually (eventually_tiny L.β L.pos), eventually_gt_atTop 0] with n k hn
  --> n : ℕ;  k : Tiny L.β L.δ (↑n)⁻¹;  hn : 0 < n
  refine ⟨univ.map .inl, univ.map .inr, disjoint_map_inl_map_inr .., by simp, by simp, ?_⟩
  --> ⊢ |L.free n (Finset.map Function.Embedding.inl univ) (Finset.map Function.Embedding.inr univ) + L.β * ↑n - Problem.meanBest n| ≤ ↑n * (6 * L.δ + 3 / L.β)
  let e (a : Fin n × Fin (2 * n)) : Finset (Fin n ⊕ Fin (2 * n)) := {.inl a.1, .inr a.2}
  have e1 : (n : ℝ)⁻¹ • cpl L (univ.map .inl) (univ.map .inr) = bump L.K (∑ a, Pi.single (e a) (n : ℝ)⁻¹) := by
    ext; /-> x✝¹ : Finset (Fin n ⊕ Fin (2 * n))  ⊢ ((↑n)⁻¹ • …) x✝¹ x✝ = bump L.K (∑ a, Pi.single (e a) (↑n)⁻¹) x✝¹ x✝ -/ simp [cpl, bump, Fintype.sum_prod_type, Pi.single_apply, ite_apply, mul_sum, sum_mul, e]
  have e2 : ∑ x, (∑ a, Pi.single (e a) (n : ℝ)⁻¹ : _ → ℝ) x = 2 * n := by
    simp only [Finset.sum_apply]; rw [sum_comm]; simp; /-> ⊢ ↑n * (2 * ↑n) * (↑n)⁻¹ = 2 * ↑n -/ field
  --> e2 : ∑ x, (∑ a, Pi.single (e a) (↑n)⁻¹) x = 2 * ↑n
  rw [Lev.free, e1, F_last, e2]
  --> ⊢ |T (gs (∑ a, Pi.single (e a) (↑n)⁻¹)) L.δ L.W.f (mag … + mag …) - L.β / 2 * (2 * ↑n) + L.β * ↑n - Problem.meanBest n| ≤ ↑n * (6 * L.δ + 3 / L.β)
  set H : Finset (Fin n ⊕ Fin (2 * n)) → ℝ := mag (univ.map .inl) + mag (univ.map .inr)
  --> ⊢ |T (gs (∑ a, Pi.single (e a) (↑n)⁻¹)) L.δ L.W.f H - L.β / 2 * (2 * ↑n) + L.β * ↑n - Problem.meanBest n| ≤ ↑n * (6 * L.δ + 3 / L.β)
  have l := (lindeberg L.W e (by positivity) k univ H).trans_eq (show _ = n * (6 * L.δ) by simp; /-> ⊢ ↑n * (2 * ↑n) * (3 * L.δ * (↑n)⁻¹) = ↑n * (6 * L.δ) -/ field)
  --> l : |T (gs (∑ a, Pi.single (e a) (↑n)⁻¹)) L.δ L.W.f H - 𝔼 J, L.W.f (H + ∑ a, (sg (J a) * √(↑n)⁻¹) • bas (e a))| ≤ ↑n * (6 * L.δ)
  suffices |𝔼 J : Fin n × Fin (2 * n) → Bool, L.W.f (H + ∑ a, (sg (J a) * √(n : ℝ)⁻¹) • bas (e a)) - Problem.meanBest n| ≤
      n * (3 / L.β) by
    --> this : |𝔼 J, L.W.f (H + ∑ a, (sg (J a) * √(↑n)⁻¹) • bas (e a)) - Problem.meanBest n| ≤ ↑n * (3 / L.β)
    rw [abs_le] at *
    --> l : -(↑n * (6 * L.δ)) ≤ … ∧ T (gs (∑ a, Pi.single (e a) (↑n)⁻¹)) L.δ L.W.f H - 𝔼 J, L.W.f (H + ∑ a, (sg (J a) * √(↑n)⁻¹) • bas (e a)) ≤ ↑n * (6 * L.δ)
    --> this : -(↑n * (3 / L.β)) ≤ … ∧ 𝔼 J, L.W.f (H + ∑ a, (sg (J a) * √(↑n)⁻¹) • bas (e a)) - Problem.meanBest n ≤ ↑n * (3 / L.β)
    --> ⊢ -(↑n * (6 * L.δ + 3 / L.β)) ≤ … ∧ T (gs (∑ a, Pi.single (e a) (↑n)⁻¹)) L.δ L.W.f H - L.β / 2 * (2 * ↑n) + L.β * ↑n - Problem.meanBest n ≤ ↑n * (6 * L.δ + 3 / L.β)
    constructor <;> linarith
  rw [Problem.meanBest, ← Fintype.expect_equiv (Equiv.curry ..) _ _ fun _ => rfl, ← expect_sub_distrib]
  --> ⊢ |𝔼 i, (L.W.f (H + ∑ a, (sg (i a) * √(↑n)⁻¹) • bas (e a)) - ⨆ σ, ⨆ τ, Problem.gain ((Equiv.curry (Fin n) (Fin (2 * n)) Bool) i) σ τ)| ≤ ↑n * (3 / L.β)
  refine (abs_expect_le ..).trans (expect_le univ_nonempty fun J _ => ?_)
  --> J : Fin n × Fin (2 * n) → Bool;  x✝ : J ∈ univ
  --> ⊢ |L.W.f (H + ∑ a, (sg (J a) * √(↑n)⁻¹) • bas (e a)) - ⨆ σ, ⨆ τ, Problem.gain (… J) σ τ| ≤ ↑n * (3 / L.β)
  have g (σ : Fin n ⊕ Fin (2 * n) → Bool) : energy (fun e => ∏ i ∈ e, sg (σ i)) (H + ∑ a, (sg (J a) * √(n : ℝ)⁻¹) • bas (e a)) =
      Problem.gain (Equiv.curry _ _ _ J) (σ ∘ .inl) (σ ∘ .inr) := by
    simp [H, mag, Problem.gain, e, show Problem.sign = sg from rfl, Fintype.sum_prod_type, ← mul_sum,
      mul_right_comm _ (√n)⁻¹, ← sum_mul, ← mul_assoc]
    --> ⊢ 4⁻¹ * ∑ i, sg (σ (Sum.inl i)) + 4⁻¹ * ∑ i, sg (σ (Sum.inr i)) + (∑ i, ∑ i_1, sg (J (i, i_1)) * sg (σ (Sum.inl i)) * sg (σ (Sum.inr i_1))) * (√↑n)⁻¹ = (∑ x, ∑ x_1, sg (J (x, x_1)) * sg (σ (Sum.inl x)) * sg (σ (Sum.inr x_1))) / √↑n + (∑ i, sg (σ (Sum.inl i)) + ∑ i, sg (σ (Sum.inr i))) / 4
    ring
  --> g : ∀ (σ : Fin n ⊕ Fin (2 * n) → Bool), (energy fun e => ∏ i ∈ e, sg (σ i)) (H + ∑ a, (sg (J a) * √(↑n)⁻¹) • bas (e a)) = Problem.gain ((Equiv.curry (Fin n) (Fin (2 * n)) Bool) J) (σ ∘ Sum.inl) (σ ∘ Sum.inr)
  rw [abs_of_nonneg, sub_le_iff_le_add']
  --> ⊢ … ≤ (⨆ σ, …) + ↑n * (3 / L.β)
  · refine (top_le fun σ => (g σ).trans_le (le_ciSup_of_le (Finite.bddAbove_range _) (σ ∘ .inl) ?_)).trans_eq
      (congrArg _ (by simp; /-> ⊢ (↑n + 2 * ↑n) / L.β = ↑n * (3 / L.β) -/ ring))
    --> σ : Fin n ⊕ Fin (2 * n) → Bool
    --> ⊢ Problem.gain … (σ ∘ Sum.inl) (σ ∘ Sum.inr) ≤ ⨆ τ, Problem.gain ((Equiv.curry (Fin n) (Fin (2 * n)) Bool) J) (σ ∘ Sum.inl) τ
    exact le_ciSup (Finite.bddAbove_range _) _
  --> ⊢ 0 ≤ L.W.f (H + ∑ a, (sg (J a) * √(↑n)⁻¹) • bas (e a)) - ⨆ σ, ⨆ τ, Problem.gain ((Equiv.curry (Fin n) (Fin (2 * n)) Bool) J) σ τ
  · exact sub_nonneg.2 (ciSup_le fun σ => ciSup_le fun τ => (g (Sum.elim σ τ)).ge.trans (le_top _ _))

theorem free_crude (L : Lev) {I : Type} [Fintype I] [DecidableEq I] {n : ℕ} {A B : Finset I} (hn : 0 < n)
    (a : #A = n) (b : #B = 2 * n) : |L.free n A B - L.W.F (0 : Finset I → ℝ) 0| ≤ n * (L.β + 3 / 4) := by
  have p : 0 ≤ (n : ℝ)⁻¹ := by positivity
  have x := lip_mag (L := L) 0 A 0
  --> x : |L.W.F (0 + mag A) 0 - L.W.F 0 0| ≤ ↑(#A) / 4
  rw [zero_add] at x
  --> x : |L.W.F (mag A) 0 - L.W.F 0 0| ≤ ↑(#A) / 4
  grw [Lev.free, abs_sub_le _ (L.W.F (mag A) 0), x, abs_sub_le _ (L.W.F (mag A + mag B) 0), lip_mag,
    Top.Small.lip (by rw [sub_zero]; exact (small_cpl A B).smul p) L.sys_zero ((sys_cpl A B).smul p), a, b]
  --> ⊢ (↑n)⁻¹ * (↑n * (↑(2 * n) * (L.β * 1))) / 2 + ↑(2 * n) / 4 + ↑n / 4 ≤ ↑n * (L.β + 3 / 4)
  exact le_of_eq (by push_cast; /-> ⊢ (↑n)⁻¹ * (↑n * (2 * ↑n * (L.β * 1))) / 2 + 2 * ↑n / 4 + ↑n / 4 = ↑n * (L.β + 3 / 4) -/ field)

theorem bounded : IsBoundedUnder (· ≤ ·) atTop fun n : ℕ => |Problem.meanBest n / n| := by
  obtain ⟨L, b, d⟩ := exists_lev one_pos one_pos
  --> L : Lev;  b : L.β = 1;  d : L.δ ≤ 1
  refine isBoundedUnder_of_eventually_le (a := 20) ?_
  --> ⊢ ∀ᶠ (x : ℕ) in atTop, |Problem.meanBest x / ↑x| ≤ 20
  filter_upwards [universal L, eventually_gt_atTop 0] with n ⟨A, B, _, x, y, h⟩ hn
  --> n : ℕ;  A B : Finset (Fin n ⊕ Fin (2 * n));  left✝ : Disjoint A B;  x : #A = n;  y : #B = 2 * n
  --> h : |L.free n A B + L.β * ↑n - Problem.meanBest n| ≤ ↑n * (6 * L.δ + 3 / L.β);  hn : 0 < n
  --> ⊢ |Problem.meanBest n / ↑n| ≤ 20
  have c := free_crude L hn x y
  --> c : |L.free n A B - L.W.F 0 0| ≤ ↑n * (L.β + 3 / 4)
  have z := F_zero (L := L) (I := Fin n ⊕ Fin (2 * n))
  --> z : 0 ≤ L.W.F 0 0 ∧ L.W.F 0 0 ≤ ↑(Fintype.card (Fin n ⊕ Fin (2 * n))) / L.β
  have p : (0 : ℝ) < n := by positivity
  grw [d] at h
  --> h : |L.free n A B + L.β * ↑n - Problem.meanBest n| ≤ ↑n * (6 * 1 + 3 / L.β)
  rw [abs_div, abs_of_pos p, div_le_iff₀ p]
  --> ⊢ |Problem.meanBest n| ≤ 20 * ↑n
  simp only [b, abs_le, Fintype.card_sum, Fintype.card_fin] at h c z ⊢
  --> h : -(↑n * (6 * 1 + 3 / 1)) ≤ L.free n A B + 1 * ↑n - Problem.meanBest n ∧ L.free n A B + 1 * ↑n - Problem.meanBest n ≤ ↑n * (6 * 1 + 3 / 1)
  --> c : -(↑n * (1 + 3 / 4)) ≤ L.free n A B - L.W.F 0 0 ∧ L.free n A B - L.W.F 0 0 ≤ ↑n * (1 + 3 / 4)
  --> z : 0 ≤ L.W.F 0 0 ∧ L.W.F 0 0 ≤ ↑(n + 2 * n) / 1
  --> ⊢ -(20 * ↑n) ≤ Problem.meanBest n ∧ Problem.meanBest n ≤ 20 * ↑n
  push_cast at z
  --> z : 0 ≤ L.W.F 0 0 ∧ L.W.F 0 0 ≤ (↑n + 2 * ↑n) / 1
  constructor <;> linarith

theorem value_le (L : Lev) {U : ℝ} (h : ∀ᶠ n : ℕ in atTop, ∀ (I : Type) [Fintype I] [DecidableEq I] (A B : Finset I),
    Fintype.card I = 3 * n → Disjoint A B → #A = n → #B = 2 * n → L.free n A B ≤ n * U) :
    value ≤ U + L.β + (6 * L.δ + 3 / L.β) := by
  refine limsup_le_of_le (isBoundedUnder_le_abs.1 bounded).2.isCoboundedUnder_le ?_
  --> ⊢ ∀ᶠ (n : ℕ) in atTop, Problem.meanBest n / ↑n ≤ U + L.β + (6 * L.δ + 3 / L.β)
  filter_upwards [universal L, eventually_gt_atTop 0, h] with n ⟨A, B, d, x, y, k⟩ hn h
  --> n : ℕ;  A B : Finset (Fin n ⊕ Fin (2 * n));  d : Disjoint A B;  x : #A = n;  y : #B = 2 * n
  --> k : |L.free n A B + L.β * ↑n - Problem.meanBest n| ≤ ↑n * (6 * L.δ + 3 / L.β);  hn : 0 < n
  --> h : ∀ (I : Type) [inst : Fintype I] [inst_1 : DecidableEq I] (A B : Finset I), Fintype.card I = 3 * n → Disjoint A B → #A = n → #B = 2 * n → L.free n A B ≤ ↑n * U
  rw [div_le_iff₀ (by positivity)]
  --> ⊢ Problem.meanBest n ≤ (U + L.β + (6 * L.δ + 3 / L.β)) * ↑n
  linear_combination (abs_le.1 k).1 + h _ A B (by simp; ring) d x y

theorem le_value (L : Lev) {U : ℝ} (h : ∀ᶠ n : ℕ in atTop, ∀ (I : Type) [Fintype I] [DecidableEq I] (A B : Finset I),
    Disjoint A B → #A = n → #B = 2 * n → n * U ≤ L.free n A B) : U + L.β - (6 * L.δ + 3 / L.β) ≤ value := by
  refine le_limsup_of_frequently_le (Eventually.frequently ?_) (isBoundedUnder_le_abs.1 bounded).1
  --> ⊢ ∀ᶠ (x : ℕ) in atTop, U + L.β - (6 * L.δ + 3 / L.β) ≤ Problem.meanBest x / ↑x
  filter_upwards [universal L, eventually_gt_atTop 0, h] with n ⟨A, B, d, x, y, k⟩ hn h
  --> n : ℕ;  A B : Finset (Fin n ⊕ Fin (2 * n));  d : Disjoint A B;  x : #A = n;  y : #B = 2 * n
  --> k : |L.free n A B + L.β * ↑n - Problem.meanBest n| ≤ ↑n * (6 * L.δ + 3 / L.β);  hn : 0 < n
  --> h : ∀ (I : Type) [inst : Fintype I] [inst_1 : DecidableEq I] (A B : Finset I), Disjoint A B → #A = n → #B = 2 * n → ↑n * U ≤ L.free n A B
  --> ⊢ U + L.β - (6 * L.δ + 3 / L.β) ≤ Problem.meanBest n / ↑n
  rw [le_div_iff₀ (by positivity)]
  --> ⊢ (U + L.β - (6 * L.δ + 3 / L.β)) * ↑n ≤ Problem.meanBest n
  linear_combination (abs_le.1 k).2 + h _ A B d x y

end SG

end
end

section -- B.ASS


/-! The lower bound, by adding spins one at a time. -/
noncomputable section
namespace SG
open Real Finset Filter

variable {L : Lev} {κ θ s M : ℝ}

/-- `M` is below the inf-sup of the Parisi functional. -/
def Lev.Below (L : Lev) (M : ℝ) : Prop := ∀ a, L.Path a → a 0 ≤ 1 → 0.018 ≤ a L.K → ∃ p, L.Path p ∧ p 0 ≤ 2 ∧
  (1 / 4) ^ 2 ≤ p L.K ∧ M ≤ L.phi (1 / 4) p + 2 * L.phi (1 / 4) a + L.dot a p / 2

theorem Lev.Below.critical (hM : L.Below M) (f : Fine L κ θ s) {I : Type} [Fintype I] [DecidableEq I] {A B : Finset I}
    {n : ℕ} {y z H q} (h : Cav L κ (n : ℝ)⁻¹ A B y z H q) (k : Cav L κ (n : ℝ)⁻¹ B A z y H q) (n0 : 0 < n)
    (cA : #A = n) (cB : #B = 2 * n) (y1 : y 0 ≤ θ) (z1 : z 0 ≤ θ) :
    M - 25 * θ - L.β * (y 0 + z 0) ≤ L.phi (1 / 4) (y + (2 : ℝ) • avg L H q B) + 2 * L.phi (1 / 4) (z + avg L H q A) +
      L.dot (avg L H q A) (avg L H q B) := by
  have eA : (n : ℝ)⁻¹ * #A = 1 := by rw [cA]; /-> ⊢ (↑n)⁻¹ * ↑n = 1 -/ field
  have eB : (n : ℝ)⁻¹ * #B = 2 := by rw [cB]; push_cast; /-> ⊢ (↑n)⁻¹ * (2 * ↑n) = 2 -/ field
  have ma := h.magnet (t := 0.175) (M := 0.135) f (by omega) (by norm_num) (by norm_num)
    (by linarith only [eB, y1, f.θ1]) (by norm_num) (by norm_num)
  --> ma : 0.135 ^ 2 ≤ avg L H q A L.K
  have mb := k.magnet (t := 0.247) (M := 0.18) f (by omega) (by norm_num) (by norm_num)
    (by linarith only [eA, z1, f.θ1]) (by norm_num) (by norm_num)
  --> mb : 0.18 ^ 2 ≤ avg L H q B L.K
  obtain ⟨p, hp, p2, pK, l⟩ := hM (avg L H q A) path_avg avg_le (by linarith only [ma])
  --> p : ℕ → ℝ;  hp : L.Path p;  p2 : p 0 ≤ 2;  pK : (1 / 4) ^ 2 ≤ p L.K
  --> l : M ≤ L.phi (1 / 4) p + 2 * L.phi (1 / 4) (avg L H q A) + (L.dot (avg L H q A)) p / 2
  have c (j) (hj : j ≤ L.K) := abs_le.1 (h.critical f (by omega) hj)
  --> c : ∀ j ≤ L.K, -(12 * θ) ≤ (L.dot (avg L H q A - L.ov (1 / 4) (y + ((↑n)⁻¹ * ↑(#B)) • avg L H q B))) (ind j) ∧ (L.dot (avg L H q A - L.ov (1 / 4) (y + ((↑n)⁻¹ * ↑(#B)) • avg L H q B))) (ind j) ≤ 12 * θ
  have r := h.path
  --> r : L.Path (y + ((↑n)⁻¹ * ↑(#B)) • avg L H q B)
  rw [eB] at c r
  --> c : ∀ j ≤ L.K, -(12 * θ) ≤ (L.dot (avg L H q A - L.ov (1 / 4) (y + 2 • avg L H q B))) (ind j) ∧ (L.dot (avg L H q A - L.ov (1 / 4) (y + 2 • avg L H q B))) (ind j) ≤ 12 * θ
  --> r : L.Path (y + 2 • avg L H q B)
  have u := L.concave r hp (by simp only [Pi.add_apply, Pi.smul_apply, smul_eq_mul]; linarith only [mb, h.py.nonneg L.K]) pK
  --> u : L.phi (1 / 4) p + (L.dot (L.ov (1 / 4) (y + 2 • avg L H q B))) p / 2 ≤ L.phi (1 / 4) (y + 2 • avg L H q B) + (L.dot (L.ov (1 / 4) (y + 2 • avg L H q B))) (y + 2 • avg L H q B) / 2
  have v := r.dot_le (q := -(avg L H q A - L.ov (1 / 4) (y + (2 : ℝ) • avg L H q B))) fun j hj => by
    --> j : ℕ;  hj : j ≤ L.K
    --> ⊢ (L.dot (-(avg L H q A - L.ov (1 / 4) (y + 2 • avg L H q B)))) (ind j) ≤ ?m.500
    rw [map_neg]; /-> ⊢ (-L.dot (avg L H q A - L.ov (1 / 4) (y + 2 • avg L H q B))) (ind j) ≤ ?m.500 -/ exact neg_le.1 (c j hj).1
  --> v : (L.dot (-(avg L H q A - L.ov (1 / 4) (y + 2 • avg L H q B)))) (y + 2 • avg L H q B) ≤ (y + 2 • avg L H q B) 0 * (12 * θ)
  have w := hp.dot_le fun j hj => (c j hj).2
  --> w : (L.dot (avg L H q A - L.ov (1 / 4) (y + 2 • avg L H q B))) p ≤ p 0 * (12 * θ)
  have x := L.lip (h := 1 / 4) (q := avg L H q A) (q' := z + avg L H q A) (A := z 0) path_avg (h.pz.add path_avg)
    (by simpa using h.pz.abs_le le_rfl)
  --> x : L.phi (1 / 4) (avg L H q A) ≤ L.phi (1 / 4) (z + avg L H q A) + L.β * z 0 / 2
  have d := le_of_abs_le (L.abs_dot (p := avg L H q A) (path_avg.abs_le avg_le) (h.py.abs_le le_rfl))
  --> d : (L.dot (avg L H q A)) y ≤ L.β * (1 * y 0)
  simp only [map_neg, map_add, map_sub, map_smul, LinearMap.sub_apply, LinearMap.neg_apply, Pi.add_apply, Pi.smul_apply,
    smul_eq_mul] at u v w
  --> u : … ≤ L.phi (1 / 4) (y + 2 • avg L H q B) + (… y + 2 * (L.dot (L.ov (1 / 4) (y + 2 • avg L H q B))) (avg L H q B)) / 2
  --> v : -((L.dot (avg L H q A)) y - (L.dot (L.ov (1 / 4) (y + 2 • avg L H q B))) y) + 2 * -((L.dot (avg L H q A)) (avg L H q B) - (L.dot (L.ov (1 / 4) (y + 2 • avg L H q B))) (avg L H q B)) ≤ (y 0 + 2 * avg L H q B 0) * (12 * θ)
  --> w : (L.dot (avg L H q A)) p - (L.dot (L.ov (1 / 4) (y + 2 • avg L H q B))) p ≤ p 0 * (12 * θ)
  have θ0 := f.θ0
  --> θ0 : 0 < θ
  have b1 : avg L H q B 0 ≤ 1 := avg_le
  linear_combination l + u + v / 2 + w / 2 + 2 * x + d / 2 + 6 * θ * (p2 + y1 + f.θ1 + 2 * b1) + 0.9994 * θ0 +
    mul_nonneg L.β_pos.le (h.py.nonneg 0) / 2

theorem exists_near_max {X : Type*} {p : X → Prop} {g : X → ℝ} {C : ℝ} (h : ∀ x, p x → g x ≤ C) {x : X} (hx : p x) :
    ∃ y, p y ∧ g x ≤ g y ∧ ∀ z, p z → g z ≤ g y + 1 := by
  have l := Real.isLUB_sSup (s := g '' {x | p x}) ⟨_, x, hx, rfl⟩ ⟨C, Set.forall_mem_image.2 h⟩
  --> l : IsLUB (g '' {x | p x}) (sSup (g '' {x | p x}))
  obtain ⟨_, ⟨y, hy, rfl⟩, k, -⟩ := l.exists_between_sub_self one_pos
  --> y : X;  hy : y ∈ {x | p x};  k : sSup (g '' {x | p x}) - 1 < g y
  rcases le_total (g x) (g y) with c | c
  --> c : g x ≤ g y
  exacts [⟨y, hy, c, fun z hz => by linarith [l.1 ⟨z, hz, rfl⟩]⟩, ⟨x, hx, le_rfl, fun z hz => by linarith [l.1 ⟨z, hz, rfl⟩]⟩]

def obj (L : Lev) (κ : ℝ) {I : Type} [Fintype I] [DecidableEq I] (n : ℕ) (A B : Finset I) (y : Bool → ℕ → ℝ) : ℝ :=
  L.W.F (mag A + mag B) ((n : ℝ)⁻¹ • cpl L A B + fld A (y false) + fld B (y true)) +
    n * (-(2 * L.β) * (y false 0 + y true 0)) - n * pen L κ y

theorem obj_near {I : Type} [Fintype I] [DecidableEq I] {n : ℕ} {A B : Finset I} {y} (hy : L.Sys y)
    (cA : #A = n) (cB : #B = 2 * n) (κ) :
    L.free n A B - 3 * n * L.β * (y false 0 + y true 0) - n * pen L κ y ≤ obj L κ n A B y ∧
    obj L κ n A B y ≤ L.free n A B - n * L.β * (y false 0 + y true 0) - n * pen L κ y := by
  have := (small_flds (A := (cond · B A)) (n := n) hy (by simp; omega)).lip'
    ((sys_cpl A B).smul (c := (n : ℝ)⁻¹) (by positivity)) (hy.flds _) (mag A + mag B)
  --> this : |L.W.F (mag A + mag B) ((↑n)⁻¹ • cpl L A B + flds (fun x => bif x then B else A) y) - L.W.F (mag A + mag B) ((↑n)⁻¹ • cpl L A B)| ≤ 2 * ↑n * L.β * (y false 0 + y true 0) / 2
  simp only [flds_eq true, Bool.not, cond, ← add_assoc, abs_le] at this
  --> this : -(… / 2) ≤ L.W.F (mag A + mag B) ((↑n)⁻¹ • cpl L A B + (fld A) (y false) + (fld B) (y true)) - L.W.F (mag A + mag B) ((↑n)⁻¹ • cpl L A B) ∧ L.W.F (mag A + mag B) ((↑n)⁻¹ • cpl L A B + (fld A) (y false) + (fld B) (y true)) - L.W.F (mag A + mag B) ((↑n)⁻¹ • cpl L A B) ≤ 2 * ↑n * L.β * (y false 0 + y true 0) / 2
  unfold obj Lev.free
  constructor <;> linarith

theorem obj_le {I : Type} [Fintype I] [DecidableEq I] {n : ℕ} {A B : Finset I} (cA : #A = n) (cB : #B = 2 * n)
    (κ0 : 0 < κ) (y) (hy : L.Sys y) : obj L κ n A B y ≤ L.free n A B := by
  have := L.β_pos
  --> this : 0 < L.β
  linear_combination (obj_near hy cA cB κ).2 + n * L.β * ((hy false).nonneg 0 + (hy true).nonneg 0) +
    (n : ℝ) * pen_nonneg (L := L) κ0 y

theorem ass_step (hM : L.Below M) (f : Fine L κ θ s) : ∀ᶠ n : ℕ in atTop,
    ∀ {I : Type} [Fintype I] [DecidableEq I] {A B A₁ B₁ : Finset I} {y}, L.Sys y → #A = n → #B = 2 * n → #A₁ = 1 → #B₁ = 2 →
    Disjoint A A₁ → Disjoint B B₁ → Disjoint (A ∪ A₁) (B ∪ B₁) →
    ∃ y', L.Sys y' ∧ obj L κ n A B y + (M - 3 / L.β - 33 * θ) ≤ obj L κ (n + 1) (A ∪ A₁) (B ∪ B₁) y' := by
  have κ0 := f.κ0
  --> κ0 : 0 < κ
  have β0 := L.β_pos
  --> β0 : 0 < L.β
  have β1 : 1 ≤ L.β := by linarith [f.big]
  have κθ : 8 * L.β * κ ≤ θ := f.κ1.trans (mul_le_of_le_one_right f.θ0.le f.s_le)
  filter_upwards [contact κ0 (by nlinarith [f.θ1]) β1 f.δ1, eventually_gt_atTop 0,
    (tendsto_natCast_atTop_atTop.const_mul_atTop κ0).eventually_ge_atTop 1]
    with n con n0 big I _ _ A B A₁ B₁ y₀ hy₀ cA cB cA₁ cB₁ dA dB d
  --> n : ℕ;  n0 : 0 < n;  big : 1 ≤ κ * ↑n;  I : Type;  A B A₁ B₁ : Finset I;  y₀ : Bool → ℕ → ℝ
  --> hy₀ : L.Sys y₀;  cA : #A = n;  cB : #B = 2 * n;  cA₁ : #A₁ = 1;  cB₁ : #B₁ = 2;  dA : Disjoint A A₁
  --> dB : Disjoint B B₁;  d : Disjoint (A ∪ A₁) (B ∪ B₁)
  --> ⊢ ∃ y', L.Sys y' ∧ obj L κ n A B y₀ + (M - 3 / L.β - 33 * θ) ≤ obj L κ (n + 1) (A ∪ A₁) (B ∪ B₁) y'
  obtain ⟨y, hy, l, m⟩ := exists_near_max (obj_le cA cB κ0) hy₀
  --> y : Bool → ℕ → ℝ;  hy : L.Sys y;  l : obj L κ n A B y₀ ≤ obj L κ n A B y
  --> m : ∀ (z : Bool → ℕ → ℝ), L.Sys z → obj L κ n A B z ≤ obj L κ n A B y + 1
  have p0 := pen_nonneg (L := L) κ0 y
  --> p0 : 0 ≤ pen L κ y
  have small : L.β * (y false 0 + y true 0) + pen L κ y ≤ θ := by
    obtain ⟨z, hz, z0, zκ⟩ := exists_ramp L κ0
    --> z : Bool → ℕ → ℝ;  hz : L.Sys z;  z0 : pen L κ z = 0;  zκ : ∀ (b : Bool), z b 0 = κ
    have := (obj_near hz cA cB κ).1
    --> this : L.free n A B - 3 * ↑n * L.β * (z false 0 + z true 0) - ↑n * pen L κ z ≤ obj L κ n A B z
    rw [z0, zκ, zκ] at this
    --> this : L.free n A B - 3 * ↑n * L.β * (κ + κ) - ↑n * 0 ≤ obj L κ n A B z
    refine le_of_mul_le_mul_left (a := (n : ℝ)) ?_ (by positivity)
    --> ⊢ ↑n * (L.β * (y false 0 + y true 0) + pen L κ y) ≤ ↑n * θ
    linear_combination this + m z hz + (obj_near hy cA cB κ).2 + β1 + L.β * big + (n : ℝ) * κθ + n * L.β * κ0.le
  have y1 (b) : y b 0 ≤ θ := by
    cases b <;> nlinarith only [small, p0, β1, (hy false).nonneg 0, (hy true).nonneg 0]
  have y2 (b) : y b 0 ≤ 1 := by linarith only [y1 b, f.θ1]
  have e (q y) : q + flds (cond · B A) y = q + fld A (y false) + fld B (y true) := by rw [flds_eq true, add_assoc]; /-> ⊢ q + ((fld (bif !true then B else A)) (y !true) + (fld (bif true then B else A)) (y true)) = q + ((fld A) (y false) + (fld B) (y true)) -/ rfl
  obtain ⟨ℓ, hℓ⟩ : ∃ ℓ : (Bool → ℕ → ℝ) →ₗ[ℝ] ℝ, ∀ y, ℓ y = -(2 * L.β) * (y false 0 + y true 0) :=
    ⟨⟨⟨fun y => -(2 * L.β) * (y false 0 + y true 0), fun _ _ => by dsimp; ring⟩, fun _ _ => by dsimp; ring⟩, fun _ => rfl⟩
  have con := con (cond · B A) (mag A + mag B) ((n : ℝ)⁻¹ • cpl L A B) y ℓ
    (by simp; omega) (by simp; omega) ((sys_cpl _ _).smul (by positivity)) hy (by simp [hℓ, dir, ind]) fun z hz => by
      --> z : Bool → ℕ → ℝ;  hz : L.Sys z
      --> ⊢ L.W.F (mag A + mag B) ((↑n)⁻¹ • cpl L A B + flds (fun x => bif x then B else A) z) + ↑n * ℓ z - ↑n * pen L κ z ≤ L.W.F (mag A + mag B) ((↑n)⁻¹ • cpl L A B + flds (fun x => bif x then B else A) y) + ↑n * ℓ y - ↑n * pen L κ y + 20 * L.β
      have := m z hz
      --> this : obj L κ n A B z ≤ obj L κ n A B y + 1
      unfold obj at this
      --> this : L.W.F (mag A + mag B) ((↑n)⁻¹ • cpl L A B + (fld A) (z false) + (fld B) (z true)) + ↑n * (-(2 * L.β) * (z false 0 + z true 0)) - ↑n * pen L κ z ≤ L.W.F (mag A + mag B) ((↑n)⁻¹ • cpl L A B + (fld A) (y false) + (fld B) (y true)) + ↑n * (-(2 * L.β) * (y false 0 + y true 0)) - ↑n * pen L κ y + 1
      rw [e, e, hℓ, hℓ]; /-> ⊢ L.W.F (mag A + mag B) ((↑n)⁻¹ • cpl L A B + (fld A) (z false) + (fld B) (z true)) + ↑n * (-(2 * L.β) * (z false 0 + z true 0)) - ↑n * pen L κ z ≤ L.W.F (mag A + mag B) ((↑n)⁻¹ • cpl L A B + (fld A) (y false) + (fld B) (y true)) + ↑n * (-(2 * L.β) * (y false 0 + y true 0)) - ↑n * pen L κ y + 20 * L.β -/ linarith only [this, β1]
  --> con : ∀ (b : Bool), (∀ j ≤ L.K, L.x₀ κ ≤ var y j b) ∧ Stable L κ (mag A + mag B) ((↑n)⁻¹ • cpl L A B + flds (fun x => bif x then B else A) y) (bif b then B else A) ∧ ∀ j ≤ L.K, ↑n * ℓ (dir b j) ≤ ↑(#(bif b then B else A)) / 2 * (L.dot (avg L (mag A + mag B) ((↑n)⁻¹ • cpl L A B + flds (fun x => bif x then B else A) y) (bif b then B else A))) (ind j) + ↑n * κ
  rw [e] at con
  --> con : ∀ (b : Bool), (∀ j ≤ L.K, L.x₀ κ ≤ var y j b) ∧ Stable L κ (mag A + mag B) ((↑n)⁻¹ • cpl L A B + (fld A) (y false) + (fld B) (y true)) (bif b then B else A) ∧ ∀ j ≤ L.K, ↑n * ℓ (dir b j) ≤ ↑(#(bif b then B else A)) / 2 * (L.dot (avg L (mag A + mag B) ((↑n)⁻¹ • cpl L A B + (fld A) (y false) + (fld B) (y true)) (bif b then B else A))) (ind j) + ↑n * κ
  have d0 := d.mono subset_union_left subset_union_left
  --> d0 : Disjoint A B
  have c2 {k : ℕ} (h : k ≤ n * 2) : (n : ℝ)⁻¹ * k ≤ 2 := (inv_mul_le_iff₀ (by positivity)).2 (mod_cast h)
  have h : Cav L κ (n : ℝ)⁻¹ A B _ _ _ _ :=
    ⟨d0, by positivity, c2 (by omega), hy false, hy true, y2 _, (con true).1, rfl, rfl, (con true).2.1⟩
  --> h : Cav L κ (↑n)⁻¹ A B (y false) (y true) (mag A + mag B) ((↑n)⁻¹ • cpl L A B + (fld A) (y false) + (fld B) (y true))
  have k : Cav L κ (n : ℝ)⁻¹ B A _ _ _ _ := ⟨d0.symm, by positivity, c2 (by omega), hy true, hy false, y2 _,
    (con false).1, add_comm .., by rw [cpl_comm, add_right_comm], (con false).2.1⟩
  --> k : Cav L κ (↑n)⁻¹ B A (y true) (y false) (mag A + mag B) ((↑n)⁻¹ • cpl L A B + (fld A) (y false) + (fld B) (y true))
  refine ⟨y, hy, ?_⟩
  --> ⊢ obj L κ n A B y₀ + (M - 3 / L.β - 33 * θ) ≤ obj L κ (n + 1) (A ∪ A₁) (B ∪ B₁) y
  have i := increment h k cA cB cA₁ cB₁ dA dB d κ0 big
  grw [l, obj, obj]
  --> ⊢ L.W.F (mag A + mag B) ((↑n)⁻¹ • cpl L A B + (fld A) (y false) + (fld B) (y true)) + ↑n * (-(2 * L.β) * (y false 0 + y true 0)) - ↑n * pen L κ y + (M - 3 / L.β - 33 * θ) ≤ L.W.F (mag (A ∪ A₁) + mag (B ∪ B₁)) ((↑(n + 1))⁻¹ • cpl L (A ∪ A₁) (B ∪ B₁) + (fld (A ∪ A₁)) (y false) + (fld (B ∪ B₁)) (y true)) + ↑(n + 1) * (-(2 * L.β) * (y false 0 + y true 0)) - ↑(n + 1) * pen L κ y
  push_cast at i ⊢
  --> ⊢ … ≤ L.W.F (mag (A ∪ A₁) + mag (B ∪ B₁)) ((↑n + 1)⁻¹ • cpl L (A ∪ A₁) (B ∪ B₁) + (fld (A ∪ A₁)) (y false) + (fld (B ∪ B₁)) (y true)) + (↑n + 1) * … - (↑n + 1) * pen L κ y
  linear_combination i + hM.critical f h k n0 cA cB (y1 _) (y1 _) + 3 * small + 2 * p0 + 9 / 2 * κθ + f.θ0 / 2

theorem ass_lower (hM : L.Below M) (f : Fine L κ θ s) : M + L.β - 6 / L.β - 40 * θ ≤ value := by
  have κθ : κ ≤ θ := by nlinarith [f.κ1, f.s_le, f.big, f.θ0, f.κ0]
  refine le_trans (by linear_combination 6 * (by nlinarith [f.δ1, f.θ1, f.κ0] : L.δ ≤ θ))
    (le_value L (U := M - 3 / L.β - 34 * θ) ?_)
  --> ⊢ ∀ᶠ (n : ℕ) in atTop, ∀ (I : Type) [inst : Fintype I] [inst_1 : DecidableEq I] (A B : Finset I), Disjoint A B → #A = n → #B = 2 * n → ↑n * (M - 3 / L.β - 34 * θ) ≤ L.free n A B
  obtain ⟨k, hk⟩ := eventually_atTop.1 (ass_step hM f)
  --> k : ℕ
  --> hk : ∀ (b : ℕ), k ≤ b → ∀ {I : Type} [inst : Fintype I] [inst_1 : DecidableEq I] {A B A₁ B₁ : Finset I} {y : Bool → ℕ → ℝ}, L.Sys y → #A = b → #B = 2 * b → #A₁ = 1 → #B₁ = 2 → Disjoint A A₁ → Disjoint B B₁ → Disjoint (A ∪ A₁) (B ∪ B₁) → ∃ y', L.Sys y' ∧ obj L κ b A B y + (M - 3 / L.β - 33 * θ) ≤ obj L κ (b + 1) (A ∪ A₁) (B ∪ B₁) y'
  let C : ℝ := (k + 1 : ℕ) * (M - 3 / L.β - 33 * θ + L.β + 3 / 4 + 6 * L.β * κ)
  filter_upwards [eventually_ge_atTop (k + 1), (tendsto_natCast_atTop_atTop.const_mul_atTop f.θ0).eventually_ge_atTop C]
    with n hn big I _ _ A B d cA cB
  --> n : ℕ;  hn : k + 1 ≤ n;  big : C ≤ θ * ↑n;  I : Type;  A B : Finset I;  d : Disjoint A B;  cA : #A = n
  --> cB : #B = 2 * n
  suffices ∃ y, L.Sys y ∧ n * (M - 3 / L.β - 33 * θ) - C ≤ obj L κ n A B y by
    --> this : ∃ y, L.Sys y ∧ ↑n * (M - 3 / L.β - 33 * θ) - C ≤ obj L κ n A B y
    obtain ⟨y, hy, l⟩ := this
    --> y : Bool → ℕ → ℝ;  hy : L.Sys y;  l : ↑n * (M - 3 / L.β - 33 * θ) - C ≤ obj L κ n A B y
    linear_combination l + big + obj_le cA cB f.κ0 y hy
  clear big
  induction n, hn using Nat.le_induction generalizing A B with
  | base =>
    --> cA : #A = k + 1;  cB : #B = 2 * (k + 1)
    --> ⊢ ∃ y, L.Sys y ∧ ↑(k + 1) * (M - 3 / L.β - 33 * θ) - C ≤ obj L κ (k + 1) A B y
    obtain ⟨z, hz, z0, zκ⟩ := exists_ramp L f.κ0
    --> z : Bool → ℕ → ℝ;  hz : L.Sys z;  z0 : pen L κ z = 0;  zκ : ∀ (b : Bool), z b 0 = κ
    refine ⟨z, hz, le_trans ?_ (obj_near hz cA cB κ).1⟩
    --> ⊢ … ≤ L.free (k + 1) A B - 3 * ↑(k + 1) * L.β * (z false 0 + z true 0) - ↑(k + 1) * pen L κ z
    simp only [z0, zκ, C]
    --> ⊢ ↑(k + 1) * (M - 3 / L.β - 33 * θ) - ↑(k + 1) * (M - 3 / L.β - 33 * θ + L.β + 3 / 4 + 6 * L.β * κ) ≤ L.free (k + 1) A B - 3 * ↑(k + 1) * L.β * (κ + κ) - ↑(k + 1) * 0
    linear_combination (abs_le.1 (free_crude L (by omega) cA cB)).1 + (F_zero (L := L) (I := I)).1
  | succ n hn ih =>
    --> ih : ∀ (A B : Finset I), Disjoint A B → #A = n → #B = 2 * n → ∃ y, L.Sys y ∧ ↑n * (M - 3 / L.β - 33 * θ) - C ≤ obj L κ n A B y
    --> cA : #A = n + 1;  cB : #B = 2 * (n + 1)
    --> ⊢ ∃ y, L.Sys y ∧ ↑(n + 1) * (M - 3 / L.β - 33 * θ) - C ≤ obj L κ (n + 1) A B y
    have split {X : Finset I} (a b : ℕ) (h : #X = a + b) : ∃ Y Z, #Y = a ∧ #Z = b ∧ Disjoint Y Z ∧ Y ∪ Z = X := by
      obtain ⟨Y, s, c⟩ := exists_subset_card_eq (by omega : a ≤ #X)
      --> f : Fine L κ θ s✝;  Y : Finset I;  s : Y ⊆ X;  c : #Y = a
      exact ⟨Y, X \ Y, c, by rw [card_sdiff_of_subset s]; omega, disjoint_sdiff, union_sdiff_of_subset s⟩
    obtain ⟨A, A₁, cA₀, cA₁, dA, rfl⟩ := split n 1 cA
    --> A₁ : Finset I;  cA₀ : #A = n;  cA₁ : #A₁ = 1;  dA : Disjoint A A₁;  d : Disjoint (A ∪ A₁) B
    --> cA : #(A ∪ A₁) = n + 1
    --> ⊢ ∃ y, L.Sys y ∧ ↑(n + 1) * (M - 3 / L.β - 33 * θ) - C ≤ obj L κ (n + 1) (A ∪ A₁) B y
    obtain ⟨B, B₁, cB₀, cB₁, dB, rfl⟩ := split (2 * n) 2 cB
    --> B₁ : Finset I;  cB₀ : #B = 2 * n;  cB₁ : #B₁ = 2;  dB : Disjoint B B₁;  cB : #(B ∪ B₁) = 2 * (n + 1)
    --> d : Disjoint (A ∪ A₁) (B ∪ B₁)
    --> ⊢ ∃ y, L.Sys y ∧ ↑(n + 1) * (M - 3 / L.β - 33 * θ) - C ≤ obj L κ (n + 1) (A ∪ A₁) (B ∪ B₁) y
    obtain ⟨y, hy, l⟩ := ih A B (d.mono subset_union_left subset_union_left) cA₀ cB₀
    --> y : Bool → ℕ → ℝ;  hy : L.Sys y;  l : ↑n * (M - 3 / L.β - 33 * θ) - C ≤ obj L κ n A B y
    obtain ⟨z, hz, m⟩ := hk n (by omega) hy cA₀ cB₀ cA₁ cB₁ dA dB d
    --> z : Bool → ℕ → ℝ;  hz : L.Sys z
    --> m : obj L κ n A B y + (M - 3 / L.β - 33 * θ) ≤ obj L κ (n + 1) (A ∪ A₁) (B ∪ B₁) z
    exact ⟨z, hz, by rw [Nat.cast_succ]; /-> ⊢ (↑n + 1) * (M - 3 / L.β - 33 * θ) - C ≤ obj L κ (n + 1) (A ∪ A₁) (B ∪ B₁) z -/ linear_combination l + m⟩

end SG

end
end

section -- B.FinalLo


/-! The lower bound from a certificate. -/
noncomputable section
namespace SG

theorem Curve.lower {X : Type} [LinearOrder X] [BoundedOrder X] (C : Curve X) {β E₀ E₁ : ℝ} (big : 10 ^ 9 ≤ β)
    (h₀ : C.HasLo β false E₀) (h₁ : C.HasLo β true E₁) (c : X) (c₀ : 0.982 < C.r false c) (c₁ : C.r true c ≤ 0.96875) :
    E₀ + 2 * E₁ - 7 / β ≤ value := by
  have β0 : 0 < β := by linarith
  obtain ⟨L, κ, s, rfl, f⟩ := exists_fine (θ := 1 / β / 40) big (by positivity) (by grw [← big]; /-> ⊢ 1 / 10 ^ 9 / 40 ≤ 1e-4 -/ norm_num)
  --> L : Lev;  κ s : ℝ;  big : 10 ^ 9 ≤ L.β;  h₀ : C.HasLo L.β false E₀;  h₁ : C.HasLo L.β true E₁
  --> β0 : 0 < L.β;  f : Fine L κ (1 / L.β / 40) s  ⊢ E₀ + 2 * E₁ - 7 / L.β ≤ value
  refine (ass_lower (M := E₀ + 2 * E₁ - L.β) (fun a pa a1 aK => ?_) f).trans_eq' (by ring)
  --> a : ℕ → ℝ;  pa : L.Path a;  a1 : a 0 ≤ 1;  aK : 18e-3 ≤ a L.K
  --> ⊢ ∃ p, L.Path p ∧ p 0 ≤ 2 ∧ (1 / 4) ^ 2 ≤ p L.K ∧ E₀ + 2 * E₁ - L.β ≤ L.phi (1 / 4) p + 2 * L.phi (1 / 4) a + (L.dot a) p / 2
  obtain ⟨u, w, e⟩ := C.select pa a1 false
  --> u : ℕ → X;  w : L.Walk u;  e : ∀ (k : ℕ), C.r false (u k) = 1 - a k
  refine ⟨_, C.path w false, C.q_le .., ?_, ?_⟩
  --> ⊢ (1 / 4) ^ 2 ≤ C.q false u L.K
  · have := C.mono true ((C.mono false).reflect_lt (a := u L.K) (b := c) (by linarith [e L.K])).le
    --> this : C.r true (u L.K) ≤ C.r true c
    simp only [q, Curve.s, tot, cond, Bool.not]
    --> ⊢ (1 / 4) ^ 2 ≤ 2 - 2 * C.r true (u L.K)
    linarith
  --> ⊢ E₀ + 2 * E₁ - L.β ≤ L.phi (1 / 4) (C.q false u) + 2 * L.phi (1 / 4) a + (L.dot a) (C.q false u) / 2
  · obtain rfl : a = C.q true u := by ext; /-> x✝ : ℕ  ⊢ a x✝ = C.q true u x✝ -/ simp [q, Curve.s, tot, e]
    --> ⊢ E₀ + 2 * E₁ - L.β ≤ L.phi (1 / 4) (C.q false u) + 2 * L.phi (1 / 4) (C.q true u) + (L.dot (C.q true u)) (C.q false u) / 2
    linarith [C.val_add (L := L) u, C.le_val big h₀ w, C.le_val big h₁ w]

end SG

end
end

section -- B.HJ


/-! The upper bound, by comparison with an affine solution of the Hamilton–Jacobi equation. -/
noncomputable section
namespace SG
open Real Finset Filter

variable {L : Lev} {κ : ℝ}

theorem Lev.Path.lower {p : ℕ → ℝ} (h : L.Path p) {c : ℝ} (hc : c ≤ p L.K) : L.Path (p - c • ind L.K) := by
  refine ⟨fun k => ?_, fun k l => by simp [h.2 k l, ind, l.not_ge]⟩
  --> k : ℕ  ⊢ (p - c • ind L.K) (k + 1) ≤ (p - c • ind L.K) k
  have := ind_sub L.K k
  --> this : ind L.K k - ind L.K (k + 1) = if k = L.K then 1 else 0
  simp only [Pi.sub_apply, Pi.smul_apply, smul_eq_mul]
  --> ⊢ p (k + 1) - c * ind L.K (k + 1) ≤ p k - c * ind L.K k
  split at this
  --> h✝ : k = L.K;  this : ind L.K k - ind L.K (k + 1) = 1
  · subst k; /-> this : ind L.K L.K - ind L.K (L.K + 1) = 1  ⊢ p (L.K + 1) - c * ind L.K (L.K + 1) ≤ p L.K - c * ind L.K L.K -/ linear_combination hc + c * this + h.last
  --> h✝ : ¬k = L.K;  this : ind L.K k - ind L.K (k + 1) = 0
  · linear_combination h.1 k + c * this

theorem hj_upper (κ0 : 0 < κ) (κ1 : κ ≤ 1) (β1 : 1 ≤ L.β) (δ1 : L.δ ≤ κ ^ 2) (p : Bool → ℕ → ℝ) (C : Bool → ℝ)
    (hp : L.Sys p) (p1 : ∀ b, p b 0 ≤ 1) (p8 : ∀ b, 1 / 8 ≤ p b L.K)
    (hC : ∀ b q, L.Path q → (1 / 4) ^ 2 ≤ q L.K → L.phi (1 / 4) q + L.dot (p b) q / 2 ≤ C b) :
    value ≤ C false + 2 * C true - L.dot (p false) (p true) + L.β + 6 / L.β + 31 * L.β * κ := by
  refine (value_le L (U := C false + 2 * C true - L.dot (p false) (p true) + 3 / L.β + 25 * L.β * κ) ?_).trans
    (by linear_combination 6 * δ1 + 6 * κ * κ1 + 6 * κ * β1)
  --> ⊢ ∀ᶠ (n : ℕ) in atTop, ∀ (I : Type) [inst : Fintype I] [inst_1 : DecidableEq I] (A B : Finset I), Fintype.card I = 3 * n → Disjoint A B → #A = n → #B = 2 * n → L.free n A B ≤ ↑n * (… + 3 / L.β + 25 * L.β * κ)
  filter_upwards [contact κ0 κ1 β1 δ1, eventually_gt_atTop 0] with n con n0 I _ _ A B cI dis cA cB
  --> n : ℕ;  n0 : 0 < n;  I : Type;  A B : Finset I;  cI : Fintype.card I = 3 * n;  dis : Disjoint A B
  --> cA : #A = n;  cB : #B = 2 * n
  have β0 := L.β_pos
  --> β0 : 0 < L.β
  have n0 : (0 : ℝ) < n := by positivity
  have ni := (inv_pos.2 n0).le
  --> ni : 0 ≤ (↑n)⁻¹
  have one := L.path_ind le_rfl
  --> one : L.Path (ind L.K)
  obtain ⟨X, rfl, rfl⟩ : ∃ X : Bool → Finset I, X false = A ∧ X true = B := ⟨fun b => cond b B A, rfl, rfl⟩
  --> ⊢ L.free n (X false) (X true) ≤ …
  have X1 (b) : n ≤ #(X b) := by cases b <;> omega
  have X2 (b) : #(X b) ≤ 2 * n := by cases b <;> omega
  obtain ⟨ℓ, hℓ⟩ : ∃ ℓ : (Bool → ℕ → ℝ) →ₗ[ℝ] ℝ, ∀ y, ℓ y = 2⁻¹ * L.dot (p false) (y false) + L.dot (p true) (y true) :=
    ⟨(2⁻¹ : ℝ) • L.dot (p false) ∘ₗ .proj false + L.dot (p true) ∘ₗ .proj true, fun _ => rfl⟩
  obtain ⟨U, hU⟩ : ∃ U, U = (n : ℝ)⁻¹ • cpl L (X false) (X true) := ⟨_, rfl⟩
  obtain ⟨V, hV⟩ : ∃ V, V = (1 / 16 : ℝ) • (fld (X false) (ind L.K) + fld (X true) (ind L.K)) := ⟨_, rfl⟩
  obtain ⟨H, hH⟩ : ∃ H, H = mag (X false) + mag (X true) := ⟨_, rfl⟩
  obtain ⟨q, hq⟩ : ∃ q : ℕ → Finset I → ℕ → ℝ, ∀ k, q k = (k / n : ℝ) • U + (1 - k / n : ℝ) • V := ⟨_, fun _ => rfl⟩
  obtain ⟨G, hG⟩ : ∃ G, G = (L.dot (p false) (ind L.K) + 2 * L.dot (p true) (ind L.K)) / 32 := ⟨_, rfl⟩
  have sU : L.Sys U := hU ▸ (sys_cpl _ _).smul ni
  have sV : L.Sys V := hV ▸ ((one.fld _).add (one.fld _)).smul (by norm_num)
  have sq {k} (hk : k ≤ n) : L.Sys (q k) :=
    hq k ▸ (sU.smul (by positivity)).add (sV.smul (sub_nonneg.2 ((div_le_one n0).2 (mod_cast hk))))
  have dq (k y) : q (k + 1) + y - (q k + y) = (n : ℝ)⁻¹ • (U - V) := by rw [hq, hq]; push_cast; /-> ⊢ ((↑k + 1) / ↑n) • U + (1 - (↑k + 1) / ↑n) • V + y - ((↑k / ↑n) • U + (1 - ↑k / ↑n) • V + y) = (↑n)⁻¹ • (U - V) -/ module
  have sm : L.W.Small (20 * L.β) ((n : ℝ)⁻¹ • (U - V)) := by
    rw [hU, hV]
    --> ⊢ L.W.Small (20 * L.β) ((↑n)⁻¹ • ((↑n)⁻¹ • cpl L (X false) (X true) - (1 / 16) • ((fld (X false)) (ind L.K) + (fld (X true)) (ind L.K))))
    refine ((((small_cpl _ _).smul ni).sub (((small_fld _ (abs_ind _)).add (small_fld _ (abs_ind _))).smul
      (by norm_num))).smul ni).mono ?_
    --> ⊢ (↑n)⁻¹ * ((↑n)⁻¹ * (↑(#(X false)) * (↑(#(X true)) * (L.β * 1))) + 1 / 16 * (↑(#(X false)) * (L.β * 1) + ↑(#(X true)) * (L.β * 1))) ≤ 20 * L.β
    rw [cA, cB]; push_cast; field_simp; /-> ⊢ 2 * 16 + (1 + 2) ≤ 16 * 20 -/ norm_num
  suffices ∀ k ≤ n, ∀ y, L.Sys y → L.W.F H (q k + flds X y) + n * ℓ y - n * pen L κ y ≤
      n * (C false + 2 * C true - G + 3 / L.β) + k * (G - L.dot (p false) (p true) + 23 * L.β * κ) by
    --> this : ∀ k ≤ n, ∀ (y : Bool → ℕ → ℝ), L.Sys y → L.W.F H (q k + flds X y) + ↑n * ℓ y - ↑n * pen L κ y ≤ ↑n * (C false + 2 * C true - G + 3 / L.β) + ↑k * (G - (L.dot (p false)) (p true) + 23 * L.β * κ)
    obtain ⟨y, hy, y0, yκ⟩ := exists_ramp L κ0
    --> y : Bool → ℕ → ℝ;  hy : L.Sys y;  y0 : pen L κ y = 0;  yκ : ∀ (b : Bool), y b 0 = κ
    have a := this n le_rfl y hy
    --> a : L.W.F H (q n + flds X y) + ↑n * ℓ y - ↑n * pen L κ y ≤ ↑n * (C false + 2 * C true - G + 3 / L.β) + ↑n * (G - (L.dot (p false)) (p true) + 23 * L.β * κ)
    have b := (abs_le.1 ((small_flds hy X2).lip' sU (hy.flds X) H)).1
    --> b : -(2 * ↑n * L.β * (y false 0 + y true 0) / 2) ≤ L.W.F H (U + flds X y) - L.W.F H U
    have c (b) : 0 ≤ L.dot (p b) (y b) :=
      L.dot_eq .. ▸ mul_nonneg L.pos.le (sum_nonneg fun k _ => mul_nonneg ((hp b).nonneg k) ((hy b).nonneg k))
    rw [hq, div_self n0.ne', one_smul, sub_self, zero_smul, add_zero, y0, hℓ] at a
    --> a : L.W.F H (U + flds X y) + ↑n * (2⁻¹ * (L.dot (p false)) (y false) + (L.dot (p true)) (y true)) - ↑n * 0 ≤ …
    rw [yκ, yκ] at b
    --> b : -(2 * ↑n * L.β * (κ + κ) / 2) ≤ L.W.F H (U + flds X y) - L.W.F H U
    rw [Lev.free, ← hH, ← hU]
    --> ⊢ L.W.F H U ≤ ↑n * (C false + 2 * C true - (L.dot (p false)) (p true) + 3 / L.β + 25 * L.β * κ)
    linear_combination a + b + (n : ℝ) * (c false / 2 + c true)
  intro k hk
  --> k : ℕ;  hk : k ≤ n
  induction k with
  | zero =>
    --> hk : 0 ≤ n
    --> ⊢ ∀ (y : Bool → ℕ → ℝ), L.Sys y → L.W.F H (q 0 + flds X y) + ↑n * ℓ y - ↑n * pen L κ y ≤ … + ↑0 * …
    intro y hy
    --> y : Bool → ℕ → ℝ;  hy : L.Sys y
    have s (b) := (one.smul (c := 1 / 16) (by norm_num)).add (hy b)
    --> s : ∀ (b : Bool), L.Path ((1 / 16) • ind L.K + y b)
    have c (b) := hC b _ (s b) (by norm_num [ind, (hy b).nonneg])
    --> c : ∀ (b : Bool), L.phi (1 / 4) ((1 / 16) • ind L.K + y b) + (L.dot (p b)) ((1 / 16) • ind L.K + y b) / 2 ≤ C b
    simp only [map_add, map_smul, smul_eq_mul] at c
    --> c : ∀ (b : Bool), … + (1 / 16 * (L.dot (p b)) (ind L.K) + (L.dot (p b)) (y b)) / 2 ≤ C b
    have z {M} [Zero M] (i : I) : Off i (0 : Finset I → M) := fun _ _ => rfl
    rw [show q 0 + flds X y = 0 + fld (X false) ((1 / 16 : ℝ) • ind L.K + y false) +
        fld (X true) ((1 / 16 : ℝ) • ind L.K + y true) by simp [hq, hV, flds]; abel, hH, ← zero_add (mag _),
      decouple_all (fun i hi => (z i).add (off_mag (disjoint_right.1 dis hi)))
        (fun i hi => (z i).add (off_fld (disjoint_right.1 dis hi) _)) (L.sys_zero.add ((s _).fld _)) (s _),
      decouple_all (fun i _ => z i) (fun i _ => z i) L.sys_zero (s _), cA, cB, hℓ, hG]
    grw [F_zero.2, cI, ← pen_nonneg κ0, ← abs_le_lc β0, abs_zero]
    push_cast
    linear_combination (n : ℝ) * (c false + 2 * c true)
  | succ k ih =>
    --> ih : k ≤ n → ∀ (y : Bool → ℕ → ℝ), L.Sys y → L.W.F H (q k + flds X y) + ↑n * ℓ y - ↑n * pen L κ y ≤ ↑n * (C false + 2 * C true - G + 3 / L.β) + ↑k * (G - (L.dot (p false)) (p true) + 23 * L.β * κ)
    --> hk : k + 1 ≤ n
    --> ⊢ ∀ (y : Bool → ℕ → ℝ), L.Sys y → L.W.F H (q (k + 1) + flds X y) + ↑n * ℓ y - ↑n * pen L κ y ≤ … + ↑(k + 1) * …
    intro y hy
    --> y : Bool → ℕ → ℝ;  hy : L.Sys y
    have s0 := sq (k.le_succ.trans hk)
    --> s0 : L.Sys (q k)
    by_contra! bad
    --> bad : ↑n * (C false + 2 * C true - G + 3 / L.β) + ↑(k + 1) * (G - (L.dot (p false)) (p true) + 23 * L.β * κ) < L.W.F H (q (k + 1) + flds X y) + ↑n * ℓ y - ↑n * pen L κ y
    --> ⊢ False
    have con := con X H (q k) y ℓ X1 X2 s0 hy (fun b j hj => by
      --> b : Bool;  j : ℕ;  hj : j ≤ L.K  ⊢ -(2 * L.β) ≤ ℓ (dir b j)
      have := (abs_le.1 (L.abs_dot ((hp b).abs_le (p1 b)) (abs_ind j))).1
      --> this : -(L.β * (1 * 1)) ≤ (L.dot (p b)) (ind j)
      cases b <;> simp [hℓ, dir] <;> linarith only [this, β0]) fun y' hy' => by
        --> y' : Bool → ℕ → ℝ;  hy' : L.Sys y'
        --> ⊢ L.W.F H (q k + flds X y') + ↑n * ℓ y' - ↑n * pen L κ y' ≤ L.W.F H (q k + flds X y) + ↑n * ℓ y - ↑n * pen L κ y + 20 * L.β
        have a := Top.Small.lip (dq k (flds X y) ▸ sm) (s0.add (hy.flds X)) ((sq hk).add (hy.flds X)) H
        --> a : |L.W.F H (q (k + 1) + flds X y) - L.W.F H (q k + flds X y)| ≤ 20 * L.β / 2
        have c (b) := (abs_le.1 (L.abs_dot ((hp b).abs_le (p1 b)) (abs_ind L.K))).1
        --> c : ∀ (b : Bool), -(L.β * (1 * 1)) ≤ (L.dot (p b)) (ind L.K)
        have d := L.abs_dot ((hp false).abs_le (p1 _)) ((hp true).abs_le (p1 _))
        --> d : |(L.dot (p false)) (p true)| ≤ L.β * (1 * 1)
        push_cast at bad
        --> bad : … + (↑k + 1) * … < …
        linarith only [ih (by omega) y' hy', bad, abs_le.1 a, c true, c false, abs_le.1 d, hG, β0, mul_pos β0 κ0]
    --> con : ∀ (b : Bool), (∀ j ≤ L.K, L.x₀ κ ≤ var y j b) ∧ Stable L κ H (q k + flds X y) (X b) ∧ ∀ j ≤ L.K, ↑n * ℓ (dir b j) ≤ ↑(#(X b)) / 2 * (L.dot (avg L H (q k + flds X y) (X b))) (ind j) + ↑n * κ
    have r (b) {q} (s : L.Sys q) : Rich L (L.x₀ κ) (X b) (q + flds X y) := by
      rw [flds_eq b, ← add_assoc]
      --> ⊢ Rich L (L.x₀ κ) (X b) (q + (fld (X !b)) (y !b) + (fld (X b)) (y b))
      exact rich_fld (s.add ((hy _).fld _)) (hy b) (con b).1 _
    have := L.W.compare (H := H) (B := 2 * (G - L.dot (p false) (p true) + 23 * L.β * κ)) (r true (sq hk)).1 (r true s0).1
      fun z hz => ?_
    --> this : L.W.F H (q (k + 1) + flds X y) ≤ L.W.F H (q k + flds X y) + 2 * (G - (L.dot (p false)) (p true) + 23 * L.β * κ) / 2
    · refine bad.not_ge ?_
      --> ⊢ L.W.F H (q (k + 1) + flds X y) + ↑n * ℓ y - ↑n * pen L κ y ≤ ↑n * (C false + 2 * C true - G + 3 / L.β) + ↑(k + 1) * (G - (L.dot (p false)) (p true) + 23 * L.β * κ)
      push_cast
      --> ⊢ … ≤ … + (↑k + 1) * …
      linear_combination this + ih (by omega) y hy
    --> z : Finset I → ℕ → ℝ;  hz : z ∈ segment ℝ (q (k + 1) + flds X y) (q k + flds X y)
    --> ⊢ (L.W.grad H z) (q k + flds X y - (q (k + 1) + flds X y)) ≤ 2 * (G - (L.dot (p false)) (p true) + 23 * L.β * κ)
    obtain ⟨a, ha⟩ : ∃ a : Bool → ℕ → ℝ, ∀ b, avg L H (q k + flds X y) (X b) = a b := ⟨_, fun _ => rfl⟩
    have c (b) := ha b ▸ (con b).2.1.seg (H' := H) (by simp) (r b (sq hk)) (r b s0) (by rwa [dq])
      (by simp [Top.Small, β0.le]) hz
    --> c : ∀ (b : Bool), Conc L (8 * L.β * κ) H z (X b) (a b)
    have a0 (b) : L.Path (a b) := ha b ▸ path_avg
    have a1 (b) : a b 0 ≤ 1 := ha b ▸ avg_le
    have d (b c) : L.dot (p b - a b) (a c + (p c - (cond c (1 / 16) (1 / 8) : ℝ) • ind L.K)) ≤ 2 * (2 * κ) := by
      refine (((a0 c).add ((hp c).lower (le_trans (by cases c <;> norm_num) (p8 c)))).dot_le (ε := 2 * κ) fun j hj => ?_).trans ?_
      --> j : ℕ;  hj : j ≤ L.K  ⊢ (L.dot (p b - a b)) (ind j) ≤ 2 * κ
      · have := (con b).2.2 j hj
        --> this : ↑n * ℓ (dir b j) ≤ ↑(#(X b)) / 2 * (L.dot (avg L H (q k + flds X y) (X b))) (ind j) + ↑n * κ
        rw [map_sub, LinearMap.sub_apply]
        --> ⊢ (L.dot (p b)) (ind j) - (L.dot (a b)) (ind j) ≤ 2 * κ
        cases b <;> simp [hℓ, dir, ha, cA, cB] at this <;> nlinarith only [this, n0, κ0]
      --> ⊢ (a c + (p c - (bif c then 1 / 16 else 1 / 8) • ind L.K)) 0 * (2 * κ) ≤ 2 * (2 * κ)
      · gcongr
        --> ⊢ (a c + (p c - (bif c then 1 / 16 else 1 / 8) • ind L.K)) 0 ≤ 2
        have := a1 c; have := p1 c
        --> this✝ : a c 0 ≤ 1;  this : p c 0 ≤ 1
        cases c <;> simp [ind] <;> linarith only [this, ‹a _ 0 ≤ 1›]
    have d0 := d false true
    --> d0 : (L.dot (p false - a false)) (a true + (p true - (bif true then 1 / 16 else 1 / 8) • ind L.K)) ≤ 2 * (2 * κ)
    have d1 := d true false
    --> d1 : (L.dot (p true - a true)) (a false + (p false - (bif false then 1 / 16 else 1 / 8) • ind L.K)) ≤ 2 * (2 * κ)
    simp only [map_add, map_sub, map_smul, LinearMap.sub_apply, smul_eq_mul, cond,
      L.dot_comm (p true) (p false), L.dot_comm (p true) (a false), L.dot_comm (a true) (p false),
      L.dot_comm (a true) (a false)] at d0 d1
    --> d0 : (L.dot (p false)) (a true) - (L.dot (a false)) (a true) + ((L.dot (p false)) (p true) - (L.dot (a false)) (p true) - 1 / 16 * ((L.dot (p false)) (ind L.K) - (L.dot (a false)) (ind L.K))) ≤ 2 * (2 * κ)
    --> d1 : (L.dot (a false)) (p true) - (L.dot (a false)) (a true) + ((L.dot (p false)) (p true) - (L.dot (p false)) (a true) - 1 / 8 * ((L.dot (p true)) (ind L.K) - (L.dot (a true)) (ind L.K))) ≤ 2 * (2 * κ)
    have f (b) := sub_le_iff_le_add.1 (abs_le.1 ((c b).field (abs_ind L.K))).2
    --> f : ∀ (b : Bool), (L.W.grad H z) ((fld (X b)) (ind L.K)) ≤ ↑(#(X b)) * (8 * L.β * κ) + ↑(#(X b)) * (L.dot (a b)) (ind L.K)
    rw [← neg_sub, dq, hU, hV, hG]
    --> ⊢ (L.W.grad H z) (-((↑n)⁻¹ • ((↑n)⁻¹ • cpl L (X false) (X true) - (1 / 16) • ((fld (X false)) (ind L.K) + (fld (X true)) (ind L.K))))) ≤ 2 * (((L.dot (p false)) (ind L.K) + 2 * (L.dot (p true)) (ind L.K)) / 32 - (L.dot (p false)) (p true) + 23 * L.β * κ)
    simp only [map_neg, map_smul, map_sub, map_add, smul_eq_mul]
    --> ⊢ -((↑n)⁻¹ * ((↑n)⁻¹ * (L.W.grad H z) (cpl L (X false) (X true)) - 1 / 16 * ((L.W.grad H z) ((fld (X false)) (ind L.K)) + (L.W.grad H z) ((fld (X true)) (ind L.K))))) ≤ …
    grw [← (c false).bulk (c true) dis ((a0 _).abs_le (a1 _)), f false, f true, cA, cB]
    --> ⊢ -((↑n)⁻¹ * ((↑n)⁻¹ * (↑n * ↑(2 * n) * ((L.dot (a false)) (a true) - 2 * (8 * L.β * κ))) - 1 / 16 * (↑n * (8 * L.β * κ) + ↑n * (L.dot (a false)) (ind L.K) + (↑(2 * n) * (8 * L.β * κ) + ↑(2 * n) * (L.dot (a true)) (ind L.K))))) ≤ …
    push_cast
    --> ⊢ -((↑n)⁻¹ * ((↑n)⁻¹ * (↑n * (2 * ↑n) * …) - 1 / 16 * (… + (2 * ↑n * (8 * L.β * κ) + 2 * ↑n * (L.dot (a true)) (ind L.K))))) ≤ …
    linear_combination (norm := exact le_of_eq (by field)) d0 + d1 + 8 * κ * β1 + 9 / 2 * κ * β0.le

end SG

end
end

section -- B.FinalUp


/-! The upper bound from a certificate. -/
noncomputable section
namespace SG
open Finset

variable {X : Type} [LinearOrder X] [BoundedOrder X] {L : Lev} {u : ℕ → X}

namespace Curve
variable (C : Curve X)

def dist2 (v w : X) : ℝ := (C.r false v - C.r false w) * (C.r true v - C.r true w)

theorem dist2_eq (b v w) : C.dist2 v w = (C.r b v - C.r b w) * (C.r (!b) v - C.r (!b) w) := by
  cases b; rfl; /-> ⊢ C.dist2 v w = (C.r true v - C.r true w) * (C.r (!true) v - C.r (!true) w) -/ exact mul_comm ..

theorem same_side {v v' w : X} (h : w ≤ v ∧ w ≤ v' ∨ v ≤ w ∧ v' ≤ w) (b c) :
    0 ≤ (C.r b v - C.r b w) * (C.r c v' - C.r c w) := by
  rcases h with h | h <;> nlinarith [C.mono b h.1, C.mono c h.2]

theorem dist2_nonneg (v w) : 0 ≤ C.dist2 v w := C.same_side (by simp [le_total]) ..

theorem triangle (v v' w : X) : -((C.r false v - C.r false w) * (C.r true v' - C.r true w)) ≤
    6 * (C.dist2 v w + C.dist2 v' w) := by
  have k (b) {v v'} (h : w ≤ v) (h' : v' ≤ w) :
      (C.r b v - C.r b w) * (C.r (!b) w - C.r (!b) v') ≤ 6 * (C.dist2 v w + C.dist2 v' w) := by
    obtain ⟨x1, y1, -, e1⟩ := C.adv b h
    --> x1 : C.r (!b) w ≤ C.r (!b) v;  y1 : C.r b w ≤ C.r b v
    --> e1 : (C.r b v - C.r b w) * C.r (!b) v ≤ 4 * (C.r (!b) v - C.r (!b) w) * C.r b v
    obtain ⟨y2, x2, -, e2⟩ := C.adv (!b) h'
    --> y2 : C.r (!!b) v' ≤ C.r (!!b) w;  x2 : C.r (!b) v' ≤ C.r (!b) w
    --> e2 : (C.r (!b) w - C.r (!b) v') * C.r (!!b) w ≤ 4 * (C.r (!!b) w - C.r (!!b) v') * C.r (!b) w
    have p := C.dist2_nonneg v w
    --> p : 0 ≤ C.dist2 v w
    have p' := C.dist2_nonneg v' w
    --> p' : 0 ≤ C.dist2 v' w
    simp only [C.dist2_eq b, Bool.not_not] at *
    --> y2 : C.r b v' ≤ C.r b w
    --> e2 : (C.r (!b) w - C.r (!b) v') * C.r b w ≤ 4 * (C.r b w - C.r b v') * C.r (!b) w
    --> p : 0 ≤ (C.r b v - C.r b w) * (C.r (!b) v - C.r (!b) w)
    --> p' : 0 ≤ (C.r b v' - C.r b w) * (C.r (!b) v' - C.r (!b) w)
    --> ⊢ … ≤ 6 * ((C.r b v - C.r b w) * (C.r (!b) v - C.r (!b) w) + (C.r b v' - C.r b w) * (C.r (!b) v' - C.r (!b) w))
    have x0 := C.nonneg (!b) v'
    --> x0 : 0 ≤ C.r (!b) v'
    have y0 := C.nonneg b w
    --> y0 : 0 ≤ C.r b w
    rw [← sub_nonneg] at y1 x2 y2
    --> y1 : 0 ≤ C.r b v - C.r b w;  x2 : 0 ≤ C.r (!b) w - C.r (!b) v';  y2 : 0 ≤ C.r b w - C.r b v'
    rcases le_or_gt (C.r (!b) w - C.r (!b) v') (6 * (C.r (!b) v - C.r (!b) w)) with c | c
    --> c : C.r (!b) w - C.r (!b) v' ≤ 6 * (C.r (!b) v - C.r (!b) w)
    · linear_combination (C.r b v - C.r b w) * c + 6 * p'
    --> c : 6 * (C.r (!b) v - C.r (!b) w) < C.r (!b) w - C.r (!b) v'
    have x : 0 < C.r (!b) w := by linarith only [c, x1, x0]
    have : C.r b v - C.r b w ≤ 6 * (C.r b w - C.r b v') := le_of_mul_le_mul_left (by
      --> ⊢ C.r (!b) w * (C.r b v - C.r b w) ≤ C.r (!b) w * (6 * (C.r b w - C.r b v'))
      linear_combination 2 * e1 + 4 / 3 * (e2 + C.r b w * c.le) + (C.r b v - C.r b w) * (c.le + x0) + 2 / 3 * C.r (!b) w * y2) x
    linear_combination (C.r (!b) w - C.r (!b) v') * this + 6 * p
  have p := add_nonneg (C.dist2_nonneg v w) (C.dist2_nonneg v' w)
  --> p : 0 ≤ C.dist2 v w + C.dist2 v' w
  rcases le_total w v with h | h <;> rcases le_total w v' with h' | h'
  --> h : w ≤ v;  h' : w ≤ v'
  · linarith [C.same_side (.inl ⟨h, h'⟩) false true]
  --> h : w ≤ v;  h' : v' ≤ w
  · linarith [Bool.not_false ▸ k false h h']
  --> h : v ≤ w;  h' : w ≤ v'
  · linarith [Bool.not_true ▸ k true h' h]
  --> h : v ≤ w;  h' : v' ≤ w
  · linarith [C.same_side (.inr ⟨h, h'⟩) false true]

/-- Moving half way to the overlap lowers the value. -/
theorem sandwich (w : L.Walk u) (hu : ∀ b, C.r b (u L.K) ≤ 0.65) (mid : ∃ c, ∀ b, 0.825 < C.r b c ∧ C.r b c ≤ 0.9375) (b) :
    ∃ v, L.Walk v ∧ (∀ k, L.ov (1 / 4) (C.q b u) k = 1 + C.r b (u k) - 2 * C.r b (v k)) ∧
      C.val L b v + tot b / 2 * (L.δ * ∑ k ∈ range (L.K + 1), C.dist2 (v k) (u k)) ≤ C.val L b u := by
  have p : L.Path fun k => 1 - C.r b (u k) :=
    ⟨fun k => sub_le_sub_left (C.mono b (w.1 k.le_succ)) _, fun k l => by simp [w.2 k l, C.r1]⟩
  have o := L.path_ov (1 / 4) (C.q b u)
  --> o : L.Path (L.ov (1 / 4) (C.q b u))
  obtain ⟨v, wv, e⟩ := C.select ((o.add p).smul (c := 1 / 2) (by norm_num))
    (by simp only [Pi.smul_apply, Pi.add_apply, smul_eq_mul]; linarith [L.ov_le (1 / 4) (C.q b u), C.nonneg b (u 0)]) b
  --> v : ℕ → X;  wv : L.Walk v
  --> e : ∀ (k : ℕ), C.r b (v k) = 1 - ((1 / 2) • (L.ov (1 / 4) (C.q b u) + fun k => 1 - C.r b (u k))) k
  simp only [Pi.smul_apply, Pi.add_apply, smul_eq_mul] at e
  --> e : ∀ (k : ℕ), C.r b (v k) = 1 - 1 / 2 * (L.ov (1 / 4) (C.q b u) k + (1 - C.r b (u k)))
  replace e (k) : L.ov (1 / 4) (C.q b u) k = 1 + C.r b (u k) - 2 * C.r b (v k) := by linarith [e k]
  obtain ⟨c, hc⟩ := mid
  --> c : X;  hc : ∀ (b : Bool), 0.825 < C.r b c ∧ C.r b c ≤ 0.9375
  have ok {v : ℕ → X} (h : C.r b (v L.K) ≤ 0.825) : (1 / 4) ^ 2 ≤ C.q b v L.K := by
    have := (C.mono (!b) ((C.mono b).reflect_lt (h.trans_lt (hc b).1)).le).trans (hc _).2
    --> this : C.r (!b) (v L.K) ≤ 0.9375
    rw [q, s]; /-> ⊢ (1 / 4) ^ 2 ≤ tot b - tot b * C.r (!b) (v L.K) -/ nlinarith only [this, tot_ge b]
  have cc := L.concave (C.path w b) (C.path wv b) (ok (by linarith [hu b])) (ok (by linarith [hu b, e L.K, o.nonneg L.K]))
  --> cc : L.phi (1 / 4) (C.q b v) + (L.dot (L.ov (1 / 4) (C.q b u))) (C.q b v) / 2 ≤ L.phi (1 / 4) (C.q b u) + (L.dot (L.ov (1 / 4) (C.q b u))) (C.q b u) / 2
  have t := tot_pos b
  --> t : 0 < tot b
  have : ∑ k ∈ range (L.K + 1), (C.q b v k + tot b * (C.J b (v k) + C.dist2 (v k) (u k)) - L.ov (1 / 4) (C.q b u) k * C.q b v k) ≤
      ∑ k ∈ range (L.K + 1), (C.q b u k + tot b * C.J b (u k) - L.ov (1 / 4) (C.q b u) k * C.q b u k) := by
    refine sum_le_sum fun k _ => ?_
    --> k : ℕ;  x✝ : k ∈ range (L.K + 1)  ⊢ … - … ≤ C.q b u k + tot b * C.J b (u k) - …
    simp only [e, C.dist2_eq b, q, s]
    --> ⊢ tot b - tot b * C.r (!b) (v k) + tot b * (C.J b (v k) + (C.r b (v k) - C.r b (u k)) * (C.r (!b) (v k) - C.r (!b) (u k))) - (1 + C.r b (u k) - 2 * C.r b (v k)) * (tot b - tot b * C.r (!b) (v k)) ≤ tot b - tot b * C.r (!b) (u k) + tot b * C.J b (u k) - (1 + C.r b (u k) - 2 * C.r b (v k)) * (tot b - tot b * C.r (!b) (u k))
    rcases le_total (u k) (v k) with h | h
    --> h : u k ≤ v k
    · linear_combination tot b * (C.adv b h).area
    --> h : v k ≤ u k
    have j (w) : C.J b w + C.J (!b) w = C.r b w * C.r (!b) w := by cases b <;> simp only [Bool.not] <;> linarith only [C.JJ w]
    have := (C.adv (!b) h).area
    --> this : C.J (!b) (u k) - C.J (!b) (v k) ≤ C.r (!b) (u k) * (C.r (!!b) (u k) - C.r (!!b) (v k))
    rw [Bool.not_not] at this
    --> this : C.J (!b) (u k) - C.J (!b) (v k) ≤ C.r (!b) (u k) * (C.r b (u k) - C.r b (v k))
    linear_combination tot b * (this + j (v k) - j (u k))
  refine ⟨v, wv, e, ?_⟩
  --> ⊢ C.val L b v + tot b / 2 * (L.δ * ∑ k ∈ range (L.K + 1), C.dist2 (v k) (u k)) ≤ C.val L b u
  simp only [sum_add_distrib, sum_sub_distrib, ← mul_sum, L.dot_eq] at this cc
  --> this : ∑ x ∈ range (L.K + 1), C.q b v x + tot b * (∑ x ∈ range (L.K + 1), C.J b (v x) + ∑ x ∈ range (L.K + 1), C.dist2 (v x) (u x)) - ∑ x ∈ range (L.K + 1), L.ov (1 / 4) (C.q b u) x * C.q b v x ≤ ∑ x ∈ range (L.K + 1), C.q b u x + tot b * ∑ i ∈ range (L.K + 1), C.J b (u i) - ∑ x ∈ range (L.K + 1), L.ov (1 / 4) (C.q b u) x * C.q b u x
  --> cc : L.phi (1 / 4) (C.q b v) + (L.δ * ∑ k ∈ range (L.K + 1), L.ov (1 / 4) (C.q b u) k * C.q b v k) / 2 ≤ L.phi (1 / 4) (C.q b u) + (L.δ * ∑ k ∈ range (L.K + 1), L.ov (1 / 4) (C.q b u) k * C.q b u k) / 2
  simp only [val, L.dot_ind le_rfl]
  --> ⊢ L.phi (1 / 4) (C.q b v) + (L.δ * ∑ k ∈ range (L.K + 1), C.q b v k) / 2 + tot b / 2 * (L.δ * (∑ k ∈ range (L.K + 1), C.J b (v k) + C.J b ⊤)) + … ≤ L.phi (1 / 4) (C.q b u) + (L.δ * ∑ k ∈ range (L.K + 1), C.q b u k) / 2 + tot b / 2 * (L.δ * (∑ k ∈ range (L.K + 1), C.J b (u k) + C.J b ⊤))
  linear_combination cc + mul_le_mul_of_nonneg_left this L.pos.le / 2

theorem plateau {v : ℕ → X} {c b} (β1 : 1 ≤ L.β) (δ1 : L.δ ≤ 0.1) (hu : ∀ k ≤ L.K, L.m k ≤ 0.3 → u k = c)
    (hc : ∀ b, 0.6 ≤ C.r b c ∧ C.r b c ≤ 0.65) (e : ∀ k, L.ov (1 / 4) (C.q b u) k = 1 + C.r b (u k) - 2 * C.r b (v k))
    (h : L.δ * ∑ k ∈ range (L.K + 1), C.dist2 (v k) (u k) ≤ 0.0001) : 1 / 8 ≤ L.ov (1 / 4) (C.q b u) L.K := by
  by_contra! bad
  --> bad : L.ov (1 / 4) (C.q b u) L.K < 1 / 8  ⊢ False
  have δ0 := L.pos
  --> δ0 : 0 < L.δ
  have a (k) (l : k ≤ L.K) (m : L.m k ≤ 0.3) : L.ov (1 / 4) (C.q b u) k < 1 / 8 := by
    induction l using Nat.decreasingInduction with
    --> m : L.m L.K ≤ 0.3  ⊢ L.ov (1 / 4) (C.q b u) L.K < 1 / 8
    | self => exact bad
    | of_succ k l ih =>
      --> l : k < L.K;  ih : L.m (k + 1) ≤ 0.3 → L.ov (1 / 4) (C.q b u) (k + 1) < 1 / 8
      have m' := (L.m_anti k.le_succ).trans m
      --> m' : L.m k.succ ≤ 0.3
      exact (L.ov_flat l (by rw [q, q, hu k l.le m, hu _ l m'])).ge.trans_lt (ih m')
  have d (k) (l : k ≤ L.K) (m : L.m k ≤ 0.3) : 0.001 ≤ C.dist2 (v k) (u k) := by
    have y := e k ▸ a k l m
    --> y : 1 + C.r b (u k) - 2 * C.r b (v k) < 1 / 8
    rw [hu k l m] at y ⊢
    --> y : 1 + C.r b c - 2 * C.r b (v k) < 1 / 8  ⊢ 1e-3 ≤ C.dist2 (v k) c
    replace y : 0.1 ≤ C.r b (v k) - C.r b c := by linarith only [y, hc b]
    obtain ⟨x, -, -, z⟩ := C.adv b ((C.mono b).reflect_lt (a := c) (b := v k) (by linarith only [y])).le
    --> x : C.r (!b) c ≤ C.r (!b) (v k)
    --> z : (C.r b (v k) - C.r b c) * C.r (!b) (v k) ≤ 4 * (C.r (!b) (v k) - C.r (!b) c) * C.r b (v k)
    have : 0.01 ≤ C.r (!b) (v k) - C.r (!b) c := by nlinarith only [x, y, z, (hc (!b)).1, C.le_one b (v k)]
    rw [C.dist2_eq b]; /-> ⊢ 1e-3 ≤ (C.r b (v k) - C.r b c) * (C.r (!b) (v k) - C.r (!b) c) -/ nlinarith only [this, y]
  have st (k) (l : k ≤ L.K) : min (L.m k + L.δ) 0.3 ≤ min (L.m k) 0.3 + 1000 * (L.δ * C.dist2 (v k) (u k)) := by
    rcases le_total (L.m k) 0.3 with m | m
    --> m : L.m k ≤ 0.3
    · grw [min_eq_left m, min_le_left, ← d k l m]; /-> ⊢ L.m k + L.δ ≤ L.m k + 1000 * (L.δ * 1e-3) -/ linarith only
    --> m : 0.3 ≤ L.m k
    · grw [min_eq_right m, min_le_right, ← C.dist2_nonneg]; /-> ⊢ 0.3 ≤ 0.3 + 1000 * (L.δ * 0) -/ simp
  have (k : ℕ) (l : k ≤ L.K) : 0.3 ≤ min (L.m k) 0.3 + 1000 * (L.δ * ∑ j ∈ range (k + 1), C.dist2 (v j) (u j)) := by
    induction k with
    --> l : 0 ≤ L.K  ⊢ 0.3 ≤ min (L.m 0) 0.3 + 1000 * (L.δ * ∑ j ∈ range (0 + 1), C.dist2 (v j) (u j))
    | zero => grw [sum_range_one, ← st 0 l, L.m_zero, sub_add_cancel, ← β1]; /-> ⊢ 0.3 ≤ min 1 0.3 -/ norm_num
    | succ k ih =>
      --> ih : k ≤ L.K → 0.3 ≤ min (L.m k) 0.3 + 1000 * (L.δ * ∑ j ∈ range (k + 1), C.dist2 (v j) (u j))
      --> l : k + 1 ≤ L.K
      --> ⊢ 0.3 ≤ min (L.m (k + 1)) 0.3 + 1000 * (L.δ * ∑ j ∈ range (k + 1 + 1), C.dist2 (v j) (u j))
      have := st _ l
      --> this : min (L.m (k + 1) + L.δ) 0.3 ≤ min (L.m (k + 1)) 0.3 + 1000 * (L.δ * C.dist2 (v (k + 1)) (u (k + 1)))
      rw [eq_sub_iff_add_eq.1 (L.m_succ l)] at this
      --> this : min (L.m k) 0.3 ≤ min (L.m (k + 1)) 0.3 + 1000 * (L.δ * C.dist2 (v (k + 1)) (u (k + 1)))
      rw [sum_range_succ]; /-> ⊢ 0.3 ≤ min (L.m (k + 1)) 0.3 + 1000 * (L.δ * (∑ x ∈ range (k + 1), C.dist2 (v x) (u x) + C.dist2 (v (k + 1)) (u (k + 1)))) -/ linarith only [this, ih (by omega)]
  linarith only [this _ le_rfl, min_le_left (L.m L.K) 0.3, L.m_last, δ1, h]

theorem upper {β : ℝ} {γ} {E U : Bool → ℝ} (big : 10 ^ 9 ≤ β) (o : C.Order β γ) (lo : ∀ b, C.HasLo β b (E b))
    (up : ∀ b, C.HasUp β γ b (U b)) (h : U false + 2 * U true - (E false + 2 * E true) ≤ 0.00001) :
    value ≤ 25 * (U false + 2 * U true) - 24 * (E false + 2 * E true) + 7 / β := by
  have β1 : 1 ≤ β := by linarith
  obtain ⟨κ, κ0, κe⟩ : ∃ κ, 0 < κ ∧ 200 * (β * κ) = 1 / β := ⟨1 / β / β / 200, by positivity, by field⟩
  obtain ⟨L, rfl, δ1⟩ := exists_lev (β := β) (by positivity) (pow_pos κ0 2)
  --> L : Lev;  δ1 : L.δ ≤ κ ^ 2;  big : 10 ^ 9 ≤ L.β;  o : C.Order L.β γ
  --> lo : ∀ (b : Bool), C.HasLo L.β b (E b);  up : ∀ (b : Bool), C.HasUp L.β γ b (U b);  β1 : 1 ≤ L.β
  --> κe : 200 * (L.β * κ) = 1 / L.β
  --> ⊢ value ≤ 25 * (U false + 2 * U true) - 24 * (E false + 2 * E true) + 7 / L.β
  have κ2 : κ ≤ L.β * κ := le_mul_of_one_le_left κ0.le β1
  have κ3 : 200 * κ ≤ 1 / 10 ^ 9 := by grw [κ2, κe, big]
  have κ1 : κ ≤ 1 := by linarith only [κ3]
  have δ2 : L.δ ≤ κ := by nlinarith only [δ1, κ0, κ1]
  choose c hc using fun k => o.cut _ (L.m_le k)
  --> c : ℕ → X;  hc : ∀ (k : ℕ) (w : X), w ≤ c k ↔ L.m k ≤ γ w
  obtain ⟨u, w, e⟩ := L.walk (u := c) fun j k l => (hc ..).2 ((L.m_anti l).trans ((hc ..).1 le_rfl))
  --> u : ℕ → X;  w : L.Walk u;  e : ∀ k ≤ L.K, u k = c k
  have hU (b) := C.val_le big o (up b) w fun k l => e k l ▸ hc k
  --> hU : ∀ (b : Bool), C.val L b u ≤ U b + L.δ * tot b
  obtain ⟨x, x1, x2, x3⟩ := o.jump
  --> x : X;  x1 : ∀ w ≤ x, 0.3 ≤ γ w;  x2 : ∀ w > x, γ w ≤ 0
  --> x3 : ∀ (b : Bool), 0.6 ≤ C.r b x ∧ C.r b x ≤ 0.65
  have hu (k) (l : k ≤ L.K) (m : L.m k ≤ 0.3) : u k = x := eq_of_forall_le_iff fun y => by
    --> k : ℕ;  l : k ≤ L.K;  m : L.m k ≤ 0.3;  y : X  ⊢ y ≤ u k ↔ y ≤ x
    rw [e k l, hc]
    --> ⊢ L.m k ≤ γ y ↔ y ≤ x
    exact ⟨fun a => not_lt.1 fun b => (L.m_pos k).not_ge (a.trans (x2 y b)), fun a => m.trans (x1 y a)⟩
  choose v wv ev hv using C.sandwich w (fun b => hu _ le_rfl (by linarith only [L.m_last, δ2, κ3]) ▸ (x3 b).2) o.mid
  --> v : Bool → ℕ → X;  wv : ∀ (b : Bool), L.Walk (v b)
  --> ev : ∀ (b : Bool) (k : ℕ), L.ov (1 / 4) (C.q b u) k = 1 + C.r b (u k) - 2 * C.r b (v b k)
  --> hv : ∀ (b : Bool), C.val L b (v b) + tot b / 2 * (L.δ * ∑ k ∈ range (L.K + 1), C.dist2 (v b k) (u k)) ≤ C.val L b u
  have S0 (b) := mul_nonneg L.pos.le (sum_nonneg fun k (_ : k ∈ range (L.K + 1)) => C.dist2_nonneg (v b k) (u k))
  --> S0 : ∀ (b : Bool), 0 ≤ L.δ * ∑ i ∈ range (L.K + 1), C.dist2 (v b i) (u i)
  replace hv (b) := (add_le_add (C.le_val big (lo b) (wv b)) le_rfl).trans ((hv b).trans (hU b))
  --> hv : ∀ (b : Bool), E b + tot b / 2 * (L.δ * ∑ k ∈ range (L.K + 1), C.dist2 (v b k) (u k)) ≤ U b + L.δ * tot b
  simp only [Bool.forall_bool, tot, cond] at hv hU S0
  --> hv : E false + 2 / 2 * (L.δ * ∑ k ∈ range (L.K + 1), C.dist2 (v false k) (u k)) ≤ U false + L.δ * 2 ∧ E true + 1 / 2 * (L.δ * ∑ k ∈ range (L.K + 1), C.dist2 (v true k) (u k)) ≤ U true + L.δ * 1
  --> hU : C.val L false u ≤ U false + L.δ * 2 ∧ C.val L true u ≤ U true + L.δ * 1
  --> S0 : 0 ≤ L.δ * ∑ i ∈ range (L.K + 1), C.dist2 (v false i) (u i) ∧ 0 ≤ L.δ * ∑ i ∈ range (L.K + 1), C.dist2 (v true i) (u i)
  have hj := hj_upper κ0 κ1 β1 δ1 (fun b => L.ov (1 / 4) (C.q b u)) _ (fun b => L.path_ov ..) (fun b => L.ov_le ..)
    (fun b => C.plateau β1 (by linarith only [δ2, κ3]) hu x3 (ev b) (by cases b <;> linarith only [hv, S0, h, δ2, κ3]))
    fun b p hp => L.concave (C.path w b) hp (by
      --> b : Bool;  p : ℕ → ℝ;  hp : L.Path p  ⊢ (1 / 4) ^ 2 ≤ C.q b u L.K
      rw [q, s, hu _ le_rfl (by linarith only [L.m_last, δ2, κ3])]; /-> ⊢ (1 / 4) ^ 2 ≤ tot b - tot b * C.r (!b) x -/ nlinarith only [(x3 (!b)).2, tot_ge b])
  --> hj : value ≤ L.phi (1 / 4) (C.q false u) + (L.dot (L.ov (1 / 4) (C.q false u))) (C.q false u) / 2 + 2 * (L.phi (1 / 4) (C.q true u) + (L.dot (L.ov (1 / 4) (C.q true u))) (C.q true u) / 2) - (L.dot (L.ov (1 / 4) (C.q false u))) (L.ov (1 / 4) (C.q true u)) + L.β + 6 / L.β + 31 * L.β * κ
  have : ∑ k ∈ range (L.K + 1), (L.ov (1 / 4) (C.q false u) k * C.q false u k - C.q true u k * C.q false u k +
      2 * (L.ov (1 / 4) (C.q true u) k * C.q true u k - L.ov (1 / 4) (C.q false u) k * L.ov (1 / 4) (C.q true u) k)) ≤
      ∑ k ∈ range (L.K + 1), 48 * (C.dist2 (v false k) (u k) + C.dist2 (v true k) (u k)) := sum_le_sum fun k _ => by
    --> k : ℕ;  x✝ : k ∈ range (L.K + 1)
    --> ⊢ L.ov (1 / 4) (C.q false u) k * C.q false u k - C.q true u k * C.q false u k + 2 * (L.ov (1 / 4) (C.q true u) k * C.q true u k - L.ov (1 / 4) (C.q false u) k * L.ov (1 / 4) (C.q true u) k) ≤ 48 * (C.dist2 (v false k) (u k) + C.dist2 (v true k) (u k))
    simp only [ev, q, s, tot, cond, Bool.not]
    --> ⊢ (1 + C.r false (u k) - 2 * C.r false (v false k)) * (2 - 2 * C.r true (u k)) - (1 - 1 * C.r false (u k)) * (2 - 2 * C.r true (u k)) + 2 * ((1 + C.r true (u k) - 2 * C.r true (v true k)) * (1 - 1 * C.r false (u k)) - (1 + C.r false (u k) - 2 * C.r false (v false k)) * (1 + C.r true (u k) - 2 * C.r true (v true k))) ≤ …
    linear_combination 8 * C.triangle (v false k) (v true k) (u k)
  simp only [sum_add_distrib, sum_sub_distrib, ← mul_sum] at this
  --> this : ∑ x ∈ range (L.K + 1), L.ov (1 / 4) (C.q false u) x * C.q false u x - ∑ x ∈ range (L.K + 1), C.q true u x * C.q false u x + 2 * (∑ x ∈ range (L.K + 1), L.ov (1 / 4) (C.q true u) x * C.q true u x - ∑ x ∈ range (L.K + 1), L.ov (1 / 4) (C.q false u) x * L.ov (1 / 4) (C.q true u) x) ≤ 48 * (∑ x ∈ range (L.K + 1), C.dist2 (v false x) (u x) + ∑ x ∈ range (L.K + 1), C.dist2 (v true x) (u x))
  have va := C.val_add (L := L) u
  --> va : C.val L false u + 2 * C.val L true u = L.phi (1 / 4) (C.q false u) + 2 * L.phi (1 / 4) (C.q true u) + (L.dot (C.q true u)) (C.q false u) / 2 + L.β
  simp only [L.dot_eq] at hj va
  --> hj : value ≤ L.phi (1 / 4) (C.q false u) + (L.δ * ∑ k ∈ range (L.K + 1), L.ov (1 / 4) (C.q false u) k * C.q false u k) / 2 + 2 * (L.phi (1 / 4) (C.q true u) + (L.δ * ∑ k ∈ range (L.K + 1), L.ov (1 / 4) (C.q true u) k * C.q true u k) / 2) - L.δ * ∑ k ∈ range (L.K + 1), L.ov (1 / 4) (C.q false u) k * L.ov (1 / 4) (C.q true u) k + L.β + 6 / L.β + 31 * L.β * κ
  --> va : … = … + (L.δ * ∑ k ∈ range (L.K + 1), C.q true u k * C.q false u k) / 2 + L.β
  linarith only [hj, va, mul_le_mul_of_nonneg_left this L.pos.le, hv, hU, δ2, κ2, κe, κ0,
    div_eq_mul_one_div 6 L.β, div_eq_mul_one_div 7 L.β]

end Curve
end SG

end
end

section -- B.Link




/-! What the functions of the numerical program compute. -/
noncomputable section
namespace SG
open Finset Real
open Numerics (size pid coef nt nz cs sn basis basis0 basis1 basis2)

def poly (p : ℕ) : Poly :=
  ⟨nt p, nz p, Numerics.length p, fun k => Numerics.parity p + Numerics.stride p * k, fun i k => coef (Numerics.start p i + k)⟩

theorem nt_eq (p) : nt p = (poly p).nt := rfl
theorem nz_eq (p) : nz p = (poly p).nz := rfl
theorem lt_size (g) : g < size g := by unfold size; /-> ⊢ g < g / 8 * 8 + 8 -/ omega
theorem size_pos (g) : 0 < size g := (lt_size g).pos

theorem cs_eq (g m) : cs g m = cos (m / (2 * size g) * π) := by
  have := size_pos g
  --> this : 0 < size g
  refine (if_pos (Nat.mod_lt m (by omega : 0 < 4 * size g))).trans ((cos_add_nat_mul_two_pi _ (m / (4 * size g))).symm.trans (congrArg _ ?_))
  --> ⊢ ↑(m % (4 * size g)) / (2 * ↑(g / 8 * 8 + 8)) * π + ↑(m / (4 * size g)) * (2 * π) = ↑m / (2 * ↑(size g)) * π
  conv_rhs => rw [← Nat.mod_add_div m (4 * size g)]
  --> ⊢ … = ↑(m % (4 * size g) + 4 * size g * (m / (4 * size g))) / (2 * ↑(size g)) * π
  rw [← size]; push_cast; /-> ⊢ ↑(m % (4 * size g)) / (2 * ↑(size g)) * π + ↑(m / (4 * size g)) * (2 * π) = (↑(m % (4 * size g)) + 4 * ↑(size g) * ↑(m / (4 * size g))) / (2 * ↑(size g)) * π -/ field

theorem sn_eq (g m) : sn g m = sin (m / (2 * size g) * π) := by
  have := size_pos g
  --> this : 0 < size g
  rw [sn, cs_eq, ← cos_sub_two_pi, ← cos_sub_pi_div_two]
  --> ⊢ cos (↑(m + 3 * size g) / (2 * ↑(size g)) * π - 2 * π) = cos (↑m / (2 * ↑(size g)) * π - π / 2)
  exact congrArg _ (by push_cast; /-> ⊢ (↑m + 3 * ↑(size g)) / (2 * ↑(size g)) * π - 2 * π = ↑m / (2 * ↑(size g)) * π - π / 2 -/ field)

theorem sn_ne (g l) : sn g (2 * l + 1) ≠ 0 := by
  have := size_pos g
  --> this : 0 < size g
  rw [sn_eq, sin_ne_zero_iff]
  --> ⊢ ∀ (n : ℤ), ↑n * π ≠ ↑(2 * l + 1) / (2 * ↑(size g)) * π
  intro k h
  --> k : ℤ;  h : ↑k * π = ↑(2 * l + 1) / (2 * ↑(size g)) * π  ⊢ False
  rw [mul_left_inj' pi_ne_zero, eq_div_iff (by positivity), mul_left_comm] at h
  --> h : 2 * (↑k * ↑(size g)) = ↑(2 * l + 1)
  norm_cast at h; /-> h : 2 * (k * ↑(size g)) = ↑(2 * l + 1) -/ omega

theorem node_eq (g l) : Numerics.node g l = node (size g) l := by simp [Numerics.node, cs_eq, node]

theorem basis0_eq (g l k) : basis0 g l k = Tb 0 k (node (size g) l) := by
  simp [basis0, cs_eq, node, Tb_cos, mul_div_assoc, mul_assoc]

theorem basis1_eq (g l k) : basis1 g l k = Tb 1 k (node (size g) l) := by
  rw [basis1, div_eq_iff (sn_ne g l)]
  --> ⊢ ↑k * sn g (k * (2 * l + 1)) = Tb 1 k (node (size g) l) * sn g (2 * l + 1)
  simp [sn_eq, node, Tb_sin, mul_div_assoc, mul_assoc]

theorem basis_zero (g l k) : basis 0 g l k = Tb 0 k (node (size g) l) := by simp [basis, basis0_eq]
theorem basis_one (g l k) : basis 1 g l k = Tb 1 k (node (size g) l) := by simp [basis, basis1_eq]
theorem basis_two (g l k) : basis 2 g l k = Tb 2 k (node (size g) l) := by
  rw [basis, if_neg (by simp), if_neg (by simp), basis2, div_eq_iff (pow_ne_zero _ (sn_ne g l)), node_eq, basis0_eq, basis1_eq,
    ← Tb_ode, mul_comm]
  --> ⊢ Tb 2 k (node (size g) l) * (1 - node (size g) l ^ 2) = Tb 2 k (node (size g) l) * sn g (2 * l + 1) ^ 2
  simp [sn_eq, node, sin_sq]

theorem weight_eq (g l) : Numerics.weight g l = fejer (size g) l := by
  simp only [Numerics.weight, fejer, dual, basis0_eq, mul_ite, mul_zero]

theorem row_eq (p i d z) : ∑ k ∈ range (Numerics.length p i), coef (Numerics.start p i + k) * Tb d (Numerics.idx p k) z =
    (poly p).row i d z := rfl

theorem d_eq (p : Poly) (a d t z) : ∑ i ∈ range (p.nt + 1), p.row i d z * Tb a i t = p.d a d t z := rfl

theorem val_zero (p g l) : Numerics.val p 0 g l = (poly p).e 0 (node (size g) l) := by
  simp only [Numerics.val, basis_zero, row_eq, Poly.e]
theorem val_one (p g l) : Numerics.val p 1 g l = (poly p).e 1 (node (size g) l) := by
  simp only [Numerics.val, basis_one, row_eq, Poly.e]
theorem tip_eq (p e) : Numerics.tip p e = (poly p).e 0 ((-1) ^ e) := by
  simp only [Numerics.tip, ← Tb_end, row_eq, Poly.e]
theorem side_eq (p e h l) : Numerics.side p e h l = (poly p).d 0 0 ((-1) ^ e) (node (size h) l) := by
  simp only [Numerics.side, ← Tb_end, basis0_eq, row_eq, nt_eq, d_eq]

theorem tot_eq (b : Bool) : Numerics.tot b.toNat = tot b := by cases b <;> norm_num [Numerics.tot, tot]
theorem other_eq (b : Bool) : 1 - b.toNat = (!b).toNat := by cases b <;> rfl

/-- Rewrites the numerical program in terms of series. -/
macro "series" "[" l:Lean.Parser.Tactic.simpLemma,* "]" loc:(Lean.Parser.Tactic.location)? : tactic =>
  `(tactic| simp only [nt_eq, nz_eq, node_eq, basis0_eq, basis_zero, basis_one, basis_two, weight_eq, row_eq, d_eq, val_zero,
    val_one, tip_eq, side_eq, tot_eq, other_eq, pow_zero, pow_one, $l,*] $[$loc]?)

theorem fits_size {g f} (h : ∀ N, g < N → Fits N f) : Fits (size g) f := h _ (lt_size g)

macro "grid" : tactic => `(tactic| (
  refine fits_size fun N hN => ?_
  try simp only [← Nat.add_max_add_left, ← Nat.add_max_add_right, max_lt_iff] at hN
  fits))

variable {t z : ℝ} {j : ℕ} {b : Bool}

theorem sos (f : ℝ → ℝ) {N m} {s : Poly} (ht : t ∈ II) (h : Fits N fun t => f t - s.e 0 t ^ 2 - m) :
    m - √(2 * ∑ l ∈ range N, (f (node N l) - s.e 0 (node N l) ^ 2 - m) ^ 2) ≤ f t := by
  linarith [(abs_le.1 (h.abs_le ht)).1, sq_nonneg (s.e 0 t)]

abbrev ser (w : ℕ) (b : Bool) (j : ℕ) : Poly := poly (pid j b.toNat w)
abbrev gam (j : ℕ) : Poly := poly (pid j 0 1)
def loSlab (b : Bool) (j : ℕ) : LoSlab := ⟨ser 2 b (j + 1), ser 3 b (j + 1), ser 4 b (j + 1), ser 5 b (j + 1), ser 6 b (j + 1)⟩
def upSlab (b : Bool) (j : ℕ) : UpSlab := ⟨ser 8 b (j + 1), ser 9 b (j + 1)⟩

theorem clock_le (ht : t ∈ II) : Numerics.clock j b.toNat ≤ tot b * (ser 0 (!b) j).e 1 t - (ser 2 b j).e 0 t ^ 2 := by
  series [Numerics.clock, ser]
  exact sos (fun t => _ * Poly.e _ 1 t - Poly.e _ 0 t ^ 2) ht (by grid)

theorem elastic_le (ht : t ∈ II) : Numerics.elastic j b.toNat ≤
    4 * (ser 0 (!b) j).e 1 t * (ser 0 b j).e 0 t - (ser 0 b j).e 1 t * (ser 0 (!b) j).e 0 t := by
  series [Numerics.elastic, ser]
  exact sos (fun t => 4 * Poly.e _ 1 t * Poly.e _ 0 t - Poly.e _ 1 t * Poly.e _ 0 t) ht (by grid)

theorem falling_le (ht : t ∈ II) : Numerics.falling j ≤ -(gam j).e 1 t := by
  series [Numerics.falling, gam]
  --> ⊢ Numerics.margin (pid j 0 12) - √(2 * ∑ k ∈ range (size (max (poly (pid j 0 1)).nz (2 * (poly (pid j 0 12)).nz))), (-(poly (pid j 0 1)).e 1 (node (size (max (poly (pid j 0 1)).nz (2 * (poly (pid j 0 12)).nz))) k) - (poly (pid j 0 12)).e 0 (node (size (max (poly (pid j 0 1)).nz (2 * (poly (pid j 0 12)).nz))) k) ^ 2 - Numerics.margin (pid j 0 12)) ^ 2) ≤ -(poly (pid j 0 1)).e 1 t
  exact sos (fun t => -Poly.e _ 1 t) ht (by grid)

theorem width_le (ht : t ∈ II) : Numerics.width j b.toNat ≤ (ser 8 b j).e 0 t := by
  series [Numerics.width, ser]
  exact sos _ ht (by grid)

theorem steep_le (e) (ht : t ∈ II) :
    Numerics.steep j b.toNat e ≤ (-1) ^ e * (ser 9 b j).d 0 1 t ((-1) ^ e) - (ser 8 b j).e 0 t := by
  series [Numerics.steep, ser, ← Tb_end', mul_div_cancel_left₀ _ (show (-1 : ℝ) ^ e ≠ 0 by simp)]
  exact sos (fun t => _ * Poly.d _ 0 1 t _ - Poly.e _ 0 t) ht (by grid)

theorem bounded_le (ht : t ∈ II) (hz : z ∈ II) : Numerics.bounded j b.toNat ≤ 1 - (ser 5 b j).d 0 0 t z ^ 2 := by
  series [Numerics.bounded, ser]
  refine (sub_le_sub_left ((neg_le_abs _).trans (Fits2.abs_le (f := fun t z => 1 - Poly.d _ 0 0 t z ^ 2 - Poly.d _ 0 0 t z ^ 2 - _)
    ⟨fun _ => ?_, fun _ => ?_⟩ ht hz)) _).trans (by simp [sq_nonneg]) <;> grid

theorem guarded {c p : Prop} [Decidable c] {x y : ℝ} (h : -1 < if c then x else -1) (l : x ≤ y) (k : c → p) :
    (if c then x else -1) ≤ y ∧ p := by
  by_cases c <;> simp_all

theorem sos_int {y : ℝ → ℝ} {f : ℝ → ℝ → ℝ} {M N m} {s : Poly} (h : ∀ t, Fits N fun z => f t z)
    (k : Fits M fun t => y t - ∑ l ∈ range N, f t (node N l) * fejer N l - s.e 0 t ^ 2 - m)
    (c : 0 ≤ m - √(2 * ∑ k ∈ range M, (y (node M k) - ∑ l ∈ range N, f (node M k) (node N l) * fejer N l - s.e 0 (node M k) ^ 2 - m) ^ 2)) :
    ∀ t ∈ II, ∫ z in -1..1, f t z ≤ y t := fun t ht => by
  --> ⊢ ∫ (z : ℝ) in -1..1, f t z ≤ y t
  rw [(h t).quad, ← sub_nonneg]
  --> ⊢ 0 ≤ y t - ∑ l ∈ range N, f t (node N l) * fejer N l
  exact c.trans (sos (fun t => y t - ∑ l ∈ range N, f t (node N l) * fejer N l) ht k)

theorem gain_le (h : -1 < Numerics.gain j b.toNat) : Numerics.gain j b.toNat ≤ prim (loSlab b j).gain 1 ∧
    ∀ t ∈ II, ∫ z in -1..1, (loSlab b j).rho t z * (1 - (loSlab b j).mu.d 0 0 t z ^ 2) ≤ (ser 0 b (j + 1)).e 0 t := by
  simp only [prim, LoSlab.gain]
  --> ⊢ Numerics.gain j b.toNat ≤ ∫ (s : ℝ) in -1..1, ((∫ (z : ℝ) in -1..1, (loSlab b j).om.e 0 s * (loSlab b j).al.e 0 s * (loSlab b j).rho s z * (loSlab b j).mu.d 0 1 s z) - 2 * ∫ (z : ℝ) in -1..1, |(loSlab b j).res1 s z|) - 20 * ∫ (z : ℝ) in -1..1, |(loSlab b j).res2 s z| ∧ …
  rw [int_sub (by fun_prop) (by fun_prop), int_sub (by fun_prop) (by fun_prop), intervalIntegral.integral_const_mul,
    intervalIntegral.integral_const_mul]
  --> ⊢ Numerics.gain j b.toNat ≤ ((∫ (z : ℝ) (z_1 : ℝ) in -1..1, (loSlab b j).om.e 0 z * (loSlab b j).al.e 0 z * (loSlab b j).rho z z_1 * (loSlab b j).mu.d 0 1 z z_1) - 2 * ∫ (x : ℝ) (z : ℝ) in -1..1, |(loSlab b j).res1 x z|) - 20 * ∫ (x : ℝ) (z : ℝ) in -1..1, |(loSlab b j).res2 x z| ∧ …
  series [Numerics.gain, LoSlab.res1, LoSlab.res2, LoSlab.rho, LoSlab.rho1, loSlab, ser] at h ⊢
  refine guarded h (sub_le_sub (sub_le_sub (Eq.ge ?_) (mul_le_mul_of_nonneg_left ?_ (by simp)))
    (mul_le_mul_of_nonneg_left ?_ (by simp))) ?_ <;> clear h
  · with_reducible refine Fits2.quad ⟨fun _ => ?_, fun _ => ?_⟩
    --> x✝ : ℝ  ⊢ (long)
    all_goals grid
  iterate 2 (with_reducible refine Fits2.l1 ⟨fun _ => ?_, fun _ => ?_⟩ ?_); grid; grid; fun_prop
  intro c
  --> ⊢ ∀ t ∈ II, ∫ (z : ℝ) in -1..1, (1 - z ^ 2) * (poly (pid (j + 1) b.toNat 4)).d 0 0 t z ^ 2 * (1 - (poly (pid (j + 1) b.toNat 5)).d 0 0 t z ^ 2) ≤ (poly (pid (j + 1) b.toNat 0)).e 0 t
  with_reducible apply sos_int
  case c => exact c
  --> ⊢ ∀ (t : ℝ), Fits (size (2 + 2 * (poly (pid (j + 1) b.toNat 4)).nz + (poly (pid (j + 1) b.toNat 5)).nz + max (poly (pid (j + 1) b.toNat 5)).nz (poly (pid (j + 1) b.toNat 6)).nz)) fun z => …
  all_goals clear c; intros; grid

theorem loss_le : (loSlab b j).loss (loSlab b (j + 1)) ≤ Numerics.loss j b.toNat := by
  series [Numerics.loss, LoSlab.loss, LoSlab.rho, loSlab, ser]
  gcongr <;> exact Fits.l1 (by grid)

theorem probability_eq (h : Numerics.n = j + 1) : ∫ z in -1..1, (loSlab b j).rho 1 z = Numerics.probability b.toNat := by
  series [Numerics.probability, LoSlab.rho, loSlab, ser, h]
  --> ⊢ ∫ (z : ℝ) in -1..1, (1 - z ^ 2) * (poly (pid (j + 1) b.toNat 4)).d 0 0 1 z ^ 2 = ∑ x ∈ range (size (2 + 2 * (poly (pid (j + 1) b.toNat 4)).nz)), (1 - node (size (2 + 2 * (poly (pid (j + 1) b.toNat 4)).nz)) x ^ 2) * (poly (pid (j + 1) b.toNat 4)).d 0 0 1 (node (size (2 + 2 * (poly (pid (j + 1) b.toNat 4)).nz)) x) ^ 2 * fejer (size (2 + 2 * (poly (pid (j + 1) b.toNat 4)).nz)) x
  exact Fits.quad (by grid)

theorem magnet_eq (h : Numerics.n = j + 1) :
    ∫ z in -1..1, (loSlab b j).rho 1 z * (loSlab b j).mu.d 0 0 1 z = Numerics.magnet b.toNat := by
  series [Numerics.magnet, LoSlab.rho, loSlab, ser, h]
  exact Fits.quad (by grid)

theorem le_residual (ht : t ∈ II) (hz : z ∈ II) :
    (upSlab b j).res (tot b * (ser 0 (!b) (j + 1)).e 1 t) ((gam (j + 1)).e 0 t) t z ≤ Numerics.residual (j + 1) b.toNat := by
  series [Numerics.residual]
  refine le_of_abs_le (Fits2.abs_le (f := fun t => (upSlab b j).res (tot b * (ser 0 (!b) (j + 1)).e 1 t) ((gam (j + 1)).e 0 t) t)
    ⟨fun _ => ?_, fun _ => ?_⟩ ht hz) <;> simp only [UpSlab.res, upSlab, ser, gam] <;> grid

theorem penalty_eq : prim ((gam j).e 0 * ((ser 0 b j).e 0 * (ser 0 (!b) j).e 1)) 1 = Numerics.penalty j b.toNat := by
  series [Numerics.penalty, prim, Pi.mul_apply, ser, gam]
  exact Fits.quad (by grid)

theorem le_drop (hz : z ∈ II) : (upSlab b j).F.d 0 0 1 z - (upSlab b (j + 1)).F.d 0 0 (-1) z ≤ Numerics.drop j b.toNat := by
  series [Numerics.drop, upSlab, ser]
  exact le_of_abs_le (Fits.abs_le (f := fun z => Poly.d _ 0 0 _ z - Poly.d _ 0 0 _ z) (by grid) hz)

theorem above_le (b : Bool) (e) (hz : z ∈ II) :
    Numerics.above b.toNat e ≤ (upSlab b 0).F.d 0 0 (-1) z - (-1) ^ e * (upSlab b 0).ell.e 0 (-1) * z := by
  series [Numerics.above, upSlab, ser, zero_add]
  exact sos (fun z => Poly.d _ 0 0 _ z - _ * z) hz (by grid)

theorem final_eq (h : Numerics.n = j + 1) (k : 1 ≤ (upSlab b j).ell.e 0 1) :
    (upSlab b j).F.d 0 0 1 (1 / 4 / (upSlab b j).ell.e 0 1) = Numerics.final b.toNat := by
  rw [← cos_arccos (x := 1 / 4 / _) (neg_one_lt_zero.le.trans (by positivity)) (by grw [← k]; norm_num)]
  --> ⊢ (upSlab b j).F.d 0 0 1 (cos (arccos (1 / 4 / (upSlab b j).ell.e 0 1))) = Numerics.final b.toNat
  series [Numerics.final, upSlab, ser, h, ← Tb_cos, arccos]
  --> ⊢ (poly (pid (j + 1) b.toNat 9)).d 0 0 1 (cos (π / 2 - arcsin (1 / 4 / (poly (pid (j + 1) b.toNat 8)).e 0 1))) = ∑ i ∈ range ((poly (pid (j + 1) b.toNat 9)).nt + 1), (poly (pid (j + 1) b.toNat 9)).row i 0 (cos (π / 2 - arcsin (1 / 4 / (poly (pid (j + 1) b.toNat 8)).e 0 1)))
  simp [Poly.d, Tb]

theorem Poly.affine {p : Poly} (h : p.nz ≤ 1) (t) : p.e 0 t = p.e 0 (-1) + (t + 1) * p.e 1 t := by
  simp only [e, row, mul_sum, ← sum_add_distrib]
  --> ⊢ ∑ k ∈ range (p.len 0), p.c 0 k * Tb 0 (min (p.idx k) p.nz) t = ∑ x ∈ range (p.len 0), (p.c 0 x * Tb 0 (min (p.idx x) p.nz) (-1) + (t + 1) * (p.c 0 x * Tb 1 (min (p.idx x) p.nz) t))
  refine sum_congr rfl fun k _ => ?_
  --> k : ℕ;  x✝ : k ∈ range (p.len 0)
  --> ⊢ … = p.c 0 k * Tb 0 (min (p.idx k) p.nz) (-1) + (t + 1) * (p.c 0 k * Tb 1 (min (p.idx k) p.nz) t)
  obtain e | e : min (p.idx k) p.nz = 0 ∨ min (p.idx k) p.nz = 1 := by omega
  all_goals simp [e, Tb]
  --> e : min (p.idx k) p.nz = 1  ⊢ p.c 0 k * t = -p.c 0 k + (t + 1) * p.c 0 k
  ring

theorem bracket (h : Facts) : Numerics.lower 0 + 2 * Numerics.lower 1 - 7 / Numerics.beta ≤ value ∧
    value ≤ 25 * (Numerics.upper 0 + 2 * Numerics.upper 1) - 24 * (Numerics.lower 0 + 2 * Numerics.lower 1) + 7 / Numerics.beta := by
  have two (p : ℕ → Prop) : (∀ b < 2, p b) ↔ ∀ b : Bool, p b.toNat := by simp [Nat.le_one_iff_eq_zero_or_eq_one]
  series [Facts, two] at h
  obtain ⟨⟨n0, m0, m1, m2⟩, clock, fall, gj, ⟨g1, g2, g3, g4, g5⟩, early, ends, jump, mid, ell, slab, gain, prob, gap, -⟩ := h
  --> n0 : Numerics.n ≠ 0;  m0 : Numerics.marks 0 < Numerics.n;  m1 : Numerics.marks 1 ≤ Numerics.n
  --> m2 : Numerics.marks 2 ≤ Numerics.n
  --> clock : ∀ j < Numerics.n + 1, ∀ (b : Bool), 0 < Numerics.clock j b.toNat
  --> fall : ∀ j < Numerics.n + 1, 0 ≤ Numerics.falling j
  --> gj : ∀ j < Numerics.n, (poly (pid (j + 1) 0 1)).e 0 (-1) ≤ (poly (pid j 0 1)).e 0 1
  --> g1 : (poly (pid 0 0 1)).e 0 (-1) = Numerics.beta;  g2 : Numerics.beta ≤ (poly (pid 0 0 1)).e 0 1
  --> g3 : 0.3 ≤ (poly (pid (Numerics.marks 0) 0 1)).e 0 1
  --> g4 : (poly (pid (Numerics.marks 0 + 1) 0 1)).e 0 (-1) ≤ 0;  g5 : 0 ≤ (poly (pid Numerics.n 0 1)).e 0 1
  --> early : 0.982 < (poly (pid (Numerics.marks 2) 0 0)).e 0 1 ∧ (poly (pid (Numerics.marks 2) 1 0)).e 0 1 ≤ 0.96875
  --> ends : ∀ (b : Bool), (poly (pid 0 b.toNat 0)).nz ≤ 1 ∧ (poly (pid 0 b.toNat 0)).e 0 (-1) = 0 ∧ (poly (pid Numerics.n b.toNat 0)).e 0 1 = 1 ∧ 1 ≤ (poly (pid Numerics.n b.toNat 8)).e 0 1
  --> jump : ∀ (b : Bool), 0.6 ≤ (poly (pid (Numerics.marks 0) b.toNat 0)).e 0 1 ∧ (poly (pid (Numerics.marks 0) b.toNat 0)).e 0 1 ≤ 0.65
  --> mid : ∀ (b : Bool), 0.825 < (poly (pid (Numerics.marks 1) b.toNat 0)).e 0 1 ∧ (poly (pid (Numerics.marks 1) b.toNat 0)).e 0 1 ≤ 0.9375
  --> ell : ∀ j < Numerics.n - 1, ∀ (b : Bool), (poly (pid (j + 1 + 1) b.toNat 8)).e 0 (-1) = (poly (pid (j + 1) b.toNat 8)).e 0 1
  --> slab : ∀ j < Numerics.n, ∀ (b : Bool), (poly (pid (j + 1) b.toNat 0)).e 0 (-1) = (poly (pid j b.toNat 0)).e 0 1 ∧ 0 ≤ Numerics.elastic (j + 1) b.toNat ∧ 0 < Numerics.width (j + 1) b.toNat ∧ 0 < Numerics.steep (j + 1) b.toNat 0 ∧ 0 < Numerics.steep (j + 1) b.toNat 1 ∧ 1 / 10 ^ 39 ≤ Numerics.bounded (j + 1) b.toNat
  --> gain : ∀ j < Numerics.n, ∀ (b : Bool), -1 < Numerics.gain j b.toNat
  --> prob : ∀ (b : Bool), Numerics.probability b.toNat ≤ 1
  --> gap : ∀ (b : Bool), Numerics.upper b.toNat - Numerics.lower b.toNat ≤ 1e-6
  have big : 10 ^ 9 ≤ Numerics.beta := by norm_num [Numerics.beta]
  replace clock (b j) (l : j ≤ Numerics.n) (t) (ht : t ∈ II) := sub_pos.1 ((clock j (by omega) b).trans_le (clock_le ht))
  --> clock : ∀ (b : Bool), ∀ j ≤ Numerics.n, ∀ t ∈ II, (ser 2 b j).e 0 t ^ 2 < tot b * (ser 0 (!b) j).e 1 t
  have pos (b j l t ht) := pos_of_mul_pos_right ((sq_nonneg _).trans_lt (clock (!b) j l t ht)) (tot_pos _).le
  --> pos : ∀ (b : Bool), ∀ j ≤ Numerics.n, ∀ t ∈ II, 0 < (ser 0 (!!b) j).e 1 t
  simp only [Bool.not_not] at pos
  --> pos : ∀ (b : Bool), ∀ j ≤ Numerics.n, ∀ t ∈ II, 0 < (ser 0 b j).e 1 t
  have r : Track Numerics.n (ser 0) := ⟨n0, pos, fun b => (ends b).2.1, fun b j l => (slab j l b).1, fun b => (ends b).2.2.1, by
    --> ⊢ ∀ (b : Bool), ∀ j ≤ Numerics.n, ∀ t ∈ II, (ser 0 b j).e 1 t * (ser 0 (!b) j).e 0 t ≤ 4 * (ser 0 (!b) j).e 1 t * (ser 0 b j).e 0 t
    rintro b (_ | j) l t ht
    --> b : Bool;  l : 0 ≤ Numerics.n;  t : ℝ;  ht : t ∈ II
    --> ⊢ (ser 0 b 0).e 1 t * (ser 0 (!b) 0).e 0 t ≤ 4 * (ser 0 (!b) 0).e 1 t * (ser 0 b 0).e 0 t
    · rw [Poly.affine (ends b).1, Poly.affine (ends (!b)).1, (ends _).2.1, (ends _).2.1]
      --> ⊢ (ser 0 b 0).e 1 t * (0 + (t + 1) * (poly (pid 0 (!b).toNat 0)).e 1 t) ≤ 4 * (ser 0 (!b) 0).e 1 t * (0 + (t + 1) * (poly (pid 0 b.toNat 0)).e 1 t)
      nlinarith only [mul_pos (pos b 0 l t ht) (pos (!b) 0 l t ht), ht.1]
    --> b : Bool;  j : ℕ;  l : j + 1 ≤ Numerics.n;  t : ℝ;  ht : t ∈ II
    --> ⊢ (ser 0 b (j + 1)).e 1 t * (ser 0 (!b) (j + 1)).e 0 t ≤ 4 * (ser 0 (!b) (j + 1)).e 1 t * (ser 0 b (j + 1)).e 0 t
    · exact sub_nonneg.1 ((slab j l b).2.1.trans (elastic_le ht))⟩
  have g : Gamma _ _ _ gam := ⟨m0, fun j l t ht => (fall j (by omega)).trans (falling_le ht), gj, g1, g2, g3, g4, g5⟩
  --> g : Gamma Numerics.n (Numerics.marks 0) Numerics.beta gam
  have e := (Nat.sub_one_add_one n0).symm
  --> e : Numerics.n = Numerics.n - 1 + 1
  have lo (b) : r.curve.HasLo Numerics.beta b (Numerics.lower b.toNat) := by
    refine r.hasLo (loSlab b) (fun j l t ht => ⟨(clock b _ l t ht).le, fun z hz => abs_le_of_sq_le_sq ?_ (by norm_num),
      (gain_le (gain j l b)).2 t ht⟩) ((probability_eq e).trans_le (prob b)) ?_
    --> j : ℕ;  l : j < Numerics.n;  t : ℝ;  ht : t ∈ II;  z : ℝ;  hz : z ∈ II
    --> ⊢ (loSlab b j).mu.d 0 0 t z ^ 2 ≤ (1 - 1 / 10 ^ 40) ^ 2
    · simp only [loSlab]; /-> ⊢ (ser 5 b (j + 1)).d 0 0 t z ^ 2 ≤ (1 - 1 / 10 ^ 40) ^ 2 -/ linarith only [(slab j l b).2.2.2.2.2.trans (bounded_le ht hz)]
    --> ⊢ Numerics.lower b.toNat ≤ ∑ j ∈ range Numerics.n, prim (loSlab b j).gain 1 - ∑ j ∈ range (Numerics.n - 1), (loSlab b j).loss (loSlab b (j + 1)) + (∫ (z : ℝ) in -1..1, (loSlab b (Numerics.n - 1)).rho 1 z * (loSlab b (Numerics.n - 1)).mu.d 0 0 1 z) / 4
    · rw [Numerics.lower, magnet_eq e]
      --> ⊢ ∑ j ∈ range Numerics.n, Numerics.gain j b.toNat - ∑ j ∈ range (Numerics.n - 1), Numerics.loss j b.toNat + Numerics.magnet b.toNat / 4 ≤ … + Numerics.magnet b.toNat / 4
      gcongr with j l
      --> j : ℕ;  l : j ∈ range Numerics.n  ⊢ Numerics.gain j b.toNat ≤ prim (loSlab b j).gain 1
      exacts [(gain_le (gain j (mem_range.1 l) b)).1, loss_le]
  refine ⟨r.curve.lower big (lo false) (lo true) ⟨_, 1, m2, one_mem_II⟩ early.1 early.2,
    r.curve.upper (U := fun b => Numerics.upper b.toNat) big (r.order g jump m1 mid) lo (fun b => ?_) (by linarith only [gap false, gap true])⟩
  --> b : Bool  ⊢ r.curve.HasUp Numerics.beta (fun w => (gam w.j).e 0 w.t) b (Numerics.upper b.toNat)
  have wide : 1 ≤ (upSlab b (Numerics.n - 1)).ell.e 0 1 := by rw [upSlab, ← e]; /-> ⊢ 1 ≤ { ell := ser 8 b Numerics.n, F := ser 9 b Numerics.n }.ell.e 0 1 -/ exact (ends b).2.2.2
  refine r.hasUp g (upSlab b) (fun j => Numerics.residual (j + 1) b.toNat / Numerics.width (j + 1) b.toNat ^ 2) (Numerics.drop · b.toNat)
    (-min (Numerics.above b.toNat 0) (Numerics.above b.toNat 1)) (fun j l t ht => ?_) (fun z hz => ?_)
    (fun j l => ⟨ell j l b, fun _ => le_drop⟩) wide (by simp only [final_eq e wide, penalty_eq]; /-> ⊢ Numerics.beta * ((ser 0 false 0).e 0 1 * (ser 0 true 0).e 0 1) + 1 / Numerics.beta + -min (Numerics.above b.toNat 0) (Numerics.above b.toNat 1) + ∑ j ∈ range (Numerics.n - 1), Numerics.drop j b.toNat + ∑ x ∈ range Numerics.n, (tot b / 2 * Numerics.penalty (x + 1) b.toNat + 2 * (Numerics.residual (x + 1) b.toNat / Numerics.width (x + 1) b.toNat ^ 2)) + Numerics.final b.toNat ≤ Numerics.upper b.toNat -/ series [Numerics.upper, Numerics.cost, ser, Bool.toNat_false, Bool.toNat_true, le_refl])
  --> j : ℕ;  l : j < Numerics.n;  t : ℝ;  ht : t ∈ II
  --> ⊢ (upSlab b j).OK t (tot b * (ser 0 (!b) (j + 1)).e 1 t) ((gam (j + 1)).e 0 t) (Numerics.residual (j + 1) b.toNat / Numerics.width (j + 1) b.toNat ^ 2)
  · obtain ⟨-, -, w, s0, s1, -⟩ := slab j l b
    --> w : 0 < Numerics.width (j + 1) b.toNat;  s0 : 0 < Numerics.steep (j + 1) b.toNat 0
    --> s1 : 0 < Numerics.steep (j + 1) b.toNat 1
    refine ⟨w.trans_le (width_le ht), by simpa [upSlab] using s0.trans_le (steep_le 0 ht), by simpa [upSlab] using s1.trans_le (steep_le 1 ht),
      fun z hz => (le_residual ht hz).trans ?_⟩
    --> z : ℝ;  hz : z ∈ II
    --> ⊢ Numerics.residual (j + 1) b.toNat ≤ Numerics.residual (j + 1) b.toNat / Numerics.width (j + 1) b.toNat ^ 2 * (upSlab b j).ell.e 0 t ^ 2
    rw [div_mul_eq_mul_div, le_div_iff₀ (by positivity)]
    --> ⊢ Numerics.residual (j + 1) b.toNat * Numerics.width (j + 1) b.toNat ^ 2 ≤ Numerics.residual (j + 1) b.toNat * (upSlab b j).ell.e 0 t ^ 2
    gcongr
    --> ⊢ 0 ≤ Numerics.residual (j + 1) b.toNat
    exacts [sqrt_nonneg _, width_le ht]
  --> z : ℝ;  hz : z ∈ II
  --> ⊢ |(upSlab b 0).ell.e 0 (-1) * z| ≤ (upSlab b 0).F.d 0 0 (-1) z + -min (Numerics.above b.toNat 0) (Numerics.above b.toNat 1)
  · refine abs_le'.2 ⟨?_, ?_⟩
    --> ⊢ (upSlab b 0).ell.e 0 (-1) * z ≤ …
    · grw [min_le_left, above_le b 0 hz]; /-> ⊢ (upSlab b 0).ell.e 0 (-1) * z ≤ (upSlab b 0).F.d 0 0 (-1) z + -((upSlab b 0).F.d 0 0 (-1) z - (-1) ^ 0 * (upSlab b 0).ell.e 0 (-1) * z) -/ simp
    --> ⊢ -((upSlab b 0).ell.e 0 (-1) * z) ≤ …
    · grw [min_le_right, above_le b 1 hz]; /-> ⊢ -((upSlab b 0).ell.e 0 (-1) * z) ≤ (upSlab b 0).F.d 0 0 (-1) z + -((upSlab b 0).F.d 0 0 (-1) z - (-1) ^ 1 * (upSlab b 0).ell.e 0 (-1) * z) -/ simp

end SG

end
end

section -- B.MainLo


theorem main : Facts → Lower (2.689386877477234731793) :=
  fun h => le_trans h.2.2.2.2.2.2.2.2.2.2.2.2.2.2.1 (SG.bracket h).1

end
```

## Numerical facts for the upper bound

These assertions were checked in ball arithmetic. The proof assumes them, as the proposition `Facts` about exact real numbers, with their definitions in the namespace `Numerics`. A body of `...` stands for an array in the certificate.

```python
# Left out here: 341 repetitive lines, which define slabs, marks, grids, nt, nz, stride, parity, start, length, margin, count, piece and more.
```

The certificate's arrays, by value or by size: slabs = 25; marks = [14, 17, 19]; grids = 208; nt: 988; nz: 988; stride: 988; parity: 988; start: 988 × 72; length: 988 × 72; margin: 988; count = 572960; piece: 3 × 572960.

The calls to `show` printed:

```text
[3.397743318800421000756366e-29 +/- 3.03e-48]
[3.352267973443653577260237e-28 +/- 2.11e-54]
[2.955851978531838392708086e-27 +/- 4.77e-46]
[3.942548271337877011854427e-29 +/- 1.39e-46]
[1.672410622954071753047003e-27 +/- 3.95e-52]
[1.026696270210270076780007e-26 +/- 2.60e-44]
[3.912695640109924137892731e-27 +/- 7.39e-46]
[2.206275541002544472971974e-26 +/- 4.84e-44]
[2.542047541860151071252399e-34 +/- 1.96e-57]
[1.618668313338518095352943e-32 +/- 2.96e-57]
[1.661801379536466573511321e-31 +/- 3.31e-54]
[5.749184164480022491190150e-31 +/- 1.11e-54]
[5.652474115282098387852393e-33 +/- 6.49e-54]
[3.988189804793493580769522e-31 +/- 4.73e-56]
[2.845703492386560950964683e-30 +/- 9.20e-51]
[7.078589836780557136980784e-28 +/- 1.17e-44]
[8.342803805717932818084916e-27 +/- 2.80e-52]
[5.748620865464928812181700e-26 +/- 1.69e-42]
[1.000937093845676976709391e-29 +/- 3.21e-51]
[1.255214035495384789487200e-25 +/- 2.79e-42]
…
[6.856552722141582564638025e-26 +/- 1.70e-34]
[1.406672806935021080369158e-26 +/- 1.35e-34]
[7.483989445387689416766378e-27 +/- 1.43e-34]
[6.297367692256413384618295e-26 +/- 1.40e-34]
[4.575156099263468939868406e-27 +/- 1.16e-34]
[3.528234491259761369440363e-26 +/- 1.42e-34]
[5.105887760312455554934511e-26 +/- 1.70e-34]
[1.509300854131308641090654e-26 +/- 1.39e-34]
[4.324200818738677872271592e-27 +/- 7.68e-35]
[5.562636781127472859437493e-26 +/- 1.41e-34]
[-2.303433584997079046057799e-24 +/- 5.21e-41]
[-2.303433584997079046055978e-24 +/- 5.46e-41]
[9.854320783312173489931883e-22 +/- 6.76e-48]
[-5.865493028863669703806209e-25 +/- 2.42e-47]
[-5.865493028863669703806209e-25 +/- 2.84e-47]
[9.854320783312173489931883e-22 +/- 6.76e-48]
[1.117105866668456081630838e-20 +/- 1.30e-28]
[1.407492970393574364386078e-20 +/- 4.75e-29]
[2.689386877477234731793614 +/- 2.85e-26]
[2.689386877477234732790637 +/- 2.53e-26]
```

## Proof for the upper bound

What is the same as in the lower bound's proof, or nearly so, is left out.

```lean
-- Left out here: 790 repetitive declarations (has_log, has_sqrt, int_deriv, …, bracket).
section


theorem main : Facts → Upper (2.689386877477234732791) :=
  fun h => le_trans (SG.bracket h).2 h.2.2.2.2.2.2.2.2.2.2.2.2.2.2.2.1

end
```
